# Growth of the best score among six steered random walks: bounds proved in Lean

## Problem

Six scores start at 0. In each round a controller, who sees the scores, splits them into two groups, of which one may be empty. A fair coin then picks a group: its scores go up by 1, and the others go down by 1. Let V(T) be the greatest expected value of the highest score after T rounds. The number is the limit of V(T)/√T. This is the adversary's control problem in prediction with the advice of six experts.

## Result

The exact value is between 1.48684247865 and 1.48685010165. The gap is 0.00051% of its size.

## The claim in Lean 4

```lean
import Mathlib

namespace Problem

noncomputable section

def sign (b : Bool) : ℝ := if b then 1 else -1

/-- The greatest expected highest score, with `T` rounds left and scores `x`. -/
def best : (T : ℕ) → (x : Fin 6 → ℝ) → ℝ
  | 0, x => ⨆ i, x i
  | T + 1, x =>
    ⨆ s : Fin 6 → Bool, (best T (fun i => x i + sign (s i)) + best T (fun i => x i - sign (s i))) / 2

end

end Problem

noncomputable def value : ℝ :=
  Filter.limsup (fun T : ℕ => Problem.best T 0 / Real.sqrt T) Filter.atTop

def Lower (b : ℝ) : Prop := b ≤ value

def Upper (b : ℝ) : Prop := value ≤ b
```

## Numerical facts for the lower bound

The proof assumes some finite numerical facts, as the proposition `Facts`, with their definitions in the namespace `Numerics`. They were checked in ball arithmetic by a generated program, which isn't shown.

## Proof for the lower bound

Comments that start with `-->` or `/->` are Lean's own output: what is new in the first goal and its hypotheses before the next tactic, apart from very long entries. In them, … is a subterm that hasn't changed since that goal or hypothesis was last shown.

```lean
section -- Six.Facts


/-! Names for the assertions. Written by ver/gen.py. -/

namespace Numerics.F
variable [F : Fact Facts]

theorem par : type_of% F.out.1 := F.out.1
theorem smooth : type_of% F.out.2.1 := F.out.2.1
theorem na : type_of% F.out.2.2.1 := F.out.2.2.1
theorem ends : type_of% F.out.2.2.2.1 := F.out.2.2.2.1
theorem order : type_of% F.out.2.2.2.2.1 := F.out.2.2.2.2.1
theorem flip : type_of% F.out.2.2.2.2.2.1 := F.out.2.2.2.2.2.1
theorem inverse : type_of% F.out.2.2.2.2.2.2.1 := F.out.2.2.2.2.2.2.1
theorem axis : type_of% F.out.2.2.2.2.2.2.2.1 := F.out.2.2.2.2.2.2.2.1

-- Left out here: 30 repetitive declarations (shift, weight, op, …, run).
end Numerics.F
noncomputable section
namespace Numerics
open Finset
variable {a b c m n nf t B : ℕ} {key T F size : ℕ → ℕ}

lemma sgn_eq (n : ℕ) : sgn n = (-1) ^ n := by simp [sgn, neg_one_pow_eq_ite, Nat.even_iff]
lemma sgn_add : sgn (a + b) = sgn a * sgn b := by simp [sgn_eq, pow_add]
@[simp] lemma abs_sgn : |sgn a| = 1 := by simp [sgn_eq]
lemma sgn_congr (h : a % 2 = b % 2) : sgn a = sgn b := by simp [sgn, h]

def signed (v : ℕ) : ℝ := sgn v * (v / 2 : ℕ)
@[simp] lemma abs_signed : |signed a| = (a / 2 : ℕ) := by simp [signed]

def enc (t c : ℕ) : ℕ := 2 * (max t c - min t c) + if t < c then 1 else 0

lemma signed_enc : signed (enc t c) = t - c := by
  rcases lt_or_ge t c with h | h
  --> h : t < c
  · simp [signed, enc, sgn, h, h.le, Nat.mul_add_div]
  --> h : c ≤ t
  · simp [signed, enc, sgn, h, h.not_gt]

def mh (a m : ℕ) : ℕ := a / 1073741824 * (m / 1073741824) +
  (a / 1073741824 * (m % 1073741824) + a % 1073741824 * (m / 1073741824)) / 1073741824

lemma mh_spec (a m : ℕ) : |(mh a m : ℝ) - a * m / 2 ^ 60| ≤ 2 := by
  have h : a * m = 2 ^ 60 * (a / 2 ^ 30 * (m / 2 ^ 30)) + 2 ^ 30 * (a / 2 ^ 30 * (m % 2 ^ 30) +
      a % 2 ^ 30 * (m / 2 ^ 30)) + a % 2 ^ 30 * (m % 2 ^ 30) := by
    conv_lhs => rw [← Nat.div_add_mod a (2 ^ 30), ← Nat.div_add_mod m (2 ^ 30)]
    --> ⊢ (2 ^ 30 * (a / 2 ^ 30) + a % 2 ^ 30) * (2 ^ 30 * (m / 2 ^ 30) + m % 2 ^ 30) = …
    ring
  have k : a % 2 ^ 30 * (m % 2 ^ 30) ≤ 2 ^ 30 * 2 ^ 30 := by gcongr <;> omega
  have : 2 ^ 60 * mh a m ≤ a * m ∧ a * m ≤ 2 ^ 60 * (mh a m + 2) := by
    simp only [mh, Nat.reducePow] at *; omega
  rify at this
  --> this : 2 ^ 60 * ↑(mh a m) ≤ ↑a * ↑m ∧ ↑a * ↑m ≤ 2 ^ 60 * (↑(mh a m) + 2)
  rw [abs_le]; /-> ⊢ -2 ≤ ↑(mh a m) - ↑a * ↑m / 2 ^ 60 ∧ ↑(mh a m) - ↑a * ↑m / 2 ^ 60 ≤ 2 -/ constructor <;> linarith

lemma abs_mul_le {x y e : ℝ} (h : |x| ≤ e) (k : |y| ≤ 1) : |x * y| ≤ e := by
  grw [abs_mul, k, mul_one, h]

lemma abs_sum_le {f g : ℕ → ℝ} {s : Finset ℕ} (h : ∀ i ∈ s, |f i| ≤ g i) :
    |∑ i ∈ s, f i| ≤ ∑ i ∈ s, g i := (abs_sum_le_sum_abs ..).trans (sum_le_sum h)

lemma sum_eq {f g : ℕ → ℝ} (h : ∀ i < n, f i = g i) : ∑ i ∈ range n, f i = ∑ i ∈ range n, g i :=
  sum_congr rfl (by simpa)
lemma prod_eq {f g : ℕ → ℝ} (h : ∀ i < n, f i = g i) : ∏ i ∈ range n, f i = ∏ i ∈ range n, g i :=
  prod_congr rfl (by simpa)
lemma sum_le {f g : ℕ → ℝ} (h : ∀ i < n, f i ≤ g i) : ∑ i ∈ range n, f i ≤ ∑ i ∈ range n, g i :=
  sum_le_sum (by simpa)
lemma sum_zero {f : ℕ → ℝ} (h : ∀ i < n, f i = 0) : ∑ i ∈ range n, f i = 0 := sum_eq_zero (by simpa)
lemma le_sum (f : ℕ → ℕ) (h : a < n) : f a ≤ ∑ i ∈ range n, f i := single_le_sum (by simp) (by simpa)

lemma sum_trunc {f : ℕ → ℝ} (h : m ≤ n) (k : ∀ i < n, m ≤ i → f i = 0) :
    ∑ i ∈ range n, f i = ∑ i ∈ range m, f i := (sum_subset (by simpa) (by simpa)).symm

lemma sum_onto {α : Type} [DecidableEq α] {S : Finset α} {T : ℕ → α} (hS : S.card = m)
    (hT : ∀ k < m, T k ∈ S) (hi : ∀ k < m, ∀ j < k, T j ≠ T k) (h : α → ℝ) :
    ∑ k ∈ range m, h (T k) = ∑ x ∈ S, h x := by
  have : Set.InjOn T (range m) := fun a ha b hb e => by have := hi a; have := hi b; /-> a : ℕ;  ha : a ∈ ↑(range m);  b : ℕ;  hb : b ∈ ↑(range m);  e : T a = T b;  this✝ : a < m → ∀ j < a, T j ≠ T a;  this : b < m → ∀ j < b, T j ≠ T b  ⊢ a = b -/ grind
  rw [← sum_image this, eq_of_subset_of_card_le (s := (range m).image T) (t := S) (by grind)]
  --> ⊢ #S ≤ #(Finset.image T (range m))
  simp [card_image_of_injOn this, hS]

lemma lex_lt (h : ∀ k < m, k = 0 ∨ key (k - 1) < key k ∨ key (k - 1) = key k ∧ T (k - 1) < T k) :
    ∀ k < m, ∀ j < k, key j < key k ∨ key j = key k ∧ T j < T k := by
  intro k hk j hj
  --> k : ℕ;  hk : k < m;  j : ℕ;  hj : j < k
  induction k with
  --> hk : 0 < m;  hj : j < 0  ⊢ key j < key 0 ∨ key j = key 0 ∧ T j < T 0
  | zero => omega
  --> ih : k < m → j < k → key j < key k ∨ key j = key k ∧ T j < T k;  hk : k + 1 < m;  hj : j < k + 1
  --> ⊢ key j < key (k + 1) ∨ key j = key (k + 1) ∧ T j < T (k + 1)
  | succ k ih => have := h _ hk; /-> this : k + 1 = 0 ∨ key (k + 1 - 1) < key (k + 1) ∨ key (k + 1 - 1) = key (k + 1) ∧ T (k + 1 - 1) < T (k + 1) -/ grind

lemma sum_picks (p : ℕ → Prop) [DecidablePred p] (key T : ℕ → ℕ)
    (hm : ∑ x ∈ range n, (if p x then 1 else 0) = m)
    (h : ∀ k < m, T k < n ∧ (k = 0 ∨ key (k - 1) < key k ∨ key (k - 1) = key k ∧ T (k - 1) < T k))
    (hp : ∀ k < m, p (T k)) (hk : ∀ j < m, ∀ k < m, T j = T k → key j = key k) (f : ℕ → ℝ) :
    ∑ k ∈ range m, f (T k) = ∑ x ∈ range n, if p x then f x else 0 := by
  rw [← sum_filter]
  --> ⊢ ∑ k ∈ range m, f (T k) = ∑ a ∈ range n with p a, f a
  refine sum_onto (by simpa using hm) (fun k hk => by simp [h k hk, hp k hk]) (fun k k1 j j1 e => ?_) f
  --> k : ℕ;  k1 : k < m;  j : ℕ;  j1 : j < k;  e : T j = T k  ⊢ False
  have := lex_lt (fun k hk => (h k hk).2) k k1 j j1
  --> this : key j < key k ∨ key j = key k ∧ T j < T k
  have := hk j (by omega) k k1 e
  --> this : key j = key k
  omega

lemma sum_enum (hn : n = ∑ f ∈ range nf, size f)
    (h : ∀ x < n, T x / B < nf ∧ T x % B < size (T x / B) ∧ (x = 0 ∨ T (x - 1) < T x)) (g : ℕ → ℕ → ℝ) :
    ∑ x ∈ range n, g (T x / B) (T x % B) = ∑ f ∈ range nf, ∑ i ∈ range (size f), g f i := by
  rw [sum_sigma']
  --> ⊢ ∑ x ∈ range n, g (T x / B) (T x % B) = ∑ x ∈ (range nf).sigma fun f => range (size f), g x.fst x.snd
  refine sum_onto (T := fun x => (⟨T x / B, T x % B⟩ : (_ : ℕ) × ℕ)) (by simp [hn])
    (fun k hk => by simp [h k hk]) (fun k k1 j j1 e => ?_) fun x => g x.1 x.2
  --> k : ℕ;  k1 : k < n;  j : ℕ;  j1 : j < k;  e : ⟨T j / B, T j % B⟩ = ⟨T k / B, T k % B⟩  ⊢ False
  have := lex_lt (key := T) (T := T) (fun k hk => by have := (h k hk).2.2; omega) k k1 j j1
  --> this : T j < T k ∨ T j = T k ∧ T j < T k
  have e := congrArg (fun x => B * x.1 + x.2) e
  --> e : B * ⟨T j / B, T j % B⟩.fst + ⟨T j / B, T j % B⟩.snd = B * ⟨T k / B, T k % B⟩.fst + ⟨T k / B, T k % B⟩.snd
  simp only [Nat.div_add_mod] at e
  --> e : T j = T k
  omega

lemma sum_fibres (h0 : F 0 = n) (h1 : F nf = 0) (h : ∀ f < nf, F (f + 1) ≤ F f) (g : ℕ → ℝ) :
    ∑ q ∈ range n, g q = ∑ f ∈ range nf, ∑ q ∈ range (F f - F (f + 1)), g (F (f + 1) + q) := by
  rw [sum_eq (n := nf) fun f hf => by rw [← sum_Ico_eq_sum_range, sum_Ico_eq_sub _ (h f hf)],
    sum_range_sub' fun f => ∑ q ∈ range (F f), g q]
  --> ⊢ ∑ q ∈ range n, g q = ∑ q ∈ range (F 0), g q - ∑ q ∈ range (F nf), g q
  simp [h0, h1]

@[simp] lemma flag {p : Prop} [Decidable p] : (if p then 1 else 0) = 1 ↔ p := by simp

lemma padding (a b : ℕ) : max (0 % a) b = b := by simp

open Lean Meta Elab Tactic in
/-- Unfolds the local definition at the head of the equation, and the loop bodies in it. -/
elab "open_head" : tactic => liftMetaTactic1 fun g => do
  let t := (← instantiateMVars (← g.getType)).cleanupAnnotations
  let l := t.appFn!.appArg!
  let loops := (← getLCtx).foldl (init := #[]) fun a d =>
    if d.userName.toString.startsWith "loop" || d.toExpr == l.getAppFn then a.push d.fvarId else a
  g.replaceTargetDefEq (← mkEq (← zetaDeltaFVars l loops) t.appArg!)

macro "unpad" : tactic => `(tactic| (intros; open_head; first | (simp only [padding] <;> rfl) | rfl))

end Numerics
end

end

section -- Six.Tensor


/-! Atoms, sums of their tensor products, and the derivatives of these. -/

noncomputable section
namespace Numerics
open Finset Filter Topology
set_option maxHeartbeats 200000

abbrev Pt := ℕ → ℝ
variable {a i j k m n p q L : ℕ} {x t : ℝ} {u v w : Pt} {ν : List ℕ} {γ : ℝ → Pt}

def dot (v w : Pt) : ℝ := ∑ k ∈ range 14, v k * w k

def tensor (L : ℕ) (f : ℕ → ℕ → ℝ) : ℝ :=
  ∑ q ∈ range (ln L), flt (XW (lb L + q)) * ∏ k ∈ range 14, f k (fam k * 256 + dig L q k)

/-- The derivative of list `L` along the coordinates in `ν`. -/
def jet (L : ℕ) (ν : List ℕ) (u : Pt) : ℝ := tensor L fun k a => atom a (ν.count k) (u k)

/-- The first two derivatives of `f` at zero are `a` and `b`. -/
def Jet2 (f : ℝ → ℝ) (a b : ℝ) : Prop :=
  ∃ g : ℝ → ℝ, (∀ᶠ t in 𝓝 0, HasDerivAt f (g t) t) ∧ g 0 = a ∧ HasDerivAt g b 0

/-- The points differ only in coordinates that have collapsed. -/
def Same (u v : Pt) : Prop := ∀ k < 14, u k = v k ∨ ∃ p, dc k = p + 2 ∧ u p = 0

@[simp] lemma one_eq : one i j = if i = j then 1 else 0 := by simp [one]
lemma fam_lt (k : ℕ) : fam k < 6 := by grind [fam]
lemma dc_lt (k : ℕ) : dc k < 4 := by grind [dc]
lemma dc_child (h : dc k = p + 2) : p < 2 ∧ 4 ≤ k ∧ k < 13 ∧ 4 ≤ fam k ∧ fam p = p := by grind [dc, fam]
lemma Same.slow (h : Same u v) (hk : k < 4) : u k = v k :=
  (h k (by omega)).resolve_right fun ⟨_, h, _⟩ => by have := dc_child h; /-> this : w✝ < 2 ∧ 4 ≤ k ∧ k < 13 ∧ 4 ≤ fam k ∧ fam w✝ = w✝  ⊢ False -/ omega

lemma eventually_lt {α : Type} {l : Filter α} {p : ℕ → α → Prop} (h : ∀ k < n, ∀ᶠ x in l, p k x) :
    ∀ᶠ x in l, ∀ k < n, p k x := (Set.finite_Iio n).eventually_all.2 h

@[fun_prop] lemma piece_cont : Continuous (piece a p j) := by unfold piece; /-> ⊢ Continuous fun x => ∑ i ∈ range 26, co a p j i * x ^ i -/ fun_prop

lemma piece_deriv (a p j : ℕ) (x : ℝ) : HasDerivAt (piece a p j) (piece a p (j + 1) x) x := by
  refine (HasDerivAt.fun_sum fun i _ => (hasDerivAt_pow i x).const_mul (co a p j i)).congr_deriv ?_
  --> ⊢ ∑ i ∈ range 26, co a p j i * (↑i * x ^ (i - 1)) = piece a p (j + 1) x
  rw [sum_range_succ', piece, sum_trunc (n := 26) (m := 25) (by simp) fun i _ _ => by rw [co, if_neg (by omega), zero_mul]]
  --> ⊢ ∑ k ∈ range 25, co a p j (k + 1) * (↑(k + 1) * x ^ (k + 1 - 1)) + co a p j 0 * (↑0 * x ^ (0 - 1)) = ∑ i ∈ range 25, co a p (j + 1) i * x ^ i
  simp only [Nat.cast_zero, zero_mul, mul_zero, add_zero]
  --> ⊢ ∑ k ∈ range 25, co a p j (k + 1) * (↑(k + 1) * x ^ (k + 1 - 1)) = ∑ i ∈ range 25, co a p (j + 1) i * x ^ i
  refine sum_eq fun i _ => ?_
  --> i : ℕ;  x✝ : i < 25  ⊢ co a p j (i + 1) * (↑(i + 1) * x ^ (i + 1 - 1)) = co a p (j + 1) i * x ^ i
  simp only [co, prod_range_succ', add_assoc i 1, add_comm 1]
  --> ⊢ (if i + (j + 1) < 26 then P a p (i + (j + 1)) * ↑(∏ x ∈ range j, (i + (x + 1) + 1)) else 0) * (↑(i + 1) * x ^ (i + 1 - 1)) = (if i + (j + 1) < 26 then P a p (i + (j + 1)) * ↑((∏ k ∈ range j, (i + (k + 1) + 1)) * (i + 0 + 1)) else 0) * x ^ i
  split_ifs <;> simp [mul_assoc]

lemma smooth_two {f g h : ℝ → ℝ} (a : ∀ x, HasDerivAt f (g x) x) (b : ∀ x, HasDerivAt g (h x) x) (c : Continuous h) :
    ContDiff ℝ 2 f := by
  rw [← one_add_one_eq_two, contDiff_succ_iff_deriv, contDiff_one_iff_deriv, deriv_eq a, deriv_eq b]
  --> ⊢ Differentiable ℝ f ∧ (1 = ⊤ → AnalyticOn ℝ f Set.univ) ∧ Differentiable ℝ g ∧ Continuous h
  exact ⟨fun x => (a x).differentiableAt, by simp, fun x => (b x).differentiableAt, c⟩

lemma co_zero (h : i + j < 26 → co a p 0 (i + j) = 0) : co a p j i = 0 := by simp_all +contextual [co]

variable [Fact Facts]

lemma dig_lt (L q k : ℕ) : dig L q k < na (fam k) ∧ dig L q k < 256 := by
  have h := F.na _ (fam_lt k)
  --> h : 0 < na (fam k) ∧ na (fam k) ≤ 256
  exact ⟨Nat.mod_lt _ h.1, (Nat.mod_lt _ h.1).trans_le h.2⟩
lemma idx_lt (L q k : ℕ) : fam k * 256 + dig L q k < 1536 := by have := dig_lt L q k; have := fam_lt k; /-> this✝ : dig L q k < na (fam k) ∧ dig L q k < 256;  this : fam k < 6 -/ omega

lemma glued_cont (ha : a < 1536) (hp : p < 8) (h0 : p ≠ 0) (hj : j < 3) :
    Continuous fun x : ℝ => if knot (a / 256) p / 4096 ≤ x then piece a p j x else 0 :=
  .if_le piece_cont continuous_const continuous_const continuous_id' fun _ e =>
    e ▸ ((F.smooth a ha p hp j hj).resolve_left h0).2

lemma atom_cont (ha : a < 1536) (hj : j < 3) : Continuous (atom a j) := by
  refine continuous_finset_sum _ fun p hp => ?_
  --> p : ℕ;  hp : p ∈ range 8
  --> ⊢ Continuous fun a_1 => if p = 0 ∨ ↑(knot (a / 256) p) / 4096 ≤ a_1 then piece a p j a_1 else 0
  by_cases h : p = 0
  --> h : p = 0
  · simp [h]; /-> ⊢ Continuous fun a_1 => piece a 0 j a_1 -/ fun_prop
  --> h : ¬p = 0
  · simpa [h] using glued_cont ha (mem_range.1 hp) h hj

lemma atom_deriv (ha : a < 1536) (hj : j < 2) (x : ℝ) : HasDerivAt (atom a j) (atom a (j + 1) x) x := by
  refine HasDerivAt.fun_sum fun p hp => ?_
  --> p : ℕ;  hp : p ∈ range 8
  --> ⊢ HasDerivAt (fun y => if p = 0 ∨ ↑(knot (a / 256) p) / 4096 ≤ y then piece a p j y else 0) (if p = 0 ∨ ↑(knot (a / 256) p) / 4096 ≤ x then piece a p (j + 1) x else 0) x
  rw [mem_range] at hp
  --> hp : p < 8
  by_cases h : p = 0
  --> h : p = 0
  · simpa [h] using piece_deriv a 0 j x
  --> h : ¬p = 0
  simp only [h, false_or]
  --> ⊢ HasDerivAt (fun y => if ↑(knot (a / 256) p) / 4096 ≤ y then piece a p j y else 0) (if ↑(knot (a / 256) p) / 4096 ≤ x then piece a p (j + 1) x else 0) x
  refine hasDerivAt_of_hasDerivAt_of_ne' (x := knot (a / 256) p / 4096) (fun y hy => ?_)
    (glued_cont ha hp h (by omega)).continuousAt (glued_cont ha hp h (by omega)).continuousAt x
  --> y : ℝ;  hy : y ≠ ↑(knot (a / 256) p) / 4096
  --> ⊢ HasDerivAt (fun x => if ↑(knot (a / 256) p) / 4096 ≤ x then piece a p j x else 0) (if ↑(knot (a / 256) p) / 4096 ≤ y then piece a p (j + 1) y else 0) y
  rcases hy.lt_or_gt with h | h
  --> h : y < ↑(knot (a / 256) p) / 4096
  · rw [if_neg h.not_ge]
    --> ⊢ HasDerivAt (fun x => if ↑(knot (a / 256) p) / 4096 ≤ x then piece a p j x else 0) 0 y
    exact (hasDerivAt_const y 0).congr_of_eventuallyEq ((gt_mem_nhds h).mono fun _ h => if_neg h.not_ge)
  --> h : ↑(knot (a / 256) p) / 4096 < y
  · rw [if_pos h.le]
    --> ⊢ HasDerivAt (fun x => if ↑(knot (a / 256) p) / 4096 ≤ x then piece a p j x else 0) (piece a p (j + 1) y) y
    exact (piece_deriv ..).congr_of_eventuallyEq ((lt_mem_nhds h).mono fun _ h => if_pos h.le)

lemma atom_smooth (ha : a < 1536) : ContDiff ℝ 2 (atom a 0) :=
  smooth_two (atom_deriv ha two_pos) (atom_deriv ha one_lt_two) (atom_cont ha (by simp))

lemma atom_parent (ha : a < 1024) (h : j < aord a) : atom a j 0 = 0 := sum_zero fun p hp => by
  --> ⊢ (if p = 0 ∨ ↑(knot (a / 256) p) / 4096 ≤ 0 then piece a p j 0 else 0) = 0
  by_cases p0 : p = 0
  --> p0 : p = 0
  · have := F.order a (by omega) p hp j
    --> this : j < 26 → (¬if a < 1024 then p = 0 ∧ j < aord a else aord a < 2 ∧ (0 < p ∨ aord a < j)) ∨ co a p 0 j = 0
    simpa [p0, piece, zero_pow_eq] using co_zero (by simpa [p0, ha, h] using this)
  --> p0 : ¬p = 0
  · have := ((F.smooth a (by omega) p hp 0 (by simp)).resolve_left p0).1
    --> this : 0 < knot (a / 256) p
    exact if_neg (not_or.2 ⟨p0, not_le.2 (by positivity)⟩)

lemma atom_child (ha : a < 1536) (h : 1024 ≤ a ∧ aord a < 2 ∧ aord a ≤ j) :
    atom a j x = co a 0 j 0 ∧ (aord a < j → co a 0 j 0 = 0) := by
  have z (p) (hp : p < 8) (i) (k : 0 < p ∨ aord a < i + j) : co a p j i = 0 :=
    co_zero fun hi => (F.order a ha p hp _ hi).neg_resolve_left (by grind)
  refine ⟨?_, fun h => z 0 (by simp) 0 (by omega)⟩
  --> ⊢ atom a j x = co a 0 j 0
  rw [atom, sum_trunc (m := 1) (by simp), sum_range_one, piece, sum_trunc (m := 1) (by simp)]
  --> ⊢ (if 0 = 0 ∨ ↑(knot (a / 256) 0) / 4096 ≤ x then ∑ i ∈ range 1, co a 0 j i * x ^ i else 0) = co a 0 j 0
  · simp
  --> ⊢ ∀ i < 26, 1 ≤ i → co a 0 j i * x ^ i = 0
  · intro i _ _; /-> i : ℕ;  a✝¹ : i < 26;  a✝ : 1 ≤ i -/ rw [z 0 (by simp) i (by omega), zero_mul]
  --> ⊢ ∀ i < 8, 1 ≤ i → (if i = 0 ∨ ↑(knot (a / 256) i) / 4096 ≤ x then piece a i j x else 0) = 0
  · intro p hp h; /-> p : ℕ;  hp : p < 8;  h : 1 ≤ p  ⊢ (if p = 0 ∨ ↑(knot (a / 256) p) / 4096 ≤ x then piece a p j x else 0) = 0 -/ simp [piece, z p hp _ (.inl h)]

lemma atom_flip (ha : a < 256) (x : ℝ) : atom (1024 + aflip a) 0 (1 - x) = sgn (aodd a) * atom (1024 + a) 0 x := by
  obtain ⟨k1, k2, z, h⟩ := F.flip
  --> k1 : knot 4 1 + knot 4 2 = 4096;  k2 : knot 4 1 < 2048
  --> z : ∀ a < 256, aflip a < 256 ∧ ∀ p < 8, ∀ i < 26, p < 3 ∨ co (1024 + a) p 0 i = 0
  --> h : ∀ a < 256, ∀ n < 3, ∀ m < 26, ∑ i ∈ range 26, (∑ p ∈ range (3 - n), co (1024 + aflip a) p 0 i) * ((-1) ^ m * ↑(i.choose m)) = sgn (aodd a) * ∑ p ∈ range (n + 1), co (1024 + a) p 0 m
  rify at k1 k2
  --> k1 : ↑(knot 4 1) + ↑(knot 4 2) = 4096;  k2 : ↑(knot 4 1) < 2048
  have at_eq (a) (ha : a < 256) (n) (x : ℝ) (h : n = 1 ∧ x ≤ knot 4 1 / 4096 ∨ n = 2 ∧ knot 4 1 / 4096 ≤ x ∧ x ≤ knot 4 2 / 4096 ∨
      n = 3 ∧ knot 4 2 / 4096 ≤ x) : atom (1024 + a) 0 x = ∑ i ∈ range 26, (∑ p ∈ range n, co (1024 + a) p 0 i) * x ^ i := by
    simp only [sum_mul]
    --> ⊢ atom (1024 + a) 0 x = ∑ x_1 ∈ range 26, ∑ i ∈ range n, co (1024 + a) i 0 x_1 * x ^ x_1
    rw [sum_comm, show range n = {p ∈ range 8 | p < n} by ext; simp; rcases h with h | h | h <;> omega, sum_filter]
    --> ⊢ atom (1024 + a) 0 x = ∑ a_1 ∈ range 8, if a_1 < n then ∑ x_1 ∈ range 26, co (1024 + a) a_1 0 x_1 * x ^ x_1 else 0
    refine sum_eq fun p hp => ?_
    --> p : ℕ;  hp : p < 8
    --> ⊢ (if p = 0 ∨ ↑(knot ((1024 + a) / 256) p) / 4096 ≤ x then piece (1024 + a) p 0 x else 0) = if p < n then ∑ x_1 ∈ range 26, co (1024 + a) p 0 x_1 * x ^ x_1 else 0
    have s := F.smooth (1024 + a) (by omega) p hp 0 (by simp)
    --> s : p = 0 ∨ 0 < knot ((1024 + a) / 256) p ∧ piece (1024 + a) p 0 (↑(knot ((1024 + a) / 256) p) / 4096) = 0
    rw [show (1024 + a) / 256 = 4 by omega] at s ⊢
    --> s : p = 0 ∨ 0 < knot 4 p ∧ piece (1024 + a) p 0 (↑(knot 4 p) / 4096) = 0
    --> ⊢ (if p = 0 ∨ ↑(knot 4 p) / 4096 ≤ x then piece (1024 + a) p 0 x else 0) = …
    by_cases c : p < 3
    --> c : p < 3
    · change _ = if p < n then piece _ p 0 x else 0
      --> ⊢ … = if p < n then piece (1024 + a) p 0 x else 0
      clear * - s c h k1 k2
      by_cases e : x = knot 4 p / 4096 ∧ p ≠ 0
      --> e : x = ↑(knot 4 p) / 4096 ∧ p ≠ 0
      · simp [e.1, (s.resolve_left e.2).2]
      --> e : ¬(x = ↑(knot 4 p) / 4096 ∧ p ≠ 0)
      refine if_congr ?_ rfl rfl
      --> ⊢ p = 0 ∨ ↑(knot 4 p) / 4096 ≤ x ↔ p < n
      interval_cases p <;> grind
    --> c : ¬p < 3
    · rw [piece, sum_zero fun i hi => by rw [((z a ha).2 p hp i hi).resolve_left c, zero_mul]]; /-> ⊢ (if p = 0 ∨ ↑(knot 4 p) / 4096 ≤ x then 0 else 0) = if p < n then 0 else 0 -/ simp
  obtain ⟨n, e⟩ : ∃ n : ℕ, n = if x ≤ knot 4 1 / 4096 then 0 else if x ≤ knot 4 2 / 4096 then 1 else 2 := ⟨_, rfl⟩
  have hn : n < 3 := by split_ifs at e <;> omega
  rw [at_eq _ (z a ha).1 (3 - n) _ (by clear * - k1 k2 e; grind), at_eq a ha (n + 1) _ (by clear * - k1 k2 e; grind), mul_sum]
  --> ⊢ ∑ i ∈ range 26, (∑ p ∈ range (3 - n), co (1024 + aflip a) p 0 i) * (1 - x) ^ i = ∑ i ∈ range 26, sgn (aodd a) * ((∑ p ∈ range (n + 1), co (1024 + a) p 0 i) * x ^ i)
  symm
  --> ⊢ … = ∑ i ∈ range 26, (∑ p ∈ range (3 - n), co (1024 + aflip a) p 0 i) * (1 - x) ^ i
  rw [sum_eq fun m hm => by rw [← mul_assoc, ← h a ha n hn m hm, sum_mul], sum_comm]
  --> ⊢ ∑ y ∈ range 26, ∑ x_1 ∈ range 26, (∑ p ∈ range (3 - n), co (1024 + aflip a) p 0 y) * ((-1) ^ x_1 * ↑(y.choose x_1)) * x ^ x_1 = …
  refine sum_eq fun i hi => ?_
  --> i : ℕ;  hi : i < 26
  --> ⊢ ∑ x_1 ∈ range 26, … * ((-1) ^ x_1 * ↑(i.choose x_1)) * x ^ x_1 = (∑ p ∈ range (3 - n), co (1024 + aflip a) p 0 i) * (1 - x) ^ i
  rw [sum_trunc (m := i + 1) hi fun m _ h => by simp [Nat.choose_eq_zero_of_lt h], ← neg_add_eq_sub, add_pow, mul_sum]
  --> ⊢ ∑ i_1 ∈ range (i + 1), … * ((-1) ^ i_1 * ↑(i.choose i_1)) * x ^ i_1 = ∑ i_1 ∈ range (i + 1), … * ((-x) ^ i_1 * 1 ^ (i - i_1) * ↑(i.choose i_1))
  exact sum_eq fun m _ => by rw [neg_pow x]; /-> m : ℕ;  x✝ : m < i + 1  ⊢ … * ((-1) ^ m * ↑(i.choose m)) * x ^ m = … * ((-1) ^ m * x ^ m * 1 ^ (i - m) * ↑(i.choose m)) -/ ring

lemma jet_cont (L : ℕ) (ν : List ℕ) (h : ν.length < 3) : Continuous (jet L ν) := by
  unfold jet tensor
  --> ⊢ Continuous fun u => ∑ q ∈ range (ln L), flt (XW (lb L + q)) * ∏ k ∈ range 14, (fun k a => atom a (List.count k ν) (u k)) k (fam k * 256 + dig L q k)
  exact continuous_finset_sum _ fun q _ => continuous_const.mul <| continuous_finset_prod _ fun k _ =>
    (atom_cont (idx_lt L q k) (List.count_le_length.trans_lt h)).comp (continuous_apply k)

@[fun_prop] lemma jet_cont0 : Continuous (jet L []) := jet_cont _ _ (by simp)
@[fun_prop] lemma jet_cont1 : Continuous (jet L [k]) := jet_cont _ _ (by simp)

lemma jet_deriv (L : ℕ) (ν : List ℕ) (hν : ν.length < 2) (h : ∀ k < 14, HasDerivAt (γ · k) (v k) t) :
    HasDerivAt (fun t => jet L ν (γ t)) (dot v fun m => jet L (m :: ν) (γ t)) t := by
  unfold jet tensor
  --> ⊢ HasDerivAt (fun t => ∑ q ∈ range (ln L), flt (XW (lb L + q)) * ∏ k ∈ range 14, (fun k a => atom a (List.count k ν) (γ t k)) k (fam k * 256 + dig L q k)) (dot v fun m => ∑ q ∈ range (ln L), flt (XW (lb L + q)) * ∏ k ∈ range 14, (fun k a => atom a (List.count k (m :: ν)) (γ t k)) k (fam k * 256 + dig L q k)) t
  refine (HasDerivAt.fun_sum fun q _ => (HasDerivAt.fun_finset_prod fun k hk =>
    (atom_deriv (idx_lt L q k) ((ν.count_le_length (a := k)).trans_lt hν) _).comp t (h k (mem_range.1 hk))).const_mul _).congr_deriv ?_
  --> ⊢ ∑ i ∈ range (ln L), flt (XW (lb L + i)) * ∑ i_1 ∈ range 14, (∏ j ∈ (range 14).erase i_1, (atom (fam j * 256 + dig L i j) (List.count j ν) ∘ fun x => γ x j) t) • (atom (fam i_1 * 256 + dig L i i_1) (List.count i_1 ν + 1) (γ t i_1) * v i_1) = dot v …
  simp only [dot, mul_sum]
  --> ⊢ ∑ x ∈ range (ln L), ∑ i ∈ range 14, flt (XW (lb L + x)) * (∏ j ∈ (range 14).erase i, (atom (fam j * 256 + dig L x j) (List.count j ν) ∘ fun x => γ x j) t) • (atom (fam i * 256 + dig L x i) (List.count i ν + 1) (γ t i) * v i) = ∑ x ∈ range 14, ∑ i ∈ range (ln L), v x * (flt (XW (lb L + i)) * ∏ x_1 ∈ range 14, atom (fam x_1 * 256 + dig L i x_1) (List.count x_1 (x :: ν)) (γ t x_1))
  refine sum_comm.trans (sum_eq fun m hm => sum_eq fun q _ => .symm ?_)
  --> m : ℕ;  hm : m < 14;  q : ℕ;  x✝ : q < ln L
  --> ⊢ v m * (flt (XW (lb L + q)) * ∏ x ∈ range 14, atom (fam x * 256 + dig L q x) (List.count x (m :: ν)) (γ t x)) = flt (XW (lb L + q)) * (∏ j ∈ (range 14).erase m, (atom (fam j * 256 + dig L q j) (List.count j ν) ∘ fun x => γ x j) t) • (atom (fam m * 256 + dig L q m) (List.count m ν + 1) (γ t m) * v m)
  rw [← prod_erase_mul _ _ (mem_range.2 hm), prod_congr rfl fun k hk => by rw [List.count_cons_of_ne (ne_of_mem_erase hk).symm]]
  --> ⊢ v m * (flt (XW (lb L + q)) * ((∏ k ∈ (range 14).erase m, atom (fam k * 256 + dig L q k) (List.count k ν) (γ t k)) * atom (fam m * 256 + dig L q m) (List.count m (m :: ν)) (γ t m))) = …
  simp only [List.count_cons_self, Function.comp, smul_eq_mul]; /-> ⊢ v m * (flt (XW (lb L + q)) * (… * …)) = flt (XW (lb L + q)) * ((∏ k ∈ (range 14).erase m, atom (fam k * 256 + dig L q k) (List.count k ν) (γ t k)) * (atom (fam m * 256 + dig L q m) (List.count m ν + 1) (γ t m) * v m)) -/ ring

lemma Jet2.jet (L : ℕ) (h0 : γ 0 = u) (h : ∀ k < 14, Jet2 (γ · k) (v k) (w k)) :
    Jet2 (fun t => jet L [] (γ t)) (dot v (jet L [·] u)) (dot w (jet L [·] u) + dot v fun m => dot v (jet L [·, m] u)) := by
  choose! g a b c using h
  --> g : ℕ → ℝ → ℝ;  a : ∀ k < 14, ∀ᶠ (t : ℝ) in 𝓝 0, HasDerivAt (fun x => γ x k) (g k t) t
  --> b : ∀ k < 14, g k 0 = v k;  c : ∀ k < 14, HasDerivAt (g k) (w k) 0
  refine ⟨_, (eventually_lt a).mono fun t => jet_deriv L [] (by simp), sum_eq (by simp +contextual [b, h0]),
    (HasDerivAt.fun_sum fun m hm => (c m (mem_range.1 hm)).mul (jet_deriv L [m] (by simp)
      fun k hk => b k hk ▸ (a k hk).self_of_nhds)).congr_deriv (.trans (sum_eq ?_) sum_add_distrib)⟩
  --> ⊢ ∀ i < 14, (w i * Numerics.jet L [i] (γ 0) + g i 0 * dot v fun m => Numerics.jet L [m, i] (γ 0)) = w i * (fun x => Numerics.jet L [x] u) i + v i * (fun m => …) i
  simp +contextual [b, h0]

lemma order_le (hq : q < ln 0) (hk : dc k = p + 2) (hm : dc m = p + 2) :
    min 2 (∑ k ∈ {k, m}, aord (fam k * 256 + dig 0 q k)) ≤ aord (fam p * 256 + dig 0 q p) ∧ fam p * 256 + dig 0 q p < 1024 := by
  have a := dc_child hk; have := dc_child hm; have := dig_lt 0 q p
  --> a : p < 2 ∧ 4 ≤ k ∧ k < 13 ∧ 4 ≤ fam k ∧ fam p = p
  --> this✝ : p < 2 ∧ 4 ≤ m ∧ m < 13 ∧ 4 ≤ fam m ∧ fam p = p
  --> this : dig 0 q p < na (fam p) ∧ dig 0 q p < 256
  refine ⟨?_, by omega⟩
  --> ⊢ min 2 (∑ k ∈ {k, m}, aord (fam k * 256 + dig 0 q k)) ≤ aord (fam p * 256 + dig 0 q p)
  rw [a.2.2.2.2]
  --> ⊢ min 2 (∑ k ∈ {k, m}, aord (fam k * 256 + dig 0 q k)) ≤ aord (p * 256 + dig 0 q p)
  refine le_trans (min_le_min_left _ ?_) (F.collapse q hq p a.1)
  --> ⊢ ∑ k ∈ {k, m}, aord (fam k * 256 + dig 0 q k) ≤ ∑ k ∈ range 14, if dc k = p + 2 then aord (fam k * 256 + dig 0 q k) else 0
  rw [← sum_filter]; /-> ⊢ … ≤ ∑ a ∈ range 14 with dc a = p + 2, aord (fam a * 256 + dig 0 q a) -/ exact sum_le_sum_of_subset (by grind)

lemma jet_same (h : Same u v) (ν : List ℕ) (hν : ∀ p < 2, ν.count p = 0 ∨ ν.count p = 1 ∧ ∃ k ∈ ν, dc k = p + 2) :
    jet 0 ν u = jet 0 ν v := by
  refine sum_eq fun q hq => congrArg _ (by_contra fun ne => ne (prod_eq fun m hm => ?_))
  --> q : ℕ;  hq : q < ln 0
  --> ne : ¬∏ k ∈ range 14, (fun k a => atom a (List.count k ν) (u k)) k (fam k * 256 + dig 0 q k) = ∏ k ∈ range 14, (fun k a => atom a (List.count k ν) (v k)) k (fam k * 256 + dig 0 q k)
  --> m : ℕ;  hm : m < 14
  --> ⊢ (fun k a => atom a (List.count k ν) (u k)) m (fam m * 256 + dig 0 q m) = (fun k a => atom a (List.count k ν) (v k)) m (fam m * 256 + dig 0 q m)
  have nz (k) (hk : k < 14) (a : atom (fam k * 256 + dig 0 q k) (ν.count k) (u k) = 0)
      (b : atom (fam k * 256 + dig 0 q k) (ν.count k) (v k) = 0) : False :=
    ne ((prod_eq_zero (mem_range.2 hk) a).trans (prod_eq_zero (mem_range.2 hk) b).symm)
  dsimp only
  --> ⊢ atom (fam m * 256 + dig 0 q m) (List.count m ν) (u m) = atom (fam m * 256 + dig 0 q m) (List.count m ν) (v m)
  rcases h m hm with e | ⟨p, hp, e⟩
  --> e : u m = v m
  · rw [e]
  --> p : ℕ;  hp : dc m = p + 2;  e : u p = 0
  have := dc_child hp
  --> this : p < 2 ∧ 4 ≤ m ∧ m < 13 ∧ 4 ≤ fam m ∧ fam p = p
  have o := order_le hq hp hp
  --> o : min 2 (∑ k ∈ {m, m}, aord (fam k * 256 + dig 0 q k)) ≤ aord (fam p * 256 + dig 0 q p) ∧ fam p * 256 + dig 0 q p < 1024
  have le : aord (fam p * 256 + dig 0 q p) ≤ ν.count p := not_lt.1 fun k =>
    nz p (by omega) (by rw [e, atom_parent o.2 k]) (by rw [← h.slow (by omega), e, atom_parent o.2 k])
  suffices k : _ from (atom_child (idx_lt ..) k).1.trans (atom_child (idx_lt ..) k).1.symm
  --> ⊢ 1024 ≤ fam m * 256 + dig 0 q m ∧ aord (fam m * 256 + dig 0 q m) < 2 ∧ aord (fam m * 256 + dig 0 q m) ≤ List.count m ν
  rw [pair_eq_singleton, sum_singleton] at o
  --> o : min 2 (aord (fam m * 256 + dig 0 q m)) ≤ aord (fam p * 256 + dig 0 q p) ∧ fam p * 256 + dig 0 q p < 1024
  rcases hν p this.1 with c | ⟨c, k, k1, k2⟩
  --> c : List.count p ν = 0
  · omega
  --> c : List.count p ν = 1;  k : ℕ;  k1 : k ∈ ν;  k2 : dc k = p + 2
  have := dc_child k2
  --> this : p < 2 ∧ 4 ≤ k ∧ k < 13 ∧ 4 ≤ fam k ∧ fam p = p
  have := List.count_pos_iff.2 k1
  --> this : 0 < List.count k ν
  obtain rfl | km := eq_or_ne k m
  --> hm : k < 14;  hp : dc k = p + 2;  this : p < 2 ∧ 4 ≤ k ∧ k < 13 ∧ 4 ≤ fam k ∧ fam p = p
  --> o : min 2 (aord (fam k * 256 + dig 0 q k)) ≤ aord (fam p * 256 + dig 0 q p) ∧ fam p * 256 + dig 0 q p < 1024
  --> ⊢ 1024 ≤ fam k * 256 + dig 0 q k ∧ aord (fam k * 256 + dig 0 q k) < 2 ∧ aord (fam k * 256 + dig 0 q k) ≤ List.count k ν
  · omega
  --> km : k ≠ m
  have o := order_le hq k2 hp
  --> o : min 2 (∑ k ∈ {k, m}, aord (fam k * 256 + dig 0 q k)) ≤ aord (fam p * 256 + dig 0 q p) ∧ fam p * 256 + dig 0 q p < 1024
  rw [sum_pair km] at o
  --> o : min 2 (aord (fam k * 256 + dig 0 q k) + aord (fam m * 256 + dig 0 q m)) ≤ aord (fam p * 256 + dig 0 q p) ∧ fam p * 256 + dig 0 q p < 1024
  by_contra c
  --> c : ¬(1024 ≤ fam m * 256 + dig 0 q m ∧ aord (fam m * 256 + dig 0 q m) < 2 ∧ aord (fam m * 256 + dig 0 q m) ≤ List.count m ν)
  --> ⊢ False
  refine nz k (by omega) ?_ ?_ <;> exact (atom_child (idx_lt ..) (by omega)).elim fun a b => a.trans (b (by omega))

lemma exists_quotient (ν : List ℕ) (h : dc k = p + 2) (hν : k ∈ ν ∧ p ∉ ν ∧ ν.length < 3) :
    ∃ Q : Pt → ℝ, Continuous Q ∧ ∀ u, jet 0 ν u = u p * Q u ∧ (u p = 0 → Q u = jet 0 (p :: ν) u) := by
  have hk := dc_child h
  --> hk : p < 2 ∧ 4 ≤ k ∧ k < 13 ∧ 4 ≤ fam k ∧ fam p = p
  have c0 := List.count_eq_zero.2 hν.2.1
  --> c0 : List.count p ν = 0
  have c1 := List.count_pos_iff.2 hν.1
  --> c1 : 0 < List.count k ν
  refine ⟨fun u => tensor 0 fun n a => if n = p then dslope (atom a 0) 0 (u n) else atom a (ν.count n) (u n),
    continuous_finset_sum _ fun q _ => continuous_const.mul (continuous_finset_prod _ fun n _ => .if_const _ ?_ ?_), fun u => ⟨?_, fun e => ?_⟩⟩
  --> q : ℕ;  x✝¹ : q ∈ range (ln 0);  n : ℕ;  x✝ : n ∈ range 14
  --> ⊢ Continuous fun u => dslope (atom (fam n * 256 + dig 0 q n) 0) 0 (u n)
  · exact (continuousOn_univ.1 ((continuousOn_dslope univ_mem).2 ⟨(atom_cont (idx_lt 0 q n) three_pos).continuousOn,
      (atom_deriv (idx_lt 0 q n) two_pos 0).differentiableAt⟩)).comp (continuous_apply n)
  --> q : ℕ;  x✝¹ : q ∈ range (ln 0);  n : ℕ;  x✝ : n ∈ range 14
  --> ⊢ Continuous fun u => atom (fam n * 256 + dig 0 q n) (List.count n ν) (u n)
  · exact (atom_cont (idx_lt 0 q n) (by grind)).comp (continuous_apply n)
  --> u : Pt
  --> ⊢ jet 0 ν u = u p * (fun u => tensor 0 fun n a => if n = p then dslope (atom a 0) 0 (u n) else atom a (List.count n ν) (u n)) u
  · simp only [jet, tensor, mul_sum, mul_left_comm (u p)]
    --> ⊢ ∑ x ∈ range (ln 0), flt (XW (lb 0 + x)) * ∏ x_1 ∈ range 14, atom (fam x_1 * 256 + dig 0 x x_1) (List.count x_1 ν) (u x_1) = ∑ x ∈ range (ln 0), flt (XW (lb 0 + x)) * (u p * ∏ x_1 ∈ range 14, if x_1 = p then dslope (atom (fam x_1 * 256 + dig 0 x x_1) 0) 0 (u x_1) else atom (fam x_1 * 256 + dig 0 x x_1) (List.count x_1 ν) (u x_1))
    refine sum_eq fun q hq => congrArg _ ?_
    --> q : ℕ;  hq : q < ln 0
    --> ⊢ ∏ x ∈ range 14, atom (fam x * 256 + dig 0 q x) (List.count x ν) (u x) = u p * ∏ x ∈ range 14, if x = p then dslope (atom (fam x * 256 + dig 0 q x) 0) 0 (u x) else atom (fam x * 256 + dig 0 q x) (List.count x ν) (u x)
    have o := order_le hq h h
    --> o : min 2 (∑ k ∈ {k, k}, aord (fam k * 256 + dig 0 q k)) ≤ aord (fam p * 256 + dig 0 q p) ∧ fam p * 256 + dig 0 q p < 1024
    rw [pair_eq_singleton, sum_singleton] at o
    --> o : min 2 (aord (fam k * 256 + dig 0 q k)) ≤ aord (fam p * 256 + dig 0 q p) ∧ fam p * 256 + dig 0 q p < 1024
    by_cases c : aord (fam k * 256 + dig 0 q k) = 0
    --> c : aord (fam k * 256 + dig 0 q k) = 0
    · have := atom_child (j := ν.count k) (x := u k) (idx_lt 0 q k) (by omega)
      --> this : atom (fam k * 256 + dig 0 q k) (List.count k ν) (u k) = co (fam k * 256 + dig 0 q k) 0 (List.count k ν) 0 ∧ (aord (fam k * 256 + dig 0 q k) < List.count k ν → co (fam k * 256 + dig 0 q k) 0 (List.count k ν) 0 = 0)
      rw [prod_eq_zero (i := k), prod_eq_zero (i := k)] <;> grind
    --> c : ¬aord (fam k * 256 + dig 0 q k) = 0
    have := sub_smul_dslope (atom (fam p * 256 + dig 0 q p) 0) 0 (u p)
    --> this : (u p - 0) • dslope (atom (fam p * 256 + dig 0 q p) 0) 0 (u p) = atom (fam p * 256 + dig 0 q p) 0 (u p) - atom (fam p * 256 + dig 0 q p) 0 0
    rw [atom_parent o.2 (by omega), sub_zero, sub_zero] at this
    --> this : u p • dslope (atom (fam p * 256 + dig 0 q p) 0) 0 (u p) = atom (fam p * 256 + dig 0 q p) 0 (u p)
    have hp : p ∈ range 14 := by grind
    rw [← mul_prod_erase _ _ hp, ← mul_prod_erase _ _ hp, ← mul_assoc, if_pos rfl, c0, ← this]
    --> ⊢ u p • dslope (atom (fam p * 256 + dig 0 q p) 0) 0 (u p) * ∏ x ∈ (range 14).erase p, … = u p * dslope (atom (fam p * 256 + dig 0 q p) 0) 0 (u p) * ∏ x ∈ (range 14).erase p, …
    exact congrArg _ (prod_congr rfl fun n hn => (if_neg (ne_of_mem_erase hn)).symm)
  --> u : Pt;  e : u p = 0
  --> ⊢ (fun u => tensor 0 fun n a => if n = p then dslope (atom a 0) 0 (u n) else atom a (List.count n ν) (u n)) u = jet 0 (p :: ν) u
  · refine sum_eq fun q _ => congrArg _ (prod_eq fun n _ => ?_)
    --> q : ℕ;  x✝¹ : q < ln 0;  n : ℕ;  x✝ : n < 14
    --> ⊢ (fun n a => …) n (fam n * 256 + dig 0 q n) = (fun k a => atom a (List.count k (p :: ν)) (u k)) n (fam n * 256 + dig 0 q n)
    dsimp only
    --> ⊢ (if n = p then dslope (atom (fam n * 256 + dig 0 q n) 0) 0 (u n) else atom (fam n * 256 + dig 0 q n) (List.count n ν) (u n)) = atom (fam n * 256 + dig 0 q n) (List.count n (p :: ν)) (u n)
    split_ifs with c
    --> c : n = p
    --> ⊢ dslope (atom (fam n * 256 + dig 0 q n) 0) 0 (u n) = atom (fam n * 256 + dig 0 q n) (List.count n (p :: ν)) (u n)
    · rw [c, e, dslope_same, (atom_deriv (idx_lt ..) two_pos 0).deriv, List.count_cons_self, c0]
    --> c : ¬n = p
    --> ⊢ atom (fam n * 256 + dig 0 q n) (List.count n ν) (u n) = atom (fam n * 256 + dig 0 q n) (List.count n (p :: ν)) (u n)
    · rw [List.count_cons_of_ne (Ne.symm c)]

/-- Where a coordinate collapses the others, the derivative along it is affine in them. -/
lemma jet_parent (h : Same u v) (hp : p < 2) : jet 0 [p] v - jet 0 [p] u =
    ∑ k ∈ range 14, if dc k = p + 2 then (v k - u k) * jet 0 [p, k] u else 0 := by
  have s (t : ℝ) : Same u fun k => u k + t * (v k - u k) := fun k hk => (h k hk).imp_left (by simp +contextual)
  have d (t) := jet_deriv 0 [p] (by simp) (t := t) fun k _ => (hasDerivAt_mul_const (v k - u k)).const_add (u k)
  --> d : ∀ (t : ℝ), HasDerivAt (fun t => jet 0 [p] fun k => u k + t * (v k - u k)) (dot (fun k => v k - u k) fun m => jet 0 [m, p] fun k => u k + t * (v k - u k)) t
  obtain ⟨t, -, e⟩ := exists_hasDerivAt_eq_slope _ _ zero_lt_one (HasDerivAt.continuousOn fun t _ => d t) fun t _ => d t
  --> t : ℝ
  --> e : (dot (fun k => v k - u k) fun m => jet 0 [m, p] fun k => u k + t * (v k - u k)) = ((jet 0 [p] fun k => u k + 1 * (v k - u k)) - jet 0 [p] fun k => u k + 0 * (v k - u k)) / (1 - 0)
  simp only [one_mul, zero_mul, add_zero, add_sub_cancel, sub_zero, div_one] at e
  --> e : … = (jet 0 [p] fun k => v k) - jet 0 [p] fun k => u k
  refine e.symm.trans (sum_eq fun k hk => ?_)
  --> k : ℕ;  hk : k < 14
  --> ⊢ (fun k => v k - u k) k * (fun m => jet 0 [m, p] fun k => u k + t * (v k - u k)) k = …
  rcases h k hk with e | ⟨n, hn, e⟩
  --> e : u k = v k
  · simp [e]
  --> n : ℕ;  hn : dc k = n + 2;  e : u n = 0
  have := dc_child hn
  --> this : n < 2 ∧ 4 ≤ k ∧ k < 13 ∧ 4 ≤ fam k ∧ fam n = n
  dsimp only
  --> ⊢ ((v k - u k) * jet 0 [k, p] fun k => u k + t * (v k - u k)) = …
  split_ifs with c
  --> c : dc k = p + 2
  --> ⊢ ((v k - u k) * jet 0 [k, p] fun k => u k + t * (v k - u k)) = (v k - u k) * jet 0 [p, k] u
  · rw [jet_same (s t) [p, k] (by grind)]
    --> ⊢ … = (v k - u k) * jet 0 [p, k] fun k => u k + t * (v k - u k)
    simp only [jet, (List.Perm.swap p k []).count_eq]
  --> c : ¬dc k = p + 2  ⊢ ((v k - u k) * jet 0 [k, p] fun k => u k + t * (v k - u k)) = 0
  · obtain ⟨Q, -, h⟩ := exists_quotient [k, p] hn (by grind)
    --> Q : Pt → ℝ;  h : ∀ (u : Pt), jet 0 [k, p] u = u n * Q u ∧ (u n = 0 → Q u = jet 0 [n, k, p] u)
    simp [(h _).1, ← ‹Same u v›.slow (k := n) (by omega), e]

end Numerics
end

end

section -- Six.Coord


/-! The coordinates `u` of a box are the ratios `Y u k / D u k` of linear coordinates.
The solution has a continuous gradient with respect to `Y`, even where `D` vanishes. -/

noncomputable section
namespace Numerics
open Finset Filter Topology
set_option maxHeartbeats 200000
variable {a b c i k p L : ℕ} {x t : ℝ} {u v w : Pt} {γ : ℝ → Pt}

def D (u : Pt) (k : ℕ) : ℝ := denu k (u 0) (u 1)
def Y (u : Pt) : Pt := fun k => u k * D u k
def dn (w : Pt) (k : ℕ) : ℝ := dot (den k) w
def dD (u v : Pt) (k : ℕ) : ℝ :=
  if dc k = 0 then 0 else if dc k = 1 then B1 * v 1 else if dc k = 2 then v 0 * (B0 + B1 * u 1) + u 0 * (B1 * v 1) else v 1
def dY (u v : Pt) : Pt := fun k => v k * D u k + u k * dD u v k
def vel (u w : Pt) : Pt := fun k => (w k - u k * dn w k) / D u k
/-- The point with linear coordinates `Y u + w`. -/
def mv (u w : Pt) : Pt := fun k => u k + (w k - u k * dn w k) / (D u k + dn w k)
def Ok (u w : Pt) : Prop := w 13 = 0 ∧ ∀ k < 14, D u k = 0 → w k = u k * dn w k
def In (b : ℕ) (u : Pt) : Prop := ∀ k < 14, LO b k / 4096 ≤ u k ∧ u k ≤ UP b k / 4096
def Generic (b : ℕ) (u : Pt) : Prop := ∀ k < 14, 0 < UP b k → 0 < u k
def Agree (v w : Pt) : Prop := ∀ k < 14, v k = w k

structure Dom (u : Pt) : Prop where
  last : u 13 = 1
  nonneg : ∀ k < 14, 0 ≤ u k
  le : ∀ k < 14, u k ≤ hi (fam k) / 4096
  pos : 0 < B0 + B1 * u 1

lemma dot_add : dot u (v + w) = dot u v + dot u w := by simp [dot, mul_add, sum_add_distrib]
lemma dot_sub : dot u (v - w) = dot u v - dot u w := by simp [dot, mul_sub]
lemma dot_smul : dot u (t • w) = t * dot u w := by simp [dot, mul_sum, mul_left_comm]
lemma dot_comm (u v : Pt) : dot u v = dot v u := by simp [dot, mul_comm]
lemma dot_one (h : k < 14) : dot (one k) w = w k := by simp [dot, h]
lemma Agree.dot (h : Agree v w) (u : Pt) : dot u v = dot u w := sum_eq fun k hk => by rw [h k hk]

lemma dn_eq : dn w k = if dc k = 0 then w 13 else if dc k = 1 then B0 * w 13 + B1 * w 1 else if dc k = 2 then w 0 else w 1 := by
  have := dc_lt k
  --> this : dc k < 4
  unfold dn dot den
  --> ⊢ ∑ k_1 ∈ range 14, (if dc k = 0 then one 13 k_1 else if dc k = 1 then B0 * one 13 k_1 + B1 * one 1 k_1 else one (dc k - 2) k_1) * w k_1 = …
  interval_cases dc k <;> simp [add_mul, sum_add_distrib]

lemma dn_Y (h : u 13 = 1) : dn (Y u) k = D u k := by
  rw [dn_eq, D, denu]; /-> ⊢ (if dc k = 0 then Y u 13 else if dc k = 1 then B0 * Y u 13 + B1 * Y u 1 else if dc k = 2 then Y u 0 else Y u 1) = if dc k = 0 then 1 else if dc k = 1 then B0 + B1 * u 1 else if dc k = 2 then u 0 * (B0 + B1 * u 1) else u 1 -/ split_ifs <;> simp [Y, D, denu, dc, h]

lemma D_deriv (h : ∀ k < 14, HasDerivAt (γ · k) (v k) t) : HasDerivAt (fun t => D (γ t) k) (dD (γ t) v k) t := by
  have e := h 1 (by simp)
  --> e : HasDerivAt (fun x => γ x 1) (v 1) t
  have b := (e.const_mul B1).const_add B0
  --> b : HasDerivAt (fun x => B0 + B1 * γ x 1) (B1 * v 1) t
  unfold D denu dD; split_ifs
  --> h✝ : dc k = 0  ⊢ HasDerivAt (fun t => 1) 0 t
  exacts [hasDerivAt_const .., b, (h 0 (by simp)).mul b, e]

lemma Y_deriv (w : Pt) (h : ∀ k < 14, HasDerivAt (γ · k) (v k) t) :
    HasDerivAt (fun t => dot w (Y (γ t))) (dot w (dY (γ t) v)) t :=
  HasDerivAt.fun_sum fun k hk => ((h k (mem_range.1 hk)).mul (D_deriv h)).const_mul _

@[fun_prop] lemma D_cont : Continuous fun u => D u k := by unfold D denu; /-> ⊢ Continuous fun u => if dc k = 0 then 1 else if dc k = 1 then B0 + B1 * u 1 else if dc k = 2 then u 0 * (B0 + B1 * u 1) else u 1 -/ split_ifs <;> fun_prop
@[fun_prop] lemma Y_cont : Continuous fun u => dot w (Y u) := by unfold dot Y; /-> ⊢ Continuous fun u => ∑ k ∈ range 14, w k * (u k * D u k) -/ fun_prop

@[simp] lemma dc_zero : dc 0 = 1 := rfl
@[simp] lemma dc_one : dc 1 = 0 := rfl
@[simp] lemma D_one : D u 1 = 1 := by simp [D, denu]
@[simp] lemma D_last : D u 13 = 1 := by simp [D, denu, dc]

lemma Ok.dY (h : Ok u w) : Agree (dY u (vel u w)) w := by
  have e (k) (hk : k < 14) : vel u w k * D u k = w k - u k * dn w k := div_mul_cancel_of_imp fun e => sub_eq_zero.2 (h.2 k hk e)
  intro k hk
  --> k : ℕ;  hk : k < 14  ⊢ Numerics.dY u (vel u w) k = w k
  have a := e 0 (by simp); have b := e 1 (by simp)
  --> a : vel u w 0 * D u 0 = w 0 - u 0 * dn w 0;  b : vel u w 1 * D u 1 = w 1 - u 1 * dn w 1
  rw [Numerics.dY, e k hk, dn_eq, dD]
  --> ⊢ ((w k - u k * if dc k = 0 then w 13 else if dc k = 1 then B0 * w 13 + B1 * w 1 else if dc k = 2 then w 0 else w 1) + u k * if dc k = 0 then 0 else if dc k = 1 then B1 * vel u w 1 else if dc k = 2 then vel u w 0 * (B0 + B1 * u 1) + u 0 * (B1 * vel u w 1) else vel u w 1) = w k
  simp [dn_eq, D, denu, h.1] at a b
  --> a : vel u w 0 * (B0 + B1 * u 1) = w 0 - u 0 * (B1 * w 1);  b : vel u w 1 = w 1
  have := h.1
  --> this : w 13 = 0
  clear e h; grind

lemma Y_mv (h0 : w 13 = 0) (h : ∀ k < 14, D u k + dn w k = 0 → w k = u k * dn w k) (hk : k < 14) :
    D (mv u w) k = D u k + dn w k ∧ Y (mv u w) k = Y u k + w k := by
  have e (k) (hk : k < 14) : mv u w k * (D u k + dn w k) = Y u k + w k := by
    rw [mv, add_mul, div_mul_cancel_of_imp fun e => sub_eq_zero.2 (h k hk e), Y]; /-> ⊢ u k * (D u k + dn w k) + (w k - u k * dn w k) = u k * D u k + w k -/ ring
  suffices s : D (mv u w) k = D u k + dn w k from ⟨s, by rw [Y, s, e k hk]⟩
  have a := e 0 (by simp); have b := e 1 (by simp)
  --> a : mv u w 0 * (D u 0 + dn w 0) = Y u 0 + w 0;  b : mv u w 1 * (D u 1 + dn w 1) = Y u 1 + w 1
  simp [dn_eq, D, Y, denu, h0] at a b ⊢
  --> a : mv u w 0 * (B0 + B1 * u 1 + B1 * w 1) = u 0 * (B0 + B1 * u 1) + w 0;  b : mv u w 1 = u 1 + w 1
  --> ⊢ (if dc k = 0 then 1 else if dc k = 1 then B0 + B1 * mv u w 1 else if dc k = 2 then mv u w 0 * (B0 + B1 * mv u w 1) else mv u w 1) = (if dc k = 0 then 1 else if dc k = 1 then B0 + B1 * u 1 else if dc k = 2 then u 0 * (B0 + B1 * u 1) else u 1) + if dc k = 0 then 0 else if dc k = 1 then B1 * w 1 else if dc k = 2 then w 0 else w 1
  clear e h; grind

lemma Ok.smul (h : Ok u w) (t : ℝ) : Ok u (t • w) :=
  ⟨by simp [h.1], fun k hk e => by simp [h.2 k hk e, dn, dot_smul, mul_left_comm]⟩

@[simp] lemma mv_zero : mv u 0 = u := by ext; /-> x✝ : ℕ  ⊢ mv u 0 x✝ = u x✝ -/ simp [mv, dn, dot]

lemma Ok.jet (h : Ok u w) (k) (hk : k < 14) :
    Jet2 (fun t => mv u (t • w) k) (vel u w k) (-2 * dn w k * vel u w k / D u k) := by
  have (t : ℝ) : mv u (t • w) k = u k + t * (w k - u k * dn w k) / (D u k + t * dn w k) := by
    simp [mv, dn, dot_smul]; /-> ⊢ (t * w k - u k * (t * dot (den k) w)) / (D u k + t * dot (den k) w) = t * (w k - u k * dot (den k) w) / (D u k + t * dot (den k) w) -/ ring
  have h := h.2 k hk
  --> h : D u k = 0 → w k = u k * dn w k
  rw [← sub_eq_zero (a := w k)] at h
  --> h : D u k = 0 → w k - u k * dn w k = 0
  simp only [this, vel]
  --> ⊢ Jet2 (fun t => u k + t * (w k - u k * dn w k) / (D u k + t * dn w k)) ((w k - u k * dn w k) / D u k) (-2 * dn w k * ((w k - u k * dn w k) / D u k) / D u k)
  generalize w k - _ = n at h
  --> n : ℝ;  h : D u k = 0 → n = 0
  --> ⊢ Jet2 (fun t => u k + t * n / (D u k + t * dn w k)) (n / D u k) (-2 * dn w k * (n / D u k) / D u k)
  generalize dn w k = e, D u k = d at h
  --> e d : ℝ;  h : d = 0 → n = 0
  --> ⊢ Jet2 (fun t => u k + t * n / (d + t * e)) (n / d) (-2 * e * (n / d) / d)
  by_cases c : d = 0
  --> c : d = 0
  · exact ⟨0, by simp [h c, hasDerivAt_const], by simp [c], by simpa [c] using hasDerivAt_zero _⟩
  --> c : ¬d = 0
  have l (t : ℝ) := (hasDerivAt_mul_const (x := t) e).const_add d
  --> l : ∀ (t : ℝ), HasDerivAt (fun x => d + x * e) e t
  refine ⟨fun t => n * d / (d + t * e) ^ 2, ((l 0).continuousAt.eventually_ne (y := 0) (by simpa)).mono fun t ht =>
    (((hasDerivAt_mul_const n).div (l t) ht).const_add _).congr_deriv ?_, ?_,
    ((hasDerivAt_const ..).div ((l 0).fun_pow 2) (by simpa)).congr_deriv ?_⟩
  --> t : ℝ;  ht : d + t * e ≠ 0
  --> ⊢ (n * (d + t * e) - t * n * e) / (d + t * e) ^ 2 = (fun t => n * d / (d + t * e) ^ 2) t
  · dsimp only; /-> ⊢ (n * (d + t * e) - t * n * e) / (d + t * e) ^ 2 = n * d / (d + t * e) ^ 2 -/ ring
  --> ⊢ (fun t => n * d / (d + t * e) ^ 2) 0 = n / d
  all_goals simp; field_simp

lemma In.mono (h : In a u) (k : ∀ k < 14, LO b k ≤ LO a k ∧ UP a k ≤ UP b k) : In b u := fun n hn => by
  --> ⊢ ↑(LO b n) / 4096 ≤ u n ∧ u n ≤ ↑(UP b n) / 4096
  grw [(k n hn).1, ← (k n hn).2]; /-> ⊢ ↑(LO a n) / 4096 ≤ u n ∧ u n ≤ ↑(UP a n) / 4096 -/ exact h n hn

lemma In.fixed (h : In b u) (hk : k < 14) (e : LO b k = UP b k) : u k = LO b k / 4096 :=
  le_antisymm (e ▸ (h k hk).2) (h k hk).1

lemma In.dense {f : Pt → ℝ} {S : Set ℝ} (h : In b u) (hS : IsClosed S) (hf : ContinuousAt f u)
    (k : ∀ u, In b u → Generic b u → f u ∈ S) : f u ∈ S := by
  have : Tendsto (fun (t : ℝ) k => u k + t * (UP b k / 4096 - u k)) (𝓝[>] 0) (𝓝 u) :=
    (Continuous.tendsto' (by fun_prop) _ _ (by simp)).mono_left nhdsWithin_le_nhds
  refine hS.mem_of_tendsto (hf.tendsto.comp this) ?_
  --> ⊢ ∀ᶠ (x : ℝ) in 𝓝[>] 0, (f ∘ fun t k => u k + t * (↑(UP b k) / 4096 - u k)) x ∈ S
  filter_upwards [Ioo_mem_nhdsGT one_pos] with t ⟨t0, t1⟩
  --> t : ℝ;  t0 : 0 < t;  t1 : t < 1  ⊢ (f ∘ fun t k => u k + t * (↑(UP b k) / 4096 - u k)) t ∈ S
  refine k _ (fun n hn => by constructor <;> nlinarith [h n hn]) fun n hn p => ?_
  --> n : ℕ;  hn : n < 14;  p : 0 < UP b n  ⊢ 0 < (fun t k => u k + t * (↑(UP b k) / 4096 - u k)) t n
  rify at p
  --> p : 0 < ↑(UP b n)
  have : 0 ≤ u n := le_trans (by positivity) (h n hn).1
  dsimp only; /-> ⊢ 0 < u n + t * (↑(UP b n) / 4096 - u n) -/ nlinarith

lemma Dom.D_nonneg (h : Dom u) (k : ℕ) : 0 ≤ D u k := by
  have := h.nonneg 0 (by simp); have := h.nonneg 1 (by simp); have := h.pos
  --> this✝¹ : 0 ≤ u 0;  this✝ : 0 ≤ u 1;  this : 0 < B0 + B1 * u 1
  unfold D denu; /-> ⊢ 0 ≤ if dc k = 0 then 1 else if dc k = 1 then B0 + B1 * u 1 else if dc k = 2 then u 0 * (B0 + B1 * u 1) else u 1 -/ split_ifs <;> positivity

lemma Dom.D_zero (h : Dom u) (e : D u k = 0) : ∃ p, dc k = p + 2 ∧ u p = 0 := by
  have := h.pos.ne'; have := dc_lt k
  --> this✝ : B0 + B1 * u 1 ≠ 0;  this : dc k < 4
  unfold D denu at e
  --> e : (if dc k = 0 then 1 else if dc k = 1 then B0 + B1 * u 1 else if dc k = 2 then u 0 * (B0 + B1 * u 1) else u 1) = 0
  interval_cases dc k <;> simp_all

lemma Dom.same (h : Dom u) (e : Agree (Y u) (Y v)) : Same u v := by
  have b : u 1 = v 1 := by simpa [Y] using e 1 (by simp)
  have a : u 0 = v 0 := by simpa [Y, D, denu, ← b, h.pos.ne'] using e 0 (by simp)
  intro k hk
  --> k : ℕ;  hk : k < 14  ⊢ u k = v k ∨ ∃ p, dc k = p + 2 ∧ u p = 0
  have := e k hk
  --> this : Y u k = Y v k
  rw [Y, Y, D, D, ← a, ← b, mul_eq_mul_right_iff] at this
  --> this : u k = v k ∨ denu k (u 0) (u 1) = 0
  exact this.imp_right h.D_zero

lemma Agree.Y (h : Agree u v) : Agree (Y u) (Y v) := fun k hk => by simp [Numerics.Y, D, h k hk, h 0, h 1]

lemma Generic.D_zero (g : Generic b u) (h : Dom u) (h0 : 0 < UP b 0) (e : D u k = 0) : dc k = 3 ∧ UP b 1 = 0 := by
  obtain ⟨p, a, e⟩ := h.D_zero e
  --> p : ℕ;  a : dc k = p + 2;  e : u p = 0
  have hp := (dc_child a).1
  --> hp : p < 2
  have := mt (g p (by omega)) e.not_gt
  --> this : ¬0 < UP b p
  interval_cases p <;> omega

variable [Fact Facts]

lemma In.dom (h : In b u) (hb : b < NBOX) : Dom u := by
  obtain ⟨a, c⟩ := F.box.2 b hb
  --> a : LO b 13 = 4096;  c : ∀ k < 14, LO b k ≤ UP b k ∧ UP b k ≤ hi (fam k)
  have le (k) (hk : k < 14) : u k ≤ hi (fam k) / 4096 := by grw [(h k hk).2, (c k hk).2]
  refine ⟨le_antisymm ((le 13 (by simp)).trans (by simp [hi, fam])) (by simpa [a] using (h 13 (by simp)).1),
    fun k hk => le_trans (by positivity) (h k hk).1, le, ?_⟩
  --> ⊢ 0 < B0 + B1 * u 1
  have : u 1 ≤ XM / 4096 := le 1 (by simp)
  obtain ⟨-, -, -, _, _, -⟩ := F.par
  --> left✝¹ : B1 ≤ 0;  left✝ : 0 < B0 + B1 * (↑XM / 4096)
  nlinarith

lemma cell_lt (h : c < 21) : c < NBOX := h.trans_le F.box.1

theorem exists_gradient : ∃ G : Pt → Pt, (∀ u k, B0 + B1 * u 1 ≠ 0 → ContinuousAt (G · k) u) ∧ (∀ u v, Same u v → G u = G v) ∧
    ∀ u v, B0 + B1 * u 1 ≠ 0 → dot v (jet 0 [·] u) = dot (G u) (dY u v) := by
  have this (k) : ∃ Q : Pt → ℝ, Continuous Q ∧ (∀ u v, Same u v → 2 ≤ k → Q u = Q v) ∧ (dc k = 0 → Q = jet 0 [k]) ∧
      ∀ p u, dc k = p + 2 → jet 0 [k] u = u p * Q u ∧ (u p = 0 → Q u = jet 0 [p, k] u) := by
    rcases lt_or_ge (dc k) 2 with c | c
    --> c : dc k < 2
    · exact ⟨_, jet_cont1, fun u v h _ => jet_same h [k] (by grind), fun _ => rfl, by omega⟩
    --> c : 2 ≤ dc k
    obtain ⟨p, e⟩ := Nat.exists_eq_add_of_le' c
    --> p : ℕ;  e : dc k = p + 2
    have := dc_child e
    --> this : p < 2 ∧ 4 ≤ k ∧ k < 13 ∧ 4 ≤ fam k ∧ fam p = p
    obtain ⟨Q, a, b⟩ := exists_quotient [k] e (by grind)
    --> Q : Pt → ℝ;  a : Continuous Q
    --> b : ∀ (u : Pt), jet 0 [k] u = u p * Q u ∧ (u p = 0 → Q u = jet 0 [p, k] u)
    refine ⟨Q, a, fun u v h _ => ?_, by omega, fun n u _ => by rw [show n = p by omega]; /-> n : ℕ;  u : Pt;  x✝ : dc k = n + 2  ⊢ jet 0 [k] u = u p * Q u ∧ (u p = 0 → Q u = jet 0 [p, k] u) -/ exact b u⟩
    --> u v : Pt;  h : Same u v;  x✝ : 2 ≤ k  ⊢ Q u = Q v
    have s := h.slow (k := p) (by omega)
    --> s : u p = v p
    by_cases z : u p = 0
    --> z : u p = 0
    · rw [(b u).2 z, (b v).2 (s ▸ z), jet_same h _ (by grind)]
    --> z : ¬u p = 0
    · exact mul_left_cancel₀ z (by rw [← (b u).1, s, ← (b v).1, jet_same h _ (by grind)])
  choose Q q1 q2 q3 q4 using this
  --> Q : ℕ → Pt → ℝ;  q1 : ∀ (k : ℕ), Continuous (Q k)
  --> q2 : ∀ (k : ℕ) (u v : Pt), Same u v → 2 ≤ k → Q k u = Q k v
  --> q3 : ∀ (k : ℕ), dc k = 0 → Q k = jet 0 [k]
  --> q4 : ∀ (k p : ℕ) (u : Pt), dc k = p + 2 → jet 0 [k] u = u p * Q k u ∧ (u p = 0 → Q k u = jet 0 [p, k] u)
  let R (p : ℕ) (u : Pt) := jet 0 [p] u - ∑ k ∈ range 14 with dc k = p + 2, u k * Q k u
  refine ⟨fun u k => if k = 1 then R 1 u - B1 * u 0 * jet 0 [0] u / (B0 + B1 * u 1) else
    if k = 0 then R 0 u / (B0 + B1 * u 1) else if dc k = 2 then Q k u / (B0 + B1 * u 1) else Q k u,
    fun u k h => ?_, fun u v h => ?_, fun u v h => ?_⟩
  --> u : Pt;  k : ℕ;  h : B0 + B1 * u 1 ≠ 0
  --> ⊢ ContinuousAt (fun x => (fun u k => if k = 1 then R 1 u - B1 * u 0 * jet 0 [0] u / (B0 + B1 * u 1) else if k = 0 then R 0 u / (B0 + B1 * u 1) else if dc k = 2 then Q k u / (B0 + B1 * u 1) else Q k u) x k) u
  · have r (p) : Continuous (R p) := by unfold R; /-> ⊢ Continuous fun u => jet 0 [p] u - ∑ k ∈ range 14 with dc k = p + 2, u k * Q k u -/ fun_prop
    dsimp only; split_ifs
    --> h✝ : k = 1  ⊢ ContinuousAt (fun x => R 1 x - B1 * x 0 * jet 0 [0] x / (B0 + B1 * x 1)) u
    all_goals fun_prop (disch := exact h)
  --> u v : Pt;  h : Same u v
  --> ⊢ (fun u k => if k = 1 then R 1 u - B1 * u 0 * jet 0 [0] u / (B0 + B1 * u 1) else if k = 0 then R 0 u / (B0 + B1 * u 1) else if dc k = 2 then Q k u / (B0 + B1 * u 1) else Q k u) u = (fun u k => if k = 1 then R 1 u - B1 * u 0 * jet 0 [0] u / (B0 + B1 * u 1) else if k = 0 then R 0 u / (B0 + B1 * u 1) else if dc k = 2 then Q k u / (B0 + B1 * u 1) else Q k u) v
  · have r (p) (hp : p < 2) : R p u = R p v := by
      rw [eq_comm, sub_eq_sub_iff_sub_eq_sub, jet_parent h hp, ← sum_filter, ← sum_sub_distrib]
      --> ⊢ ∑ a ∈ range 14 with dc a = p + 2, (v a - u a) * jet 0 [p, a] u = ∑ x ∈ range 14 with dc x = p + 2, (v x * Q x v - u x * Q x u)
      refine sum_congr rfl fun k hk => ?_
      --> k : ℕ;  hk : k ∈ {k ∈ range 14 | dc k = p + 2}
      --> ⊢ (v k - u k) * jet 0 [p, k] u = v k * Q k v - u k * Q k u
      rw [mem_filter, mem_range] at hk
      --> hk : k < 14 ∧ dc k = p + 2
      rw [← q2 k u v h (by have := dc_child hk.2; omega), ← sub_mul]
      --> ⊢ (v k - u k) * jet 0 [p, k] u = (v k - u k) * Q k u
      rcases h k hk.1 with e | ⟨n, hn, e⟩
      --> e : u k = v k
      · simp [e]
      --> n : ℕ;  hn : dc k = n + 2;  e : u n = 0
      · rw [(q4 k n u hn).2 e, show n = p by omega]
    ext k
    --> k : ℕ
    --> ⊢ (fun u k => if k = 1 then R 1 u - B1 * u 0 * jet 0 [0] u / (B0 + B1 * u 1) else if k = 0 then R 0 u / (B0 + B1 * u 1) else if dc k = 2 then Q k u / (B0 + B1 * u 1) else Q k u) u k = (fun u k => if k = 1 then R 1 u - B1 * u 0 * jet 0 [0] u / (B0 + B1 * u 1) else if k = 0 then R 0 u / (B0 + B1 * u 1) else if dc k = 2 then Q k u / (B0 + B1 * u 1) else Q k u) v k
    simp only [r 0 two_pos, r 1 one_lt_two, ← h.slow (k := 0) (by simp), ← h.slow (k := 1) (by simp), mul_assoc]
    --> ⊢ (if k = 1 then R 1 v - B1 * (u 0 * jet 0 [0] u) / (B0 + B1 * u 1) else if k = 0 then R 0 v / (B0 + B1 * u 1) else …) = if k = 1 then R 1 v - B1 * (u 0 * jet 0 [0] v) / (B0 + B1 * u 1) else if k = 0 then R 0 v / (B0 + B1 * u 1) else if dc k = 2 then Q k v / (B0 + B1 * u 1) else Q k v
    split_ifs
    --> h✝ : k = 1
    --> ⊢ R 1 v - B1 * (u 0 * jet 0 [0] u) / (B0 + B1 * u 1) = R 1 v - B1 * (u 0 * jet 0 [0] v) / (B0 + B1 * u 1)
    · have j (u) : u 0 * jet 0 [0] u = u 0 * R 0 u + ∑ k ∈ range 14 with dc k = 0 + 2, u 0 * (u k * Q k u) := by
        rw [← mul_sum, ← mul_add, sub_add_cancel]
      rw [j u, h.slow (k := 0) (by simp), j v, r 0 two_pos, sum_congr rfl fun k hk => ?_]
      --> h✝ : k✝ = 1;  hk : k ∈ {k ∈ range 14 | dc k = 0 + 2}  ⊢ v 0 * (u k * Q k u) = v 0 * (v k * Q k v)
      rw [mem_filter, mem_range] at hk
      --> hk : k < 14 ∧ dc k = 0 + 2
      rw [q2 k u v h (by have := dc_child hk.2; omega), ← h.slow (k := 0) (by simp)]
      --> ⊢ u 0 * (u k * Q k v) = u 0 * (v k * Q k v)
      have := h k hk.1
      --> this : u k = v k ∨ ∃ p, dc k = p + 2 ∧ u p = 0
      clear * - this hk; grind
    --> h✝¹ : ¬k = 1;  h✝ : k = 0  ⊢ R 0 v / (B0 + B1 * u 1) = R 0 v / (B0 + B1 * u 1)
    · rfl
    --> h✝² : ¬k = 1;  h✝¹ : ¬k = 0;  h✝ : dc k = 2  ⊢ Q k u / (B0 + B1 * u 1) = Q k v / (B0 + B1 * u 1)
    all_goals rw [q2 k u v h (by omega)]
  --> u v : Pt;  h : B0 + B1 * u 1 ≠ 0
  --> ⊢ (dot v fun x => jet 0 [x] u) = dot ((fun u k => if k = 1 then R 1 u - B1 * u 0 * jet 0 [0] u / (B0 + B1 * u 1) else if k = 0 then R 0 u / (B0 + B1 * u 1) else if dc k = 2 then Q k u / (B0 + B1 * u 1) else Q k u) u) (dY u v)
  · have j (k) (hk : 2 ≤ k) : jet 0 [k] u = if dc k = 0 then Q k u else u (dc k - 2) * Q k u := by
      split_ifs with c
      --> c : dc k = 0  ⊢ jet 0 [k] u = Q k u
      · rw [q3 k c]
      --> c : ¬dc k = 0  ⊢ jet 0 [k] u = u (dc k - 2) * Q k u
      · exact (q4 k _ u (by clear * - c hk; grind [dc])).1
    simp only [dot, R, sum_filter, sum_range_succ]
    simp [j, dY, D, dD, denu, dc]
    generalize B0 + B1 * u 1 = B at h
    --> B : ℝ;  h : B ≠ 0  ⊢ (long)
    field_simp; ring

def gradY : Pt → Pt := exists_gradient.choose
lemma Dom.gradY_cont (h : Dom u) (w : Pt) : ContinuousAt (fun u => dot (gradY u) w) u :=
  tendsto_finset_sum _ fun k _ => (exists_gradient.choose_spec.1 u k h.pos.ne').mul continuousAt_const
lemma Same.gradY_eq (h : Same u v) : gradY u = gradY v := exists_gradient.choose_spec.2.1 u v h
lemma Dom.gradY_eq (h : Dom u) (v : Pt) : dot v (jet 0 [·] u) = dot (gradY u) (dY u v) :=
  exists_gradient.choose_spec.2.2 u v h.pos.ne'

end Numerics
end

end

section -- Six.Limit


/-! The rescaled values converge to a convex symmetric profile `Φ`, and `value = 2 Φ 0`. -/

noncomputable section
namespace Six
open Filter Topology

abbrev E := Fin 6 → ℝ
abbrev Ctrl := Fin 6 → Bool

def vec (s : Ctrl) : E := fun i => if s i then 1 else 0

lemma vec_cases (s : Ctrl) (i : Fin 6) : vec s i = 0 ∨ vec s i = 1 := by
  unfold vec; /-> ⊢ (if s i = true then 1 else 0) = 0 ∨ (if s i = true then 1 else 0) = 1 -/ split_ifs <;> simp

/-- The game with steps of half the size, up to a common shift of the scores. -/
def W : ℕ → E → ℝ
  | 0, x => ⨆ i, x i
  | n + 1, x => ⨆ s : Ctrl, (W n (x + vec s) + W n (x - vec s)) / 2

lemma le_W (n : ℕ) (x : E) (s : Ctrl) : W n (x + vec s) + W n (x - vec s) ≤ 2 * W (n + 1) x := by
  have := le_ciSup (Finite.bddAbove_range fun s : Ctrl => (W n (x + vec s) + W n (x - vec s)) / 2) s
  --> this : (W n (x + vec s) + W n (x - vec s)) / 2 ≤ ⨆ s, (W n (x + vec s) + W n (x - vec s)) / 2
  rw [W]; /-> ⊢ W n (x + vec s) + W n (x - vec s) ≤ 2 * ⨆ s, (W n (x + vec s) + W n (x - vec s)) / 2 -/ linarith

lemma W_eq (n : ℕ) (x : E) : ∃ s, 2 * W (n + 1) x = W n (x + vec s) + W n (x - vec s) := by
  obtain ⟨s, hs⟩ := exists_eq_ciSup_of_finite
    (f := fun s : Ctrl => (W n (x + vec s) + W n (x - vec s)) / 2)
  --> s : Ctrl;  hs : (W n (x + vec s) + W n (x - vec s)) / 2 = ⨆ i, (W n (x + vec i) + W n (x - vec i)) / 2
  exact ⟨s, by rw [W]; /-> ⊢ 2 * ⨆ s, (W n (x + vec s) + W n (x - vec s)) / 2 = W n (x + vec s) + W n (x - vec s) -/ linarith⟩

lemma W_zero (x : E) : ∃ i, x i = W 0 x := exists_eq_ciSup_of_finite

lemma W_ge (n : ℕ) (x : E) (i : Fin 6) : x i ≤ W n x := by
  induction n generalizing x with
  --> ⊢ x i ≤ W 0 x
  | zero => exact le_ciSup (Finite.bddAbove_range x) i
  | succ n ih =>
    --> ih : ∀ (x : E), x i ≤ W n x  ⊢ x i ≤ W (n + 1) x
    obtain ⟨s, hs⟩ := W_eq n x
    --> s : Ctrl;  hs : 2 * W (n + 1) x = W n (x + vec s) + W n (x - vec s)
    have := add_le_add (ih (x + vec s)) (ih (x - vec s))
    --> this : (x + vec s) i + (x - vec s) i ≤ W n (x + vec s) + W n (x - vec s)
    simp only [Pi.add_apply, Pi.sub_apply] at this
    --> this : x i + vec s i + (x i - vec s i) ≤ W n (x + vec s) + W n (x - vec s)
    linarith

lemma W_perm (π : Equiv.Perm (Fin 6)) (n : ℕ) (x y : E) (c : ℝ) (h : ∀ i, x (π i) ≤ y i + c) :
    W n x ≤ W n y + c := by
  induction n generalizing x y with
  | zero =>
    --> ⊢ W 0 x ≤ W 0 y + c
    obtain ⟨i, hi⟩ := W_zero x
    --> i : Fin 6;  hi : x i = W 0 x
    obtain ⟨j, rfl⟩ := π.surjective i
    --> j : Fin 6;  hi : x (π j) = W 0 x
    linarith [h j, W_ge 0 y j]
  | succ n ih =>
    --> ih : ∀ (x y : E), (∀ (i : Fin 6), x (π i) ≤ y i + c) → W n x ≤ W n y + c
    --> ⊢ W (n + 1) x ≤ W (n + 1) y + c
    obtain ⟨s, hs⟩ := W_eq n x
    --> s : Ctrl;  hs : 2 * W (n + 1) x = W n (x + vec s) + W n (x - vec s)
    have e : ∀ i, vec (s ∘ π) i = vec s (π i) := fun _ => rfl
    have h1 := ih (x + vec s) (y + vec (s ∘ π)) fun i => by simp only [Pi.add_apply, e]; /-> i : Fin 6  ⊢ x (π i) + vec s (π i) ≤ y i + vec s (π i) + c -/ linarith [h i]
    --> h1 : W n (x + vec s) ≤ W n (y + vec (s ∘ ⇑π)) + c
    have h2 := ih (x - vec s) (y - vec (s ∘ π)) fun i => by simp only [Pi.sub_apply, e]; /-> i : Fin 6  ⊢ x (π i) - vec s (π i) ≤ y i - vec s (π i) + c -/ linarith [h i]
    --> h2 : W n (x - vec s) ≤ W n (y - vec (s ∘ ⇑π)) + c
    linarith [le_W n y (s ∘ π)]

lemma W_mono (n : ℕ) (x y : E) (c : ℝ) (h : ∀ i, x i ≤ y i + c) : W n x ≤ W n y + c :=
  W_perm 1 n x y c h

lemma W_shift (n : ℕ) (x y : E) (c : ℝ) (h : ∀ i, x i = y i + c) : W n x = W n y + c := by
  linarith [W_mono n x y c fun i => (h i).le, W_mono n y x (-c) fun i => by linarith [h i]]

lemma W_conv (n : ℕ) (x y : E) {a b : ℝ} (ha : 0 ≤ a) (hb : 0 ≤ b) (hab : a + b = 1) :
    W n (a • x + b • y) ≤ a * W n x + b * W n y := by
  induction n generalizing x y with
  | zero =>
    --> ⊢ W 0 (a • x + b • y) ≤ a * W 0 x + b * W 0 y
    obtain ⟨i, hi⟩ := W_zero (a • x + b • y)
    --> i : Fin 6;  hi : (a • x + b • y) i = W 0 (a • x + b • y)
    rw [← hi]
    --> ⊢ (a • x + b • y) i ≤ a * W 0 x + b * W 0 y
    exact add_le_add (mul_le_mul_of_nonneg_left (W_ge 0 x i) ha)
      (mul_le_mul_of_nonneg_left (W_ge 0 y i) hb)
  | succ n ih =>
    --> ih : ∀ (x y : E), W n (a • x + b • y) ≤ a * W n x + b * W n y
    --> ⊢ W (n + 1) (a • x + b • y) ≤ a * W (n + 1) x + b * W (n + 1) y
    obtain ⟨s, hs⟩ := W_eq n (a • x + b • y)
    --> s : Ctrl
    --> hs : 2 * W (n + 1) (a • x + b • y) = W n (a • x + b • y + vec s) + W n (a • x + b • y - vec s)
    have h1 := ih (x + vec s) (y + vec s)
    --> h1 : W n (a • (x + vec s) + b • (y + vec s)) ≤ a * W n (x + vec s) + b * W n (y + vec s)
    have h2 := ih (x - vec s) (y - vec s)
    --> h2 : W n (a • (x - vec s) + b • (y - vec s)) ≤ a * W n (x - vec s) + b * W n (y - vec s)
    obtain rfl : b = 1 - a := by linarith
    --> ⊢ W (n + 1) (a • x + (1 - a) • y) ≤ a * W (n + 1) x + (1 - a) * W (n + 1) y
    rw [show a • (x + vec s) + (1 - a) • (y + vec s) = a • x + (1 - a) • y + vec s by module] at h1
    --> h1 : W n (a • x + (1 - a) • y + vec s) ≤ a * W n (x + vec s) + (1 - a) * W n (y + vec s)
    rw [show a • (x - vec s) + (1 - a) • (y - vec s) = a • x + (1 - a) • y - vec s by module] at h2
    --> h2 : W n (a • x + (1 - a) • y - vec s) ≤ a * W n (x - vec s) + (1 - a) * W n (y - vec s)
    linarith [mul_le_mul_of_nonneg_left (le_W n x s) ha, mul_le_mul_of_nonneg_left (le_W n y s) hb]

lemma W_monotone (x : E) : Monotone fun n => W n x := by
  refine monotone_nat_of_le_succ fun n => ?_
  --> n : ℕ  ⊢ W n x ≤ W (n + 1) x
  have := le_W n x fun _ => false
  --> this : W n (x + vec fun x => false) + W n (x - vec fun x => false) ≤ 2 * W (n + 1) x
  rw [show vec (fun _ => false) = 0 from rfl, add_zero, sub_zero] at this
  --> this : W n x + W n x ≤ 2 * W (n + 1) x
  linarith

lemma best_eq (n : ℕ) (x : E) : Problem.best n x = 2 * W n fun i => x i / 2 := by
  induction n generalizing x with
  | zero =>
    --> ⊢ Problem.best 0 x = 2 * W 0 fun i => x i / 2
    rw [W, Problem.best, Real.mul_iSup_of_nonneg zero_le_two]
    --> ⊢ ⨆ i, x i = ⨆ i, 2 * (x i / 2)
    exact iSup_congr fun i => by ring
  | succ n ih =>
    --> ih : ∀ (x : E), Problem.best n x = 2 * W n fun i => x i / 2
    --> ⊢ Problem.best (n + 1) x = 2 * W (n + 1) fun i => x i / 2
    rw [W, Problem.best, Real.mul_iSup_of_nonneg zero_le_two]
    --> ⊢ ⨆ s, ((Problem.best n fun i => x i + Problem.sign (s i)) + Problem.best n fun i => x i - Problem.sign (s i)) / 2 = ⨆ i, 2 * ((W n ((fun i => x i / 2) + vec i) + W n ((fun i => x i / 2) - vec i)) / 2)
    refine iSup_congr fun s => ?_
    --> s : Fin 6 → Bool
    --> ⊢ … = 2 * ((W n ((fun i => x i / 2) + vec s) + W n ((fun i => x i / 2) - vec s)) / 2)
    have e : ∀ i, Problem.sign (s i) = 2 * vec s i - 1 := fun i => by
      --> i : Fin 6  ⊢ Problem.sign (s i) = 2 * vec s i - 1
      unfold Problem.sign vec; /-> ⊢ (if s i = true then 1 else -1) = (2 * if s i = true then 1 else 0) - 1 -/ split_ifs <;> norm_num
    rw [ih, ih, W_shift n ((fun i => x i / 2) + vec s) (fun i => (x i + Problem.sign (s i)) / 2) (1 / 2),
      W_shift n ((fun i => x i / 2) - vec s) (fun i => (x i - Problem.sign (s i)) / 2) (-1 / 2)]
    --> ⊢ ((2 * W n fun i => (x i + Problem.sign (s i)) / 2) + 2 * W n fun i => (x i - Problem.sign (s i)) / 2) / 2 = 2 * (((W n fun i => (x i + Problem.sign (s i)) / 2) + 1 / 2 + ((W n fun i => (x i - Problem.sign (s i)) / 2) + -1 / 2)) / 2)
    · ring
    --> ⊢ ∀ (i : Fin 6), ((fun i => x i / 2) - vec s) i = (x i - Problem.sign (s i)) / 2 + -1 / 2
    all_goals intro i; simp only [e, Pi.add_apply, Pi.sub_apply]; ring

lemma sum_sq_step (x y : E) (h : ℝ) (s : Ctrl) :
    ∑ i, ((y + h • vec s) i - x i) ^ 2 + ∑ i, ((y - h • vec s) i - x i) ^ 2 ≤
      2 * ∑ i, (y i - x i) ^ 2 + 12 * h ^ 2 := by
  rw [show 12 * h ^ 2 = ∑ _i : Fin 6, 2 * h ^ 2 by simp; ring, Finset.mul_sum,
    ← Finset.sum_add_distrib, ← Finset.sum_add_distrib]
  --> ⊢ ∑ x_1, (((y + h • vec s) x_1 - x x_1) ^ 2 + ((y - h • vec s) x_1 - x x_1) ^ 2) ≤ ∑ x_1, (2 * (y x_1 - x x_1) ^ 2 + 2 * h ^ 2)
  refine Finset.sum_le_sum fun i _ => ?_
  --> i : Fin 6;  x✝ : i ∈ Finset.univ
  --> ⊢ ((y + h • vec s) i - x i) ^ 2 + ((y - h • vec s) i - x i) ^ 2 ≤ 2 * (y i - x i) ^ 2 + 2 * h ^ 2
  simp only [Pi.add_apply, Pi.sub_apply, Pi.smul_apply, smul_eq_mul]
  --> ⊢ (y i + h * vec s i - x i) ^ 2 + (y i - h * vec s i - x i) ^ 2 ≤ 2 * (y i - x i) ^ 2 + 2 * h ^ 2
  rcases vec_cases s i with e | e <;> rw [e] <;> linarith [sq_nonneg h]

lemma W_time (n : ℕ) (x : E) {a : ℝ} (ha : 0 < a) : W n x ≤ W 0 x + a + 6 * n / a := by
  suffices ∀ y, (W n y - W 0 x - a) * a ≤ ∑ i, (y i - x i) ^ 2 + 6 * n by
    --> this : ∀ (y : E), (W n y - W 0 x - a) * a ≤ ∑ i, (y i - x i) ^ 2 + 6 * ↑n
    have := (le_div_iff₀ ha).2 (this x)
    --> this : W n x - W 0 x - a ≤ (∑ i, (x i - x i) ^ 2 + 6 * ↑n) / a
    simp at this
    --> this : W n x ≤ 6 * ↑n / a + a + W 0 x
    linarith
  induction n with
  | zero =>
    --> ⊢ ∀ (y : E), (W 0 y - W 0 x - a) * a ≤ ∑ i, (y i - x i) ^ 2 + 6 * ↑0
    intro y
    --> y : E
    obtain ⟨i, hi⟩ := W_zero y
    --> i : Fin 6;  hi : y i = W 0 y
    have := Finset.single_le_sum (fun j _ => sq_nonneg (y j - x j)) (Finset.mem_univ i)
    --> this : (y i - x i) ^ 2 ≤ ∑ x_1, (y x_1 - x x_1) ^ 2
    rw [← hi, Nat.cast_zero]
    --> ⊢ (y i - W 0 x - a) * a ≤ ∑ i, (y i - x i) ^ 2 + 6 * 0
    nlinarith [W_ge 0 x i, sq_nonneg (y i - x i - a / 2)]
  | succ n ih =>
    --> ih : ∀ (y : E), (W n y - W 0 x - a) * a ≤ ∑ i, (y i - x i) ^ 2 + 6 * ↑n
    --> ⊢ ∀ (y : E), (W (n + 1) y - W 0 x - a) * a ≤ ∑ i, (y i - x i) ^ 2 + 6 * ↑(n + 1)
    intro y
    --> y : E
    obtain ⟨s, hs⟩ := W_eq n y
    --> s : Ctrl;  hs : 2 * W (n + 1) y = W n (y + vec s) + W n (y - vec s)
    have := sum_sq_step x y 1 s
    --> this : ∑ i, ((y + 1 • vec s) i - x i) ^ 2 + ∑ i, ((y - 1 • vec s) i - x i) ^ 2 ≤ 2 * ∑ i, (y i - x i) ^ 2 + 12 * 1 ^ 2
    rw [one_smul] at this
    --> this : ∑ i, ((y + vec s) i - x i) ^ 2 + ∑ i, ((y - vec s) i - x i) ^ 2 ≤ 2 * ∑ i, (y i - x i) ^ 2 + 12 * 1 ^ 2
    push_cast
    --> ⊢ (W (n + 1) y - W 0 x - a) * a ≤ ∑ i, (y i - x i) ^ 2 + 6 * (↑n + 1)
    linarith [ih (y + vec s), ih (y - vec s), congrArg (· * a) hs]

/-- A step of size `k` can be simulated by a walk of about `k²` steps of size 1. -/
lemma W_embed {a b : ℝ} {k : ℕ} (hk : 0 < k) (hb : 0 ≤ b)
    (h0 : ∀ (n : ℕ) x, W n x ≤ W 0 x + a + b * k ^ 3 * n ^ 2) (j n : ℕ) (x : E) :
    k * W n x ≤ W j ((k : ℝ) • x) + k * (2 + a) + b * ((n * k ^ 2 - j) ^ 2 + 4 * k ^ 2 * j) := by
  let A (j : ℕ) := ∀ (n : ℕ) (x : E),
    k * W n x ≤ W j ((k : ℝ) • x) + k * (2 + a) + b * ((n * k ^ 2 - j) ^ 2 + 4 * k ^ 2 * j)
  let B (j : ℕ) (i : ℤ) := ∀ (n : ℕ) (x : E) s,
    ((k + i) * W n (x + vec s) + (k - i) * W n (x - vec s)) / 2 ≤
      W j ((k : ℝ) • x + (i : ℝ) • vec s) + k * (2 + a) +
        b * ((n * k ^ 2 + k ^ 2 - i ^ 2 - j) ^ 2 + 4 * k ^ 2 * j)
  have ha : 0 ≤ a := by simpa using h0 0 0
  have BA : ∀ j, (∀ i : ℤ, -k < i → i < k → B j i) → A j := by
    rintro j h (_ | n) x
    --> h : ∀ (i : ℤ), -↑k < i → i < ↑k → B j i
    --> ⊢ ↑k * W 0 x ≤ W j (↑k • x) + ↑k * (2 + a) + b * ((↑0 * ↑k ^ 2 - ↑j) ^ 2 + 4 * ↑k ^ 2 * ↑j)
    · obtain ⟨i, hi⟩ := W_zero x
      --> i : Fin 6;  hi : x i = W 0 x
      rw [← hi, add_assoc]
      --> ⊢ ↑k * x i ≤ W j (↑k • x) + (↑k * (2 + a) + b * ((↑0 * ↑k ^ 2 - ↑j) ^ 2 + 4 * ↑k ^ 2 * ↑j))
      exact le_add_of_le_of_nonneg (W_ge j ((k : ℝ) • x) i) (by positivity)
    --> h : ∀ (i : ℤ), -↑k < i → i < ↑k → B j i
    --> ⊢ ↑k * W (n + 1) x ≤ W j (↑k • x) + ↑k * (2 + a) + b * ((↑(n + 1) * ↑k ^ 2 - ↑j) ^ 2 + 4 * ↑k ^ 2 * ↑j)
    · obtain ⟨s, hs⟩ := W_eq n x
      --> s : Ctrl;  hs : 2 * W (n + 1) x = W n (x + vec s) + W n (x - vec s)
      have := h 0 (by omega) (by omega) n x s
      --> this : ((↑k + ↑0) * W n (x + vec s) + (↑k - ↑0) * W n (x - vec s)) / 2 ≤ W j (↑k • x + ↑0 • vec s) + ↑k * (2 + a) + b * ((↑n * ↑k ^ 2 + ↑k ^ 2 - ↑0 ^ 2 - ↑j) ^ 2 + 4 * ↑k ^ 2 * ↑j)
      simp only [Int.cast_zero, zero_smul, add_zero] at this
      --> this : (↑k * W n (x + vec s) + (↑k - 0) * W n (x - vec s)) / 2 ≤ W j (↑k • x) + ↑k * (2 + a) + b * ((↑n * ↑k ^ 2 + ↑k ^ 2 - 0 ^ 2 - ↑j) ^ 2 + 4 * ↑k ^ 2 * ↑j)
      push_cast
      --> ⊢ ↑k * W (n + 1) x ≤ W j (↑k • x) + ↑k * (2 + a) + b * (((↑n + 1) * ↑k ^ 2 - ↑j) ^ 2 + 4 * ↑k ^ 2 * ↑j)
      linarith [congrArg (· * (k : ℝ)) hs]
  refine BA j ?_ n x
  --> ⊢ ∀ (i : ℤ), -↑k < i → i < ↑k → B j i
  clear n x
  induction j with
  | zero =>
    --> ⊢ ∀ (i : ℤ), -↑k < i → i < ↑k → B 0 i
    intro i h1 h2 n x s
    --> i : ℤ;  h1 : -↑k < i;  h2 : i < ↑k;  s : Ctrl
    --> ⊢ ((↑k + ↑i) * W n (x + vec s) + (↑k - ↑i) * W n (x - vec s)) / 2 ≤ W 0 (↑k • x + ↑i • vec s) + ↑k * (2 + a) + b * ((↑n * ↑k ^ 2 + ↑k ^ 2 - ↑i ^ 2 - ↑0) ^ 2 + 4 * ↑k ^ 2 * ↑0)
    have h1 : (0 : ℝ) ≤ k + i := by exact_mod_cast (by omega : (0 : ℤ) ≤ k + i)
    have h2 : (0 : ℝ) ≤ k - i := by exact_mod_cast (by omega : (0 : ℤ) ≤ k - i)
    have e1 := W_mono n (x + vec s) x 1 fun l => by rcases vec_cases s l with e | e <;> simp [e]
    --> e1 : W n (x + vec s) ≤ W n x + 1
    have e2 := W_mono n (x - vec s) x 1 fun l => by
      --> l : Fin 6  ⊢ (x - vec s) l ≤ x l + 1
      rcases vec_cases s l with e | e <;> simp only [Pi.sub_apply, e] <;> linarith
    --> e2 : W n (x - vec s) ≤ W n x + 1
    obtain ⟨l, hl⟩ := W_zero x
    --> l : Fin 6;  hl : x l = W 0 x
    have e3 := W_ge 0 ((k : ℝ) • x + (i : ℝ) • vec s) l
    --> e3 : (↑k • x + ↑i • vec s) l ≤ W 0 (↑k • x + ↑i • vec s)
    simp only [Pi.add_apply, Pi.smul_apply, smul_eq_mul, hl] at e3
    --> e3 : ↑k * W 0 x + ↑i * vec s l ≤ W 0 (↑k • x + ↑i • vec s)
    have e4 : -(k : ℝ) ≤ i * vec s l := by rcases vec_cases s l with e | e <;> rw [e] <;> linarith
    have e5 : 0 ≤ b * ((k + i) * (k - i) * (2 * n * k ^ 2 + (k + i) * (k - i))) := by positivity
    push_cast
    --> ⊢ … ≤ … + b * ((↑n * ↑k ^ 2 + ↑k ^ 2 - ↑i ^ 2 - 0) ^ 2 + 4 * ↑k ^ 2 * 0)
    linarith [mul_le_mul_of_nonneg_left e1 h1, mul_le_mul_of_nonneg_left e2 h2,
      mul_le_mul_of_nonneg_left (h0 n x) k.cast_nonneg]
  | succ j ih =>
    --> ih : ∀ (i : ℤ), -↑k < i → i < ↑k → B j i  ⊢ ∀ (i : ℤ), -↑k < i → i < ↑k → B (j + 1) i
    have full : ∀ i : ℤ, -k ≤ i → i ≤ k → B j i := by
      intro i h1 h2 n x s
      --> i : ℤ;  h1 : -↑k ≤ i;  h2 : i ≤ ↑k;  s : Ctrl
      --> ⊢ ((↑k + ↑i) * W n (x + vec s) + (↑k - ↑i) * W n (x - vec s)) / 2 ≤ W j (↑k • x + ↑i • vec s) + ↑k * (2 + a) + b * ((↑n * ↑k ^ 2 + ↑k ^ 2 - ↑i ^ 2 - ↑j) ^ 2 + 4 * ↑k ^ 2 * ↑j)
      rcases h1.eq_or_lt with rfl | h1
      --> h1 : -↑k ≤ -↑k;  h2 : -↑k ≤ ↑k
      --> ⊢ ((↑k + ↑(-↑k)) * W n (x + vec s) + (↑k - ↑(-↑k)) * W n (x - vec s)) / 2 ≤ W j (↑k • x + ↑(-↑k) • vec s) + ↑k * (2 + a) + b * ((↑n * ↑k ^ 2 + ↑k ^ 2 - ↑(-↑k) ^ 2 - ↑j) ^ 2 + 4 * ↑k ^ 2 * ↑j)
      · have := BA j ih n (x - vec s)
        --> this : ↑k * W n (x - vec s) ≤ W j (↑k • (x - vec s)) + ↑k * (2 + a) + b * ((↑n * ↑k ^ 2 - ↑j) ^ 2 + 4 * ↑k ^ 2 * ↑j)
        push_cast
        --> ⊢ ((↑k + -↑k) * W n (x + vec s) + (↑k - -↑k) * W n (x - vec s)) / 2 ≤ W j (↑k • x + -↑k • vec s) + ↑k * (2 + a) + b * ((↑n * ↑k ^ 2 + ↑k ^ 2 - (-↑k) ^ 2 - ↑j) ^ 2 + 4 * ↑k ^ 2 * ↑j)
        rw [neg_smul, ← sub_eq_add_neg ((k : ℝ) • x), ← smul_sub]
        --> ⊢ … ≤ W j (↑k • (x - vec s)) + ↑k * (2 + a) + …
        linarith
      --> h1 : -↑k < i
      rcases h2.eq_or_lt with rfl | h2
      --> h1✝ : -↑k ≤ ↑k;  h2 : ↑k ≤ ↑k;  h1 : -↑k < ↑k
      --> ⊢ ((↑k + ↑↑k) * W n (x + vec s) + (↑k - ↑↑k) * W n (x - vec s)) / 2 ≤ W j (↑k • x + ↑↑k • vec s) + ↑k * (2 + a) + b * ((↑n * ↑k ^ 2 + ↑k ^ 2 - ↑↑k ^ 2 - ↑j) ^ 2 + 4 * ↑k ^ 2 * ↑j)
      · have := BA j ih n (x + vec s)
        --> this : ↑k * W n (x + vec s) ≤ W j (↑k • (x + vec s)) + ↑k * (2 + a) + b * ((↑n * ↑k ^ 2 - ↑j) ^ 2 + 4 * ↑k ^ 2 * ↑j)
        push_cast
        --> ⊢ ((↑k + ↑k) * W n (x + vec s) + (↑k - ↑k) * W n (x - vec s)) / 2 ≤ W j (↑k • x + ↑k • vec s) + ↑k * (2 + a) + b * ((↑n * ↑k ^ 2 + ↑k ^ 2 - ↑k ^ 2 - ↑j) ^ 2 + 4 * ↑k ^ 2 * ↑j)
        rw [← smul_add]
        --> ⊢ … ≤ W j (↑k • (x + vec s)) + ↑k * (2 + a) + …
        linarith
      --> h2 : i < ↑k
      exact ih i h1 h2 n x s
    intro i h1 h2 n x s
    --> i : ℤ;  h1 : -↑k < i;  h2 : i < ↑k;  s : Ctrl
    --> ⊢ ((↑k + ↑i) * W n (x + vec s) + (↑k - ↑i) * W n (x - vec s)) / 2 ≤ W (j + 1) (↑k • x + ↑i • vec s) + ↑k * (2 + a) + b * ((↑n * ↑k ^ 2 + ↑k ^ 2 - ↑i ^ 2 - ↑(j + 1)) ^ 2 + 4 * ↑k ^ 2 * ↑(j + 1))
    have e1 := full (i + 1) (by omega) (by omega) n x s
    --> e1 : ((↑k + ↑(i + 1)) * W n (x + vec s) + (↑k - ↑(i + 1)) * W n (x - vec s)) / 2 ≤ W j (↑k • x + ↑(i + 1) • vec s) + ↑k * (2 + a) + b * ((↑n * ↑k ^ 2 + ↑k ^ 2 - ↑(i + 1) ^ 2 - ↑j) ^ 2 + 4 * ↑k ^ 2 * ↑j)
    have e2 := full (i - 1) (by omega) (by omega) n x s
    --> e2 : ((↑k + ↑(i - 1)) * W n (x + vec s) + (↑k - ↑(i - 1)) * W n (x - vec s)) / 2 ≤ W j (↑k • x + ↑(i - 1) • vec s) + ↑k * (2 + a) + b * ((↑n * ↑k ^ 2 + ↑k ^ 2 - ↑(i - 1) ^ 2 - ↑j) ^ 2 + 4 * ↑k ^ 2 * ↑j)
    have h1 : (0 : ℝ) ≤ k + i := by exact_mod_cast (by omega : (0 : ℤ) ≤ k + i)
    have h2 : (0 : ℝ) ≤ k - i := by exact_mod_cast (by omega : (0 : ℤ) ≤ k - i)
    push_cast at e1 e2 ⊢
    --> e1 : ((↑k + (↑i + 1)) * W n (x + vec s) + (↑k - (↑i + 1)) * W n (x - vec s)) / 2 ≤ W j (↑k • x + (↑i + 1) • vec s) + ↑k * (2 + a) + b * ((↑n * ↑k ^ 2 + ↑k ^ 2 - (↑i + 1) ^ 2 - ↑j) ^ 2 + 4 * ↑k ^ 2 * ↑j)
    --> e2 : ((↑k + (↑i - 1)) * W n (x + vec s) + (↑k - (↑i - 1)) * W n (x - vec s)) / 2 ≤ W j (↑k • x + (↑i - 1) • vec s) + ↑k * (2 + a) + b * ((↑n * ↑k ^ 2 + ↑k ^ 2 - (↑i - 1) ^ 2 - ↑j) ^ 2 + 4 * ↑k ^ 2 * ↑j)
    --> ⊢ … ≤ … + b * ((↑n * ↑k ^ 2 + ↑k ^ 2 - ↑i ^ 2 - (↑j + 1)) ^ 2 + 4 * ↑k ^ 2 * (↑j + 1))
    rw [add_smul, one_smul, ← add_assoc ((k : ℝ) • x)] at e1
    --> e1 : … ≤ W j (↑k • x + ↑i • vec s + vec s) + ↑k * (2 + a) + …
    rw [sub_smul, one_smul, ← add_sub_assoc ((k : ℝ) • x)] at e2
    --> e2 : … ≤ W j (↑k • x + ↑i • vec s - vec s) + ↑k * (2 + a) + …
    linarith [le_W j ((k : ℝ) • x + (i : ℝ) • vec s) s, mul_nonneg hb (mul_nonneg h1 h2)]

def approx (n : ℕ) (z : E) : ℝ := W n (√n • z) / √n

lemma tendsto_sqrt_nat : Tendsto (fun n : ℕ => √(n : ℝ)) atTop atTop :=
  Real.tendsto_sqrt_atTop.comp tendsto_natCast_atTop_atTop

lemma sqrt_nat_pos : ∀ᶠ n : ℕ in atTop, 0 < √(n : ℝ) := tendsto_sqrt_nat.eventually_gt_atTop 0

lemma approx_ge (z : E) (i : Fin 6) : ∀ᶠ n in atTop, z i ≤ approx n z :=
  sqrt_nat_pos.mono fun n hn => (le_div_iff₀' hn).2 (W_ge n (√n • z) i)

lemma abs_le_norm (z : E) (i : Fin 6) : -‖z‖ ≤ z i ∧ z i ≤ ‖z‖ := abs_le.1 (norm_le_pi_norm z i)

lemma approx_le (z : E) : ∀ᶠ n in atTop, approx n z ≤ ‖z‖ + 7 := by
  filter_upwards [sqrt_nat_pos] with n hn
  --> n : ℕ;  hn : 0 < √↑n
  have := W_time n (√n • z) hn
  --> this : W n (√↑n • z) ≤ W 0 (√↑n • z) + √↑n + 6 * ↑n / √↑n
  obtain ⟨i, hi⟩ := W_zero (√n • z)
  --> i : Fin 6;  hi : (√↑n • z) i = W 0 (√↑n • z)
  rw [← hi, mul_div_assoc, Real.div_sqrt, Pi.smul_apply, smul_eq_mul] at this
  --> this : W n (√↑n • z) ≤ √↑n * z i + √↑n + 6 * √↑n
  rw [approx, div_le_iff₀ hn]
  --> ⊢ W n (√↑n • z) ≤ (‖z‖ + 7) * √↑n
  nlinarith [(abs_le_norm z i).2]

lemma approx_almost_mono (z : E) {ε : ℝ} (hε : 0 < ε) :
    ∀ᶠ n in atTop, ∀ᶠ j in atTop, approx n z - 4 * ε ≤ approx j z := by
  have t : Tendsto (fun n : ℕ => (2 + 36 / ε ^ 3 / √n) / √n) atTop (𝓝 0) :=
    ((tendsto_sqrt_nat.const_div_atTop _).const_add 2).div_atTop tendsto_sqrt_nat
  filter_upwards [sqrt_nat_pos, t.eventually_lt_const hε] with n hn ht
  --> n : ℕ;  hn : 0 < √↑n;  ht : (2 + 36 / ε ^ 3 / √↑n) / √↑n < ε
  --> ⊢ ∀ᶠ (j : ℕ) in atTop, approx n z - 4 * ε ≤ approx j z
  have hr := Real.sq_sqrt n.cast_nonneg
  --> hr : √↑n ^ 2 = ↑n
  set c := approx n z - 3 * ε with hc
  rw [approx] at hc
  --> hc : c = W n (√↑n • z) / √↑n - 3 * ε
  generalize √(n : ℝ) = r at *
  --> r : ℝ;  hn : 0 < r;  ht : (2 + 36 / ε ^ 3 / r) / r < ε;  hr : r ^ 2 = ↑n
  --> hc : c = W n (r • z) / r - 3 * ε
  have key : ∀ k : ℕ, 0 < k → k * r * c ≤ W (n * k ^ 2) ((k : ℝ) • r • z) := by
    intro k hk
    --> k : ℕ;  hk : 0 < k
    have := W_embed (a := 2 * ε * r) (b := 9 / (ε * r * k) ^ 3) hk (by positivity) (fun m x => by
      --> m : ℕ;  x : E  ⊢ W m x ≤ W 0 x + 2 * ε * r + 9 / (ε * r * ↑k) ^ 3 * ↑k ^ 3 * ↑m ^ 2
      refine (W_time m x (mul_pos hε hn)).trans ?_
      --> ⊢ W 0 x + ε * r + 6 * ↑m / (ε * r) ≤ W 0 x + 2 * ε * r + 9 / (ε * r * ↑k) ^ 3 * ↑k ^ 3 * ↑m ^ 2
      field_simp
      --> ⊢ ε ^ 2 * r ^ 2 * (ε * r * (W 0 x + ε * r) + 6 * ↑m) ≤ ε ^ 3 * r ^ 3 * (W 0 x + ε * r * 2) + ↑m ^ 2 * 9
      linarith [sq_nonneg (ε ^ 2 * r ^ 2 - 3 * m)]) (n * k ^ 2) n (r • z)
    --> this : ↑k * W n (r • z) ≤ W (n * k ^ 2) (↑k • r • z) + ↑k * (2 + 2 * ε * r) + 9 / (ε * r * ↑k) ^ 3 * ((↑n * ↑k ^ 2 - ↑(n * k ^ 2)) ^ 2 + 4 * ↑k ^ 2 * ↑(n * k ^ 2))
    have e1 : 9 / (ε * r * k) ^ 3 * (4 * k ^ 2 * (n * k ^ 2)) = k * (36 / ε ^ 3 / r) := by
      rw [← hr]; field_simp; /-> ⊢ 9 * 4 = 36 -/ ring
    have e2 : k * r * c = k * W n (r • z) - 3 * ε * r * k := by rw [hc]; /-> ⊢ ↑k * r * (W n (r • z) / r - 3 * ε) = ↑k * W n (r • z) - 3 * ε * r * ↑k -/ field_simp
    push_cast at this
    --> this : ↑k * W n (r • z) ≤ … + 9 / (ε * r * ↑k) ^ 3 * ((↑n * ↑k ^ 2 - ↑n * ↑k ^ 2) ^ 2 + 4 * ↑k ^ 2 * (↑n * ↑k ^ 2))
    linarith [mul_le_mul_of_nonneg_left ((div_lt_iff₀ hn).1 ht).le k.cast_nonneg]
  filter_upwards [tendsto_sqrt_nat.eventually_ge_atTop r,
    tendsto_sqrt_nat.eventually_ge_atTop (r * (‖z‖ + |c|) / ε)] with j hj hj2
  --> j : ℕ;  hj : r ≤ √↑j;  hj2 : r * (‖z‖ + |c|) / ε ≤ √↑j
  have hj0 := hn.trans_le hj
  --> hj0 : 0 < √↑j
  have k1 := (le_div_iff₀ hn).1 (Nat.floor_le (div_pos hj0 hn).le)
  --> k1 : ↑⌊√↑j / r⌋₊ * r ≤ √↑j
  have k2 := (div_lt_iff₀ hn).1 (Nat.lt_floor_add_one (√j / r))
  --> k2 : √↑j < (↑⌊√↑j / r⌋₊ + 1) * r
  have k3 := key _ (Nat.floor_pos.2 ((one_le_div hn).2 hj))
  --> k3 : ↑⌊√↑j / r⌋₊ * r * c ≤ W (n * ⌊√↑j / r⌋₊ ^ 2) (↑⌊√↑j / r⌋₊ • r • z)
  generalize ⌊√j / r⌋₊ = k at *
  --> k : ℕ;  k1 : ↑k * r ≤ √↑j;  k2 : √↑j < (↑k + 1) * r;  k3 : ↑k * r * c ≤ W (n * k ^ 2) (↑k • r • z)
  have k4 : n * k ^ 2 ≤ j := by
    have := pow_le_pow_left₀ (by positivity) k1 2
    --> this : (↑k * r) ^ 2 ≤ √↑j ^ 2
    rw [Real.sq_sqrt j.cast_nonneg, mul_pow, hr, mul_comm] at this
    --> this : ↑n * ↑k ^ 2 ≤ ↑j
    exact_mod_cast this
  have k5 := W_mono j ((k : ℝ) • r • z) (√j • z) (r * ‖z‖) fun i => by
    --> i : Fin 6  ⊢ (↑k • r • z) i ≤ (√↑j • z) i + r * ‖z‖
    simp only [Pi.smul_apply, smul_eq_mul]
    --> ⊢ ↑k * (r * z i) ≤ √↑j * z i + r * ‖z‖
    nlinarith only [(abs_le_norm z i).1, norm_nonneg z, k1, k2]
  --> k5 : W j (↑k • r • z) ≤ W j (√↑j • z) + r * ‖z‖
  have k6 : (√j - k * r) * c ≤ r * |c| := by nlinarith only [le_abs_self c, abs_nonneg c, k1, k2]
  rw [show approx n z - 4 * ε = c - ε by ring, approx, le_div_iff₀ hj0]
  --> ⊢ (c - ε) * √↑j ≤ W j (√↑j • z)
  linarith [W_monotone ((k : ℝ) • r • z) k4, (div_le_iff₀ hε).1 hj2]

def Φ (z : E) : ℝ := liminf (approx · z) atTop

lemma tendsto_approx (z : E) : Tendsto (approx · z) atTop (𝓝 (Φ z)) := by
  refine tendsto_order.2 ⟨fun a ha =>
    eventually_lt_of_lt_liminf ha (isBoundedUnder_of_eventually_ge (approx_ge z 0)), fun a ha => ?_⟩
  --> a : ℝ;  ha : a > Φ z  ⊢ ∀ᶠ (b : ℕ) in atTop, approx b z < a
  filter_upwards [approx_almost_mono z (ε := (a - Φ z) / 5) (by linarith)] with n hn
  --> n : ℕ;  hn : ∀ᶠ (j : ℕ) in atTop, approx n z - 4 * ((a - Φ z) / 5) ≤ approx j z  ⊢ approx n z < a
  have : _ ≤ Φ z := le_liminf_of_le (isBoundedUnder_of_eventually_le (approx_le z)).isCoboundedUnder_ge hn
  --> this : approx n z - 4 * ((a - Φ z) / 5) ≤ Φ z
  linarith

lemma value_eq : value = 2 * Φ 0 := by
  refine (((tendsto_approx 0).const_mul 2).congr fun n => ?_).limsup_eq
  --> n : ℕ  ⊢ 2 * approx n 0 = Problem.best n 0 / √↑n
  rw [best_eq, approx, mul_div_assoc]
  --> ⊢ 2 * (W n (√↑n • 0) / √↑n) = 2 * ((W n fun i => 0 i / 2) / √↑n)
  congr 3; ext; /-> x✝ : Fin 6  ⊢ (√↑n • 0) x✝ = 0 x✝ / 2 -/ simp

lemma approx_perm (π : Equiv.Perm (Fin 6)) {n : ℕ} (hn : 0 < √(n : ℝ)) {x y : E} {c : ℝ}
    (h : ∀ i, x (π i) ≤ y i + c) : approx n x ≤ approx n y + c := by
  rw [approx, approx, div_add' _ _ _ hn.ne']
  --> ⊢ W n (√↑n • x) / √↑n ≤ (W n (√↑n • y) + c * √↑n) / √↑n
  gcongr
  --> ⊢ W n (√↑n • x) ≤ W n (√↑n • y) + c * √↑n
  refine W_perm π _ _ _ _ fun i => ?_
  --> i : Fin 6  ⊢ (√↑n • x) (π i) ≤ (√↑n • y) i + c * √↑n
  simp only [Pi.smul_apply, smul_eq_mul]
  --> ⊢ √↑n * x (π i) ≤ √↑n * y i + c * √↑n
  nlinarith [h i]

lemma Φ_perm_le (π : Equiv.Perm (Fin 6)) (x y : E) (c : ℝ) (h : ∀ i, x (π i) ≤ y i + c) :
    Φ x ≤ Φ y + c :=
  le_of_tendsto_of_tendsto (tendsto_approx x) ((tendsto_approx y).add_const c)
    (sqrt_nat_pos.mono fun _ hn => approx_perm π hn h)

lemma Φ_perm (π : Equiv.Perm (Fin 6)) (x y : E) (c : ℝ) (h : ∀ i, x (π i) = y i + c) :
    Φ x = Φ y + c := by
  have := Φ_perm_le π.symm y x (-c) fun i => by simpa using (h (π.symm i)).ge
  --> this : Φ y ≤ Φ x + -c
  linarith [Φ_perm_le π x y c fun i => (h i).le]

lemma le_add_dist (x y : E) (i : Fin 6) : x i ≤ y i + dist x y := by
  linarith [(abs_le.1 (dist_le_pi_dist x y i)).2]

@[fun_prop] lemma Φ_cont : Continuous Φ :=
  (LipschitzWith.of_le_add fun x y => Φ_perm_le 1 x y _ (le_add_dist x y)).continuous

lemma Φ_convex : ConvexOn ℝ Set.univ Φ := by
  refine ⟨convex_univ, fun x _ y _ a b ha hb hab => le_of_tendsto_of_tendsto' (tendsto_approx _)
    (((tendsto_approx x).const_mul a).add ((tendsto_approx y).const_mul b)) fun n => ?_⟩
  --> x : E;  x✝¹ : x ∈ Set.univ;  y : E;  x✝ : y ∈ Set.univ;  a b : ℝ;  ha : 0 ≤ a;  hb : 0 ≤ b
  --> hab : a + b = 1;  n : ℕ  ⊢ approx n (a • x + b • y) ≤ a * approx n x + b * approx n y
  simp only [approx, ← mul_div_assoc, ← add_div, smul_add, smul_comm √(n : ℝ) a, smul_comm √(n : ℝ) b]
  --> ⊢ W n (a • √↑n • x + b • √↑n • y) / √↑n ≤ (a * W n (√↑n • x) + b * W n (√↑n • y)) / √↑n
  gcongr
  --> ⊢ W n (a • √↑n • x + b • √↑n • y) ≤ a * W n (√↑n • x) + b * W n (√↑n • y)
  exact W_conv n _ _ ha hb hab

lemma approx_uniform {K : Set E} (hK : IsCompact K) {ε : ℝ} (hε : 0 < ε) :
    ∀ᶠ n in atTop, ∀ z ∈ K, |approx n z - Φ z| ≤ ε := by
  suffices ∀ᶠ q : ℕ × E in atTop ×ˢ 𝓝ˢ K, |approx q.1 q.2 - Φ q.2| ≤ ε from
    this.curry.mono fun n hn => hn.self_of_nhdsSet
  refine hK.mem_prod_nhdsSet_of_forall fun z _ => ?_
  --> z : E;  x✝ : z ∈ K  ⊢ {x | (fun q => |approx q.1 q.2 - Φ q.2| ≤ ε) x} ∈ atTop ×ˢ 𝓝 z
  have h3 : 0 < ε / 3 := by positivity
  filter_upwards [(sqrt_nat_pos.and (Metric.tendsto_nhds.1 (tendsto_approx z) _ h3)).prod_mk
    (Metric.ball_mem_nhds z h3)] with ⟨n, y⟩ ⟨⟨hn, h1⟩, h2⟩
  --> n : ℕ;  y : E;  hn : 0 < √↑(n, y).1;  h1 : dist (approx (n, y).1 z) (Φ z) < ε / 3
  --> h2 : dist (n, y).2 z < ε / 3  ⊢ |approx (n, y).1 (n, y).2 - Φ (n, y).2| ≤ ε
  simp only [Real.dist_eq, abs_lt, abs_le] at *
  --> hn : 0 < √↑n;  h2 : dist y z < ε / 3;  h1 : -(ε / 3) < approx n z - Φ z ∧ approx n z - Φ z < ε / 3
  --> ⊢ -ε ≤ approx n y - Φ y ∧ approx n y - Φ y ≤ ε
  have := approx_perm 1 hn (le_add_dist y z)
  --> this : approx n y ≤ approx n z + dist y z
  have := approx_perm 1 hn (le_add_dist z y)
  --> this : approx n z ≤ approx n y + dist z y
  have := Φ_perm_le 1 _ _ _ (le_add_dist y z)
  --> this : Φ y ≤ Φ z + dist y z
  have := Φ_perm_le 1 _ _ _ (le_add_dist z y)
  --> this : Φ z ≤ Φ y + dist z y
  constructor <;> linarith [dist_comm y z]

/-- A score far behind the first one hardly matters. -/
lemma W_far (n : ℕ) (k : Fin 6) {l : ℝ} (hl : 0 ≤ l) (x y : E) (h : ∀ i ≠ k, x i = y i) :
    l * (W n x - W n y) ≤ Real.exp (l * (x k - y 0) + n * l ^ 2 / 2 - 1) := by
  induction n generalizing x y with
  | zero =>
    --> ⊢ l * (W 0 x - W 0 y) ≤ Real.exp (l * (x k - y 0) + ↑0 * l ^ 2 / 2 - 1)
    obtain ⟨i, hi⟩ := W_zero x
    --> i : Fin 6;  hi : x i = W 0 x
    rw [← hi]
    --> ⊢ l * (x i - W 0 y) ≤ Real.exp (l * (x k - y 0) + ↑0 * l ^ 2 / 2 - 1)
    by_cases e : i = k
    --> e : i = k
    · refine le_trans ?_ (Real.add_one_le_exp _)
      --> ⊢ l * (x i - W 0 y) ≤ l * (x k - y 0) + ↑0 * l ^ 2 / 2 - 1 + 1
      rw [e, Nat.cast_zero]
      --> ⊢ l * (x k - W 0 y) ≤ l * (x k - y 0) + 0 * l ^ 2 / 2 - 1 + 1
      nlinarith [W_ge 0 y 0]
    --> e : ¬i = k
    · exact le_trans (by nlinarith [W_ge 0 y i, h i e]) (Real.exp_pos _).le
  | succ n ih =>
    --> ih : ∀ (x y : E), (∀ (i : Fin 6), i ≠ k → x i = y i) → l * (W n x - W n y) ≤ Real.exp (l * (x k - y 0) + ↑n * l ^ 2 / 2 - 1)
    --> ⊢ l * (W (n + 1) x - W (n + 1) y) ≤ Real.exp (l * (x k - y 0) + ↑(n + 1) * l ^ 2 / 2 - 1)
    obtain ⟨s, hs⟩ := W_eq n x
    --> s : Ctrl;  hs : 2 * W (n + 1) x = W n (x + vec s) + W n (x - vec s)
    have h1 := ih (x + vec s) (y + vec s) fun i hi => by simp [h i hi]
    --> h1 : l * (W n (x + vec s) - W n (y + vec s)) ≤ Real.exp (l * ((x + vec s) k - (y + vec s) 0) + ↑n * l ^ 2 / 2 - 1)
    have h2 := ih (x - vec s) (y - vec s) fun i hi => by simp [h i hi]
    --> h2 : l * (W n (x - vec s) - W n (y - vec s)) ≤ Real.exp (l * ((x - vec s) k - (y - vec s) 0) + ↑n * l ^ 2 / 2 - 1)
    set a := l * (x k - y 0) + n * l ^ 2 / 2 - 1
    set t := l * (vec s k - vec s 0)
    replace h1 : _ ≤ Real.exp (a + t) := h1.trans_eq (by simp only [Pi.add_apply, a, t]; /-> ⊢ Real.exp (l * (x k + vec s k - (y 0 + vec s 0)) + ↑n * l ^ 2 / 2 - 1) = Real.exp (l * (x k - y 0) + ↑n * l ^ 2 / 2 - 1 + l * (vec s k - vec s 0)) -/ ring_nf)
    --> h1 : l * (W n (x + vec s) - W n (y + vec s)) ≤ Real.exp (a + t)
    replace h2 : _ ≤ Real.exp (a + -t) := h2.trans_eq (by simp only [Pi.sub_apply, a, t]; /-> ⊢ Real.exp (l * (x k - vec s k - (y 0 - vec s 0)) + ↑n * l ^ 2 / 2 - 1) = Real.exp (l * (x k - y 0) + ↑n * l ^ 2 / 2 - 1 + -(l * (vec s k - vec s 0))) -/ ring_nf)
    --> h2 : l * (W n (x - vec s) - W n (y - vec s)) ≤ Real.exp (a + -t)
    have h3 : Real.cosh t ≤ Real.exp (l ^ 2 / 2) := by
      refine (Real.cosh_le_exp_half_sq t).trans (Real.exp_le_exp.2 ?_)
      --> ⊢ t ^ 2 / 2 ≤ l ^ 2 / 2
      rcases vec_cases s k with e | e <;> rcases vec_cases s 0 with e' | e' <;>
        simp only [t, e, e'] <;> linarith [sq_nonneg l]
    refine le_of_le_of_eq (b := Real.exp (a + l ^ 2 / 2)) ?_ (by push_cast [a]; /-> ⊢ Real.exp (l * (x k - y 0) + ↑n * l ^ 2 / 2 - 1 + l ^ 2 / 2) = Real.exp (l * (x k - y 0) + (↑n + 1) * l ^ 2 / 2 - 1) -/ ring_nf)
    --> ⊢ l * (W (n + 1) x - W (n + 1) y) ≤ Real.exp (a + l ^ 2 / 2)
    rw [Real.exp_add] at h1 h2 ⊢
    --> h1 : l * (W n (x + vec s) - W n (y + vec s)) ≤ Real.exp a * Real.exp t
    --> h2 : l * (W n (x - vec s) - W n (y - vec s)) ≤ Real.exp a * Real.exp (-t)
    --> ⊢ l * (W (n + 1) x - W (n + 1) y) ≤ Real.exp a * Real.exp (l ^ 2 / 2)
    rw [Real.cosh_eq] at h3
    --> h3 : (Real.exp t + Real.exp (-t)) / 2 ≤ Real.exp (l ^ 2 / 2)
    linarith [mul_le_mul_of_nonneg_left h3 (Real.exp_pos a).le, congrArg (· * l) hs,
      mul_le_mul_of_nonneg_left (le_W n y s) hl]

lemma Φ_far (k : Fin 6) {l : ℝ} (hl : 0 ≤ l) (x y : E) (h : ∀ i ≠ k, x i = y i) :
    l * (Φ x - Φ y) ≤ Real.exp (l * (x k - y 0) + l ^ 2 / 2 - 1) := by
  refine le_of_tendsto (((tendsto_approx x).sub (tendsto_approx y)).const_mul l) ?_
  --> ⊢ ∀ᶠ (c : ℕ) in atTop, l * (approx c x - approx c y) ≤ Real.exp (l * (x k - y 0) + l ^ 2 / 2 - 1)
  filter_upwards [sqrt_nat_pos] with n hn
  --> n : ℕ;  hn : 0 < √↑n  ⊢ l * (approx n x - approx n y) ≤ Real.exp (l * (x k - y 0) + l ^ 2 / 2 - 1)
  have := W_far n k (div_nonneg hl hn.le) (√n • x) (√n • y) fun i hi => by simp [h i hi]
  --> this : l / √↑n * (W n (√↑n • x) - W n (√↑n • y)) ≤ Real.exp (l / √↑n * ((√↑n • x) k - (√↑n • y) 0) + ↑n * (l / √↑n) ^ 2 / 2 - 1)
  have hr := Real.sq_sqrt n.cast_nonneg
  --> hr : √↑n ^ 2 = ↑n
  unfold approx
  --> ⊢ l * (W n (√↑n • x) / √↑n - W n (√↑n • y) / √↑n) ≤ Real.exp (l * (x k - y 0) + l ^ 2 / 2 - 1)
  generalize √(n : ℝ) = r at *
  --> r : ℝ;  hn : 0 < r
  --> this : l / r * (W n (r • x) - W n (r • y)) ≤ Real.exp (l / r * ((r • x) k - (r • y) 0) + ↑n * (l / r) ^ 2 / 2 - 1)
  --> hr : r ^ 2 = ↑n
  --> ⊢ l * (W n (r • x) / r - W n (r • y) / r) ≤ Real.exp (l * (x k - y 0) + l ^ 2 / 2 - 1)
  simp only [← hr, Pi.smul_apply, smul_eq_mul] at this
  --> this : l / r * (W n (r • x) - W n (r • y)) ≤ Real.exp (l / r * (r * x k - r * y 0) + r ^ 2 * (l / r) ^ 2 / 2 - 1)
  refine le_trans (le_of_eq (by ring)) (this.trans_eq ?_)
  --> ⊢ Real.exp (l / r * (r * x k - r * y 0) + r ^ 2 * (l / r) ^ 2 / 2 - 1) = …
  field_simp

end Six
end

end

section -- Six.Viscosity


/-! The profile is a continuously differentiable viscosity solution of `Φ - z·∇Φ = max_v ∂_v² Φ`. -/

noncomputable section
namespace Six
open Filter Topology

/-- "For all" when `σ = 1` (upper bounds), and "for some" when `σ = -1` (lower bounds). -/
def Pick {α : Type} (σ : ℝ) (P : α → Prop) : Prop := (σ = 1 ∧ ∀ s, P s) ∨ (σ = -1 ∧ ∃ s, P s)

lemma Pick.sign {α : Type} {σ : ℝ} {P : α → Prop} (h : Pick σ P) : σ = 1 ∨ σ = -1 :=
  Or.imp And.left And.left h

lemma Pick.mono {α : Type} {σ : ℝ} {P Q : α → Prop} (h : Pick σ P) (hPQ : ∀ s, P s → Q s) :
    Pick σ Q :=
  Or.imp (And.imp_right fun h s => hPQ s (h s)) (And.imp_right (Exists.imp hPQ)) h

lemma Pick.eventually {α : Type} {l : Filter α} {σ : ℝ} {P : Ctrl → Prop} {Q : α → Ctrl → Prop}
    (h : Pick σ P) (hPQ : ∀ s, P s → ∀ᶠ x in l, Q x s) : ∀ᶠ x in l, Pick σ (Q x) :=
  (eventually_all.2 fun s => eventually_imp_distrib_left.2 (hPQ s)).mono fun _ hx => h.mono hx

def res (U : E → ℝ) (z v : E) : ℝ :=
  U z - deriv (fun t : ℝ => U (z + t • z)) 0 - deriv (deriv fun t : ℝ => U (z + t • v)) 0

lemma hasDerivAt_line {F : Type} [NormedAddCommGroup F] [NormedSpace ℝ F] {f : F → ℝ}
    {L : F →L[ℝ] ℝ} {z v : F} {t : ℝ} (h : HasFDerivAt f L (z + t • v)) :
    HasDerivAt (fun t : ℝ => f (z + t • v)) (L v) t := by
  simpa [Function.comp_def] using h.comp_hasDerivAt t (((hasDerivAt_id t).smul_const v).const_add z)

lemma hasDerivAt_line0 {F : Type} [NormedAddCommGroup F] [NormedSpace ℝ F] {f : F → ℝ}
    {L : F →L[ℝ] ℝ} {z : F} (h : HasFDerivAt f L z) (v : F) :
    HasDerivAt (fun t : ℝ => f (z + t • v)) (L v) 0 :=
  hasDerivAt_line (by simpa using h)

lemma strict_quot {α : Type} {l : Filter α} {f : E → ℝ} {L : E →L[ℝ] ℝ} {z v : E} {a w : α → E}
    {t : α → ℝ} (hf : HasStrictFDerivAt f L z) (ha : Tendsto a l (𝓝 z)) (hw : Tendsto w l (𝓝 v))
    (ht : Tendsto t l (𝓝 0)) (h0 : ∀ᶠ q in l, 0 < t q) :
    Tendsto (fun q => (f (a q + t q • w q) - f (a q)) / t q) l (𝓝 (L v)) := by
  have h1 := hf.isLittleO.comp_tendsto
    (Tendsto.prodMk_nhds (by simpa using ha.add (ht.smul hw) : Tendsto (fun q => a q + t q • w q) l _) ha)
  --> h1 : ((fun p => f p.1 - f p.2 - L (p.1 - p.2)) ∘ fun c => (a c + t c • w c, a c)) =o[l] ((fun p => p.1 - p.2) ∘ fun c => (a c + t c • w c, a c))
  have h2 := (Asymptotics.isBigO_refl t l).smul (hw.isBigO_one ℝ)
  --> h2 : (fun x => t x • w x) =O[l] fun x => t x • 1
  simp only [Function.comp_def, add_sub_cancel_left] at h1
  --> h1 : (fun x => f (a x + t x • w x) - f (a x) - L (t x • w x)) =o[l] fun x => t x • w x
  have h3 := (h1.trans_isBigO h2).tendsto_div_nhds_zero.add ((L.continuous.tendsto v).comp hw)
  --> h3 : Tendsto (fun x => (f (a x + t x • w x) - f (a x) - L (t x • w x)) / t x • 1 + (⇑L ∘ w) x) l (𝓝 (0 + L v))
  rw [zero_add] at h3
  --> h3 : Tendsto (fun x => (f (a x + t x • w x) - f (a x) - L (t x • w x)) / t x • 1 + (⇑L ∘ w) x) l (𝓝 (L v))
  refine h3.congr' (h0.mono fun q hq => ?_)
  --> q : α;  hq : 0 < t q  ⊢ (f (a q + t q • w q) - f (a q) - L (t q • w q)) / t q • 1 + (⇑L ∘ w) q = … q
  simp only [map_smul, smul_eq_mul, Function.comp]
  --> ⊢ (f (a q + t q • w q) - f (a q) - t q * L (w q)) / (t q * 1) + L (w q) = (f (a q + t q • w q) - f (a q)) / t q
  field_simp
  --> ⊢ f (a q + t q • w q) - f (a q) - t q * L (w q) + t q * L (w q) = f (a q + t q • w q) - f (a q)
  ring

lemma second_quot {U : E → ℝ} {z : E} (hU : ContDiffAt ℝ 2 U z) (v : E) :
    Tendsto (fun q : ℝ × E => (U (q.2 + q.1 • v) + U (q.2 + q.1 • -v) - 2 * U q.2) / q.1 ^ 2)
      (𝓝[>] 0 ×ˢ 𝓝 z) (𝓝 (deriv (deriv fun t : ℝ => U (z + t • v)) 0)) := by
  have hd : ∀ᶠ y in 𝓝 z, HasFDerivAt U (fderiv ℝ U y) y :=
    (hU.eventually (by simp)).mono fun y hy => (hy.differentiableAt (by simp)).hasFDerivAt
  obtain ⟨L, hL⟩ : ∃ L : E →L[ℝ] ℝ, HasStrictFDerivAt (fderiv ℝ U · v) L z :=
    ⟨_, ((hU.fderiv_right (m := 1) le_rfl).clm_apply contDiffAt_const).hasStrictFDerivAt (by simp)⟩
  have e : deriv (deriv fun t : ℝ => U (z + t • v)) 0 = L v := by
    refine ((hasDerivAt_line0 hL.hasFDerivAt v).congr_of_eventuallyEq ?_).deriv
    --> ⊢ (deriv fun t => U (z + t • v)) =ᶠ[𝓝 0] fun t => (fderiv ℝ U (z + t • v)) v
    have : Tendsto (fun t : ℝ => z + t • v) (𝓝 0) (𝓝 z) := Continuous.tendsto' (by fun_prop) _ _ (by simp)
    exact (this.eventually hd).mono fun t ht => (hasDerivAt_line ht).deriv
  have t0 : Tendsto (fun q : ℝ × E => q.1) (𝓝[>] 0 ×ˢ 𝓝 z) (𝓝 0) := tendsto_fst.mono_right nhdsWithin_le_nhds
  have t1 (w : E) : Tendsto (fun q : ℝ × E => q.2 + q.1 • w) (𝓝[>] 0 ×ˢ 𝓝 z) (𝓝 z) := by
    simpa using tendsto_snd.add (t0.smul_const w)
  have t2 := strict_quot hL (t1 (-v)) (tendsto_const_nhds (x := v)) (t := fun q => 2 * q.1)
    (by simpa using t0.const_mul 2)
    ((eventually_mem_nhdsWithin.prod_inl _).mono fun q hq => mul_pos two_pos hq)
  --> t2 : Tendsto (fun q => ((fderiv ℝ U (q.2 + q.1 • -v + (2 * q.1) • v)) v - (fderiv ℝ U (q.2 + q.1 • -v)) v) / (2 * q.1)) (𝓝[>] 0 ×ˢ 𝓝 z) (𝓝 (L v))
  rw [e]
  --> ⊢ Tendsto (fun q => (U (q.2 + q.1 • v) + U (q.2 + q.1 • -v) - 2 * U q.2) / q.1 ^ 2) (𝓝[>] 0 ×ˢ 𝓝 z) (𝓝 (L v))
  intro S hS
  --> S : Set ℝ;  hS : S ∈ 𝓝 (L v)
  --> ⊢ S ∈ map (fun q => (U (q.2 + q.1 • v) + U (q.2 + q.1 • -v) - 2 * U q.2) / q.1 ^ 2) (𝓝[>] 0 ×ˢ 𝓝 z)
  obtain ⟨⟨r, N⟩, ⟨hr, hN⟩, h⟩ := ((nhdsGT_basis (0 : ℝ)).prod (𝓝 z).basis_sets).eventually_iff.1
    ((t2.eventually_mem hS).and (((t1 v).eventually hd).and ((t1 (-v)).eventually hd)))
  --> r : ℝ;  N : Set E
  --> h : ∀ ⦃x : ℝ × E⦄, x ∈ Set.Ioo 0 (r, N).1 ×ˢ id (r, N).2 → ((fderiv ℝ U (x.2 + x.1 • -v + (2 * x.1) • v)) v - (fderiv ℝ U (x.2 + x.1 • -v)) v) / (2 * x.1) ∈ S ∧ HasFDerivAt U (fderiv ℝ U (x.2 + x.1 • v)) (x.2 + x.1 • v) ∧ HasFDerivAt U (fderiv ℝ U (x.2 + x.1 • -v)) (x.2 + x.1 • -v)
  --> hr : 0 < (r, N).1;  hN : (r, N).2 ∈ 𝓝 z
  refine mem_map.2 (mem_of_superset (prod_mem_prod (Ioo_mem_nhdsGT hr) (inter_mem hN hd)) ?_)
  --> ⊢ Set.Ioo 0 (r, N).1 ×ˢ ((r, N).2 ∩ {x | (fun y => HasFDerivAt U (fderiv ℝ U y) y) x}) ⊆ … ⁻¹' S
  rintro ⟨t, y⟩ ⟨⟨h1 : 0 < t, h2 : t < r⟩, h3, h4⟩
  --> t : ℝ;  y : E;  h1 : 0 < t;  h2 : t < r;  h3 : (t, y).2 ∈ (r, N).2
  --> h4 : (t, y).2 ∈ {x | (fun y => HasFDerivAt U (fderiv ℝ U y) y) x}
  --> ⊢ (t, y) ∈ (fun q => (U (q.2 + q.1 • v) + U (q.2 + q.1 • -v) - 2 * U q.2) / q.1 ^ 2) ⁻¹' S
  have d : ∀ s ∈ Set.Icc 0 t, HasDerivAt (fun s : ℝ => U (y + s • v) + U (y + s • -v))
      (fderiv ℝ U (y + s • v) v + fderiv ℝ U (y + s • -v) (-v)) s := by
    rintro s ⟨s1, s2⟩
    --> s : ℝ;  s1 : 0 ≤ s;  s2 : s ≤ t
    rcases s1.eq_or_lt with rfl | s1
    --> s1 : 0 ≤ 0;  s2 : 0 ≤ t
    --> ⊢ HasDerivAt … ((fderiv ℝ U (y + 0 • v)) v + (fderiv ℝ U (y + 0 • -v)) (-v)) 0
    · exact (hasDerivAt_line (by simpa using h4)).fun_add (hasDerivAt_line (by simpa using h4))
    --> s1 : 0 < s
    · have := @h (s, y) ⟨⟨s1, s2.trans_lt h2⟩, h3⟩
      --> this : ((fderiv ℝ U ((s, y).2 + (s, y).1 • -v + (2 * (s, y).1) • v)) v - (fderiv ℝ U ((s, y).2 + (s, y).1 • -v)) v) / (2 * (s, y).1) ∈ S ∧ HasFDerivAt U (fderiv ℝ U ((s, y).2 + (s, y).1 • v)) ((s, y).2 + (s, y).1 • v) ∧ HasFDerivAt U (fderiv ℝ U ((s, y).2 + (s, y).1 • -v)) ((s, y).2 + (s, y).1 • -v)
      exact (hasDerivAt_line this.2.1).fun_add (hasDerivAt_line this.2.2)
  obtain ⟨s, ⟨s1, s2⟩, hs⟩ := exists_ratio_hasDerivAt_eq_ratio_slope _ _ h1 (HasDerivAt.continuousOn d)
    (fun s hs => d s (Set.Ioo_subset_Icc_self hs)) (· ^ 2) (2 * ·) (by fun_prop)
    (fun s _ => by simpa using hasDerivAt_pow 2 s)
  --> s : ℝ
  --> hs : (t ^ 2 - 0 ^ 2) * ((fderiv ℝ U (y + s • v)) v + (fderiv ℝ U (y + s • -v)) (-v)) = (U (y + t • v) + U (y + t • -v) - (U (y + 0 • v) + U (y + 0 • -v))) * (2 * s)
  --> s1 : 0 < s;  s2 : s < t
  refine Set.mem_preimage.2 (Set.mem_of_eq_of_mem ?_ (@h (s, y) ⟨⟨s1, s2.trans h2⟩, h3⟩).1)
  --> ⊢ (U ((t, y).2 + (t, y).1 • v) + U ((t, y).2 + (t, y).1 • -v) - 2 * U (t, y).2) / (t, y).1 ^ 2 = ((fderiv ℝ U ((s, y).2 + (s, y).1 • -v + (2 * (s, y).1) • v)) v - (fderiv ℝ U ((s, y).2 + (s, y).1 • -v)) v) / (2 * (s, y).1)
  simp only [zero_smul, add_zero, map_neg] at hs ⊢
  --> hs : (t ^ 2 - 0 ^ 2) * ((fderiv ℝ U (y + s • v)) v + -(fderiv ℝ U (y + s • -v)) v) = (U (y + t • v) + U (y + t • -v) - (U y + U y)) * (2 * s)
  --> ⊢ (U (y + t • v) + U (y + t • -v) - 2 * U y) / t ^ 2 = ((fderiv ℝ U (y + s • -v + (2 * s) • v)) v - (fderiv ℝ U (y + s • -v)) v) / (2 * s)
  rw [show y + s • -v + (2 * s) • v = y + s • v by module, div_eq_div_iff (by positivity) (by positivity)]
  --> ⊢ … * (2 * s) = ((fderiv ℝ U (y + s • v)) v - (fderiv ℝ U (y + s • -v)) v) * t ^ 2
  linarith

/-- The defect of `√n U (x / √n)` in one round of the game, times `2 √n`. -/
def defect (U : E → ℝ) (v : E) (n : ℕ) (z : E) : ℝ :=
  √n * (2 * √(n + 1) * U z - √n * U ((√n)⁻¹ • (√(n + 1) • z + v)) - √n * U ((√n)⁻¹ • (√(n + 1) • z + -v)))

lemma tendsto_ratio : Tendsto (fun n : ℕ => (√n)⁻¹ * √(n + 1) - 1) atTop (𝓝 0) := by
  have := ((tendsto_inv_atTop_nhds_zero_nat (𝕜 := ℝ)).const_add 1).sqrt.sub_const 1
  --> this : Tendsto (fun x => √(1 + (↑x)⁻¹) - 1) atTop (𝓝 (√(1 + 0) - 1))
  rw [add_zero, Real.sqrt_one, sub_self] at this
  --> this : Tendsto (fun x => √(1 + (↑x)⁻¹) - 1) atTop (𝓝 0)
  refine this.congr' ((eventually_gt_atTop 0).mono fun n hn => ?_)
  --> n : ℕ;  hn : 0 < n  ⊢ √(1 + (↑n)⁻¹) - 1 = (fun n => (√↑n)⁻¹ * √(↑n + 1) - 1) n
  simp only [← Real.sqrt_inv, ← Real.sqrt_mul (inv_nonneg.2 n.cast_nonneg)]
  --> ⊢ √(1 + (↑n)⁻¹) - 1 = √((↑n)⁻¹ * (↑n + 1)) - 1
  field_simp

lemma tendsto_defect {U : E → ℝ} {z : E} (hU : ContDiffAt ℝ 2 U z) (v : E) :
    Tendsto (fun q : ℕ × E => defect U v q.1 q.2) (atTop ×ˢ 𝓝 z) (𝓝 (res U z v)) := by
  have hL := hU.hasStrictFDerivAt (by simp)
  --> hL : HasStrictFDerivAt U (fderiv ℝ U z) z
  have t0 := tendsto_ratio.comp (tendsto_fst (g := 𝓝 z))
  --> t0 : Tendsto ((fun n => (√↑n)⁻¹ * √(↑n + 1) - 1) ∘ Prod.fst) (atTop ×ˢ 𝓝 z) (𝓝 0)
  have lt (n : ℕ) : √n < √(n + 1) := Real.sqrt_lt_sqrt n.cast_nonneg (lt_add_one _)
  have pos : ∀ᶠ n : ℕ in atTop, 0 < (√n)⁻¹ * √(n + 1) - 1 :=
    sqrt_nat_pos.mono fun n hn => sub_pos.2 ((one_lt_inv_mul₀ hn).2 (lt n))
  have t1 := strict_quot hL tendsto_snd tendsto_snd t0 (pos.prod_inl _)
  --> t1 : Tendsto (fun q => (U (q.2 + ((fun n => (√↑n)⁻¹ * √(↑n + 1) - 1) ∘ Prod.fst) q • q.2) - U q.2) / ((fun n => (√↑n)⁻¹ * √(↑n + 1) - 1) ∘ Prod.fst) q) (atTop ×ˢ 𝓝 z) (𝓝 ((fderiv ℝ U z) z))
  have t2 := tendsto_snd.add (t0.smul tendsto_snd)
  --> t2 : Tendsto (fun x => x.2 + ((fun n => (√↑n)⁻¹ * √(↑n + 1) - 1) ∘ Prod.fst) x • x.2) (atTop ×ˢ 𝓝 z) (𝓝 (z + 0 • z))
  rw [zero_smul, add_zero] at t2
  --> t2 : Tendsto (fun x => x.2 + ((fun n => (√↑n)⁻¹ * √(↑n + 1) - 1) ∘ Prod.fst) x • x.2) (atTop ×ˢ 𝓝 z) (𝓝 z)
  have t3 := (second_quot hU v).comp
    (((tendsto_inv_atTop_nhdsGT_zero.comp tendsto_sqrt_nat).comp tendsto_fst).prodMk t2)
  --> t3 : Tendsto ((fun q => (U (q.2 + q.1 • v) + U (q.2 + q.1 • -v) - 2 * U q.2) / q.1 ^ 2) ∘ fun x => ((((fun r => r⁻¹) ∘ fun n => √↑n) ∘ Prod.fst) x, x.2 + ((fun n => (√↑n)⁻¹ * √(↑n + 1) - 1) ∘ Prod.fst) x • x.2)) (atTop ×ˢ 𝓝 z) (𝓝 (deriv (deriv fun t => U (z + t • v)) 0))
  have t4 := (((hU.continuousAt.tendsto.comp tendsto_snd).sub t1).div
    ((t0.div_const 2).const_add 1) (by norm_num)).sub t3
  rw [zero_div, add_zero, div_one, ← (hasDerivAt_line0 hL.hasFDerivAt z).deriv] at t4
  refine t4.congr' (((sqrt_nat_pos.and pos).prod_inl _).mono ?_)
  rintro ⟨n, y⟩ ⟨hn, hm⟩
  --> n : ℕ;  y : E;  hn : 0 < √↑(n, y).1;  hm : 0 < (√↑(n, y).1)⁻¹ * √(↑(n, y).1 + 1) - 1  ⊢ (long)
  have e : √(n + 1) ^ 2 = √n ^ 2 + 1 := by rw [Real.sq_sqrt, Real.sq_sqrt] <;> positivity
  simp only [Function.comp, Pi.div_apply, defect] at hn hm ⊢
  --> hn : 0 < √↑n;  hm : 0 < (√↑n)⁻¹ * √(↑n + 1) - 1
  --> ⊢ (U y - (U (y + ((√↑n)⁻¹ * √(↑n + 1) - 1) • y) - U y) / ((√↑n)⁻¹ * √(↑n + 1) - 1)) / (1 + ((√↑n)⁻¹ * √(↑n + 1) - 1) / 2) - (U (y + ((√↑n)⁻¹ * √(↑n + 1) - 1) • y + (√↑n)⁻¹ • v) + U (y + ((√↑n)⁻¹ * √(↑n + 1) - 1) • y + (√↑n)⁻¹ • -v) - 2 * U (y + ((√↑n)⁻¹ * √(↑n + 1) - 1) • y)) / (√↑n)⁻¹ ^ 2 = √↑n * (2 * √(↑n + 1) * U y - √↑n * U ((√↑n)⁻¹ • (√(↑n + 1) • y + v)) - √↑n * U ((√↑n)⁻¹ • (√(↑n + 1) • y + -v)))
  generalize √(n : ℝ) = r, √(n + 1 : ℝ) = r' at hn hm e
  --> r r' : ℝ;  hn : 0 < r;  hm : 0 < r⁻¹ * r' - 1;  e : r' ^ 2 = r ^ 2 + 1
  --> ⊢ (U y - (U (y + (r⁻¹ * r' - 1) • y) - U y) / (r⁻¹ * r' - 1)) / (1 + (r⁻¹ * r' - 1) / 2) - (U (y + (r⁻¹ * r' - 1) • y + r⁻¹ • v) + U (y + (r⁻¹ * r' - 1) • y + r⁻¹ • -v) - 2 * U (y + (r⁻¹ * r' - 1) • y)) / r⁻¹ ^ 2 = r * (2 * r' * U y - r * U (r⁻¹ • (r' • y + v)) - r * U (r⁻¹ • (r' • y + -v)))
  simp only [show ∀ w, r⁻¹ • (r' • y + w) = y + (r⁻¹ * r' - 1) • y + r⁻¹ • w from fun w => by module]
  --> ⊢ … = r * (2 * r' * U y - r * U (y + (r⁻¹ * r' - 1) • y + r⁻¹ • v) - r * U (y + (r⁻¹ * r' - 1) • y + r⁻¹ • -v))
  generalize hm' : r⁻¹ * r' - 1 = m at hm
  --> m : ℝ;  hm' : r⁻¹ * r' - 1 = m;  hm : 0 < m
  --> ⊢ (U y - (U (y + m • y) - U y) / m) / (1 + m / 2) - (U (y + m • y + r⁻¹ • v) + U (y + m • y + r⁻¹ • -v) - 2 * U (y + m • y)) / r⁻¹ ^ 2 = r * (2 * r' * U y - r * U (y + m • y + r⁻¹ • v) - r * U (y + m • y + r⁻¹ • -v))
  obtain rfl : r' = r * (1 + m) := by rw [← hm']; field_simp; /-> ⊢ r' = r + (r' - r) -/ ring
  --> ⊢ … = r * (2 * (r * (1 + m)) * U y - r * U (y + m • y + r⁻¹ • v) - r * U (y + m • y + r⁻¹ • -v))
  rw [show 1 + m / 2 = 1 / (2 * r ^ 2 * m) by field_simp; /-> ⊢ m * (2 + m) * r ^ 2 = 1 -/ linarith]
  --> ⊢ (U y - (U (y + m • y) - U y) / m) / (1 / (2 * r ^ 2 * m)) - … = …
  field_simp
  --> ⊢ (U y * m - (U (y + m • y) - U y)) * 2 - (U (y + m • y + (1 / r) • v) + U (y + m • y + (1 / r) • -v) - U (y + m • y) * 2) = U y * 2 * (1 + m) - U (y + m • y + (1 / r) • v) - U (y + m • y + (1 / r) • -v)
  ring

lemma viscosity_strict {σ δ c : ℝ} {U : E → ℝ} {z : E} (hδ : 0 < δ) (hc : 0 < c) (h0 : U z = Φ z)
    (h : ∀ᶠ q : ℕ × E in atTop ×ˢ 𝓝 z, σ * (Φ q.2 - U q.2) + δ * dist q.2 z ^ 2 ≤ 0 ∧
      Pick σ fun s => c < σ * defect U (vec s) q.1 q.2) : False := by
  obtain ⟨⟨N₀, ρ⟩, ⟨-, hρ : 0 < ρ⟩, h⟩ := (atTop_basis.prod Metric.nhds_basis_closedBall).eventually_iff.1 h
  --> N₀ : ℕ;  ρ : ℝ
  --> h : ∀ ⦃x : ℕ × E⦄, x ∈ Set.Ici (N₀, ρ).1 ×ˢ Metric.closedBall z (N₀, ρ).2 → σ * (Φ x.2 - U x.2) + δ * dist x.2 z ^ 2 ≤ 0 ∧ Pick σ fun s => c < σ * defect U (vec s) x.1 x.2
  --> hρ : 0 < ρ
  replace h (n y) (hn : N₀ ≤ n) (hy : dist y z ≤ ρ) := @h (n, y) ⟨hn, hy⟩
  --> h : ∀ (n : ℕ) (y : E), N₀ ≤ n → dist y z ≤ ρ → σ * (Φ (n, y).2 - U (n, y).2) + δ * dist (n, y).2 z ^ 2 ≤ 0 ∧ Pick σ fun s => c < σ * defect U (vec s) (n, y).1 (n, y).2
  obtain ⟨γ, hγ, γ1, γ2⟩ : ∃ γ, 0 < γ ∧ γ ≤ c ∧ γ ≤ δ * (ρ / 2) ^ 2 / 2 :=
    ⟨_, lt_min hc (by positivity), min_le_left _ _, min_le_right _ _⟩
  have t := (tendsto_ratio.abs.mul_const (‖z‖ + ρ)).add tendsto_sqrt_nat.inv_tendsto_atTop
  --> t : Tendsto (fun x => |(√↑x)⁻¹ * √(↑x + 1) - 1| * (‖z‖ + ρ) + (fun n => √↑n)⁻¹ x) atTop (𝓝 (|0| * (‖z‖ + ρ) + 0))
  obtain ⟨N, hN⟩ := eventually_atTop.1 ((eventually_ge_atTop N₀).and (sqrt_nat_pos.and
    ((approx_uniform (isCompact_closedBall z ρ) hγ).and (t.eventually_lt_const (u := ρ / 2) (by simpa)))))
  --> N : ℕ
  --> hN : ∀ (b : ℕ), N ≤ b → N₀ ≤ b ∧ 0 < √↑b ∧ (∀ z_1 ∈ Metric.closedBall z ρ, |approx b z_1 - Φ z_1| ≤ γ) ∧ |(√↑b)⁻¹ * √(↑b + 1) - 1| * (‖z‖ + ρ) + (fun n => √↑n)⁻¹ b < ρ / 2
  have direct (n y) (hn : N ≤ n) (hy : dist y z ≤ ρ) :
      σ * (W n (√n • y) - √n * U y) ≤ √n * (γ - δ * dist y z ^ 2) := by
    obtain ⟨n1, n2, n3, -⟩ := hN n hn
    --> n1 : N₀ ≤ n;  n2 : 0 < √↑n;  n3 : ∀ z_1 ∈ Metric.closedBall z ρ, |approx n z_1 - Φ z_1| ≤ γ
    obtain ⟨h1, h2⟩ := h n y n1 hy
    --> h1 : σ * (Φ (n, y).2 - U (n, y).2) + δ * dist (n, y).2 z ^ 2 ≤ 0
    --> h2 : Pick σ fun s => c < σ * defect U (vec s) (n, y).1 (n, y).2
    have h3 := abs_le.1 (n3 y hy)
    --> h3 : -γ ≤ approx n y - Φ y ∧ approx n y - Φ y ≤ γ
    rw [show σ * (W n (√n • y) - √n * U y) = √n * (σ * (approx n y - U y)) by unfold approx; /-> ⊢ σ * (W n (√↑n • y) - √↑n * U y) = √↑n * (σ * (W n (√↑n • y) / √↑n - U y)) -/ field_simp]
    --> ⊢ √↑n * (σ * (approx n y - U y)) ≤ √↑n * (γ - δ * dist y z ^ 2)
    gcongr
    --> ⊢ σ * (approx n y - U y) ≤ γ - δ * dist y z ^ 2
    rcases h2.sign with rfl | rfl <;> linarith
  have key : ∀ n, N ≤ n → ∀ y, dist y z ≤ ρ → σ * (W n (√n • y) - √n * U y) ≤ γ * (2 * √N - √n) := by
    refine Nat.le_induction (fun y hy => ?_) fun n hn ih y hy => ?_
    --> y : E;  hy : dist y z ≤ ρ  ⊢ σ * (W N (√↑N • y) - √↑N * U y) ≤ γ * (2 * √↑N - √↑N)
    · have : 0 ≤ √N * δ * dist y z ^ 2 := by positivity
      linarith [direct N y le_rfl hy]
    --> n : ℕ;  hn : N ≤ n
    --> ih : ∀ (y : E), dist y z ≤ ρ → σ * (W n (√↑n • y) - √↑n * U y) ≤ γ * (2 * √↑N - √↑n);  y : E
    --> hy : dist y z ≤ ρ  ⊢ σ * (W (n + 1) (√↑(n + 1) • y) - √↑(n + 1) * U y) ≤ γ * (2 * √↑N - √↑(n + 1))
    rcases le_total (ρ / 2) (dist y z) with hy2 | hy2
    --> hy2 : ρ / 2 ≤ dist y z
    · refine (direct _ y (by omega) hy).trans ?_
      --> ⊢ √↑(n + 1) * (γ - δ * dist y z ^ 2) ≤ γ * (2 * √↑N - √↑(n + 1))
      have : δ * (ρ / 2) ^ 2 ≤ δ * dist y z ^ 2 := by gcongr
      nlinarith only [this, γ2, hγ, Real.sqrt_nonneg N, Real.sqrt_nonneg (n + 1 : ℕ)]
    --> hy2 : dist y z ≤ ρ / 2
    obtain ⟨n1, n2, -, n4⟩ := hN n hn
    --> n1 : N₀ ≤ n;  n2 : 0 < √↑n;  n4 : |(√↑n)⁻¹ * √(↑n + 1) - 1| * (‖z‖ + ρ) + (fun n => √↑n)⁻¹ n < ρ / 2
    have near (w : E) (hw : ‖w‖ ≤ 1) := ih ((√n)⁻¹ • (√(n + 1) • y + w)) (by
      --> w : E;  hw : ‖w‖ ≤ 1  ⊢ dist ((√↑n)⁻¹ • (√(↑n + 1) • y + w)) z ≤ ρ
      refine (dist_triangle _ y _).trans ((add_le_add (le_trans ?_ n4.le) hy2).trans_eq (add_halves ρ))
      --> ⊢ dist ((√↑n)⁻¹ • (√(↑n + 1) • y + w)) y ≤ |(√↑n)⁻¹ * √(↑n + 1) - 1| * (‖z‖ + ρ) + (fun n => √↑n)⁻¹ n
      rw [dist_eq_norm, show (√n)⁻¹ • (√(n + 1) • y + w) - y = ((√n)⁻¹ * √(n + 1) - 1) • y + (√n)⁻¹ • w by module]
      --> ⊢ ‖((√↑n)⁻¹ * √(↑n + 1) - 1) • y + (√↑n)⁻¹ • w‖ ≤ |(√↑n)⁻¹ * √(↑n + 1) - 1| * (‖z‖ + ρ) + (fun n => √↑n)⁻¹ n
      refine norm_add_le_of_le ?_ ?_ <;> rw [norm_smul, Real.norm_eq_abs]
      --> ⊢ |(√↑n)⁻¹ * √(↑n + 1) - 1| * ‖y‖ ≤ |(√↑n)⁻¹ * √(↑n + 1) - 1| * (‖z‖ + ρ)
      · gcongr; /-> ⊢ ‖y‖ ≤ ‖z‖ + ρ -/ exact norm_le_of_mem_closedBall hy
      --> ⊢ |(√↑n)⁻¹| * ‖w‖ ≤ (fun n => √↑n)⁻¹ n
      · rw [abs_of_pos (inv_pos.2 n2)]; /-> ⊢ (√↑n)⁻¹ * ‖w‖ ≤ (fun n => √↑n)⁻¹ n -/ exact mul_le_of_le_one_right (by positivity) hw)
    --> near : ∀ (w : E), ‖w‖ ≤ 1 → σ * (W n (√↑n • (√↑n)⁻¹ • (√(↑n + 1) • y + w)) - √↑n * U ((√↑n)⁻¹ • (√(↑n + 1) • y + w))) ≤ γ * (2 * √↑N - √↑n)
    have nv (s) : ‖vec s‖ ≤ 1 := (pi_norm_le_iff_of_nonneg zero_le_one).2 fun i => by
      --> s : Ctrl;  i : Fin 6  ⊢ ‖vec s i‖ ≤ 1
      rcases vec_cases s i with e | e <;> simp [e]
    simp only [smul_inv_smul₀ n2.ne'] at near
    --> near : ∀ (w : E), ‖w‖ ≤ 1 → σ * (W n (√(↑n + 1) • y + w) - …) ≤ γ * (2 * √↑N - √↑n)
    push_cast
    --> ⊢ σ * (W (n + 1) (√(↑n + 1) • y) - √(↑n + 1) * U y) ≤ γ * (2 * √↑N - √(↑n + 1))
    obtain ⟨s, s1, s2⟩ : ∃ s, c < σ * defect U (vec s) n y ∧ σ * (2 * W (n + 1) (√(n + 1) • y)) ≤
        σ * (W n (√(n + 1) • y + vec s) + W n (√(n + 1) • y - vec s)) := by
      rcases (h n y n1 hy).2 with ⟨rfl, hs⟩ | ⟨rfl, s, hs⟩
      --> h✝ : ∀ᶠ (q : ℕ × E) in atTop ×ˢ 𝓝 z, 1 * (Φ q.2 - U q.2) + δ * dist q.2 z ^ 2 ≤ 0 ∧ Pick 1 fun s => c < 1 * defect U (vec s) q.1 q.2
      --> h : ∀ (n : ℕ) (y : E), N₀ ≤ n → dist y z ≤ ρ → 1 * (Φ (n, y).2 - U (n, y).2) + δ * dist (n, y).2 z ^ 2 ≤ 0 ∧ Pick 1 fun s => c < 1 * defect U (vec s) (n, y).1 (n, y).2
      --> direct : ∀ (n : ℕ) (y : E), N ≤ n → dist y z ≤ ρ → 1 * (W n (√↑n • y) - √↑n * U y) ≤ √↑n * (γ - δ * dist y z ^ 2)
      --> ih : ∀ (y : E), dist y z ≤ ρ → 1 * (W n (√↑n • y) - √↑n * U y) ≤ γ * (2 * √↑N - √↑n)
      --> near : ∀ (w : E), ‖w‖ ≤ 1 → 1 * … ≤ γ * (2 * √↑N - √↑n)
      --> hs : ∀ (s : Ctrl), (fun s => c < 1 * defect U (vec s) (n, y).1 (n, y).2) s
      --> ⊢ ∃ s, c < 1 * defect U (vec s) n y ∧ 1 * (2 * W (n + 1) (√(↑n + 1) • y)) ≤ 1 * …
      · exact (W_eq n _).imp fun s e => ⟨hs s, congrArg (1 * ·) e |>.le⟩
      --> h✝ : ∀ᶠ (q : ℕ × E) in atTop ×ˢ 𝓝 z, -1 * (Φ q.2 - U q.2) + δ * dist q.2 z ^ 2 ≤ 0 ∧ Pick (-1) fun s => c < -1 * defect U (vec s) q.1 q.2
      --> h : ∀ (n : ℕ) (y : E), N₀ ≤ n → dist y z ≤ ρ → -1 * (Φ (n, y).2 - U (n, y).2) + δ * dist (n, y).2 z ^ 2 ≤ 0 ∧ Pick (-1) fun s => c < -1 * defect U (vec s) (n, y).1 (n, y).2
      --> direct : ∀ (n : ℕ) (y : E), N ≤ n → dist y z ≤ ρ → -1 * (W n (√↑n • y) - √↑n * U y) ≤ √↑n * (γ - δ * dist y z ^ 2)
      --> ih : ∀ (y : E), dist y z ≤ ρ → -1 * (W n (√↑n • y) - √↑n * U y) ≤ γ * (2 * √↑N - √↑n)
      --> near : ∀ (w : E), ‖w‖ ≤ 1 → -1 * … ≤ γ * (2 * √↑N - √↑n);  s : Ctrl
      --> hs : c < -1 * defect U (vec s) (n, y).1 (n, y).2
      --> ⊢ ∃ s, c < -1 * defect U (vec s) n y ∧ -1 * (2 * W (n + 1) (√(↑n + 1) • y)) ≤ -1 * …
      · exact ⟨s, hs, by linarith [le_W n (√(n + 1) • y) s]⟩
    have e : √(n + 1) ^ 2 = √n ^ 2 + 1 := by rw [Real.sq_sqrt, Real.sq_sqrt] <;> positivity
    have e2 : 2 * √n * (√(n + 1) - √n) ≤ 1 := by linarith [sq_nonneg (√(n + 1) - √n)]
    rw [sub_eq_add_neg] at s2
    --> s2 : σ * (2 * W (n + 1) (√(↑n + 1) • y)) ≤ σ * (W n (√(↑n + 1) • y + vec s) + W n (√(↑n + 1) • y + -vec s))
    rw [defect] at s1
    --> s1 : c < σ * (√↑n * (2 * √(↑n + 1) * U y - √↑n * U ((√↑n)⁻¹ • (√(↑n + 1) • y + vec s)) - √↑n * U ((√↑n)⁻¹ • (√(↑n + 1) • y + -vec s))))
    refine le_of_mul_le_mul_left ?_ n2
    --> ⊢ √↑n * (σ * (W (n + 1) (√(↑n + 1) • y) - √(↑n + 1) * U y)) ≤ √↑n * (γ * (2 * √↑N - √(↑n + 1)))
    linarith [mul_le_mul_of_nonneg_left e2 hγ.le, mul_le_mul_of_nonneg_left
      (add_le_add s2 (add_le_add (near _ (nv s)) (near _ ((norm_neg _).trans_le (nv s))))) n2.le]
  have t1 := (((tendsto_approx z).sub_const (U z)).const_mul σ).add_const γ
  --> t1 : Tendsto (fun x => σ * (approx x z - U z) + γ) atTop (𝓝 (σ * (Φ z - U z) + γ))
  refine hγ.not_ge (le_of_eq_of_le (by simp [h0]) (le_of_tendsto_of_tendsto t1
    (tendsto_sqrt_nat.const_div_atTop (2 * γ * √N)) ((eventually_ge_atTop N).mono fun n hn => ?_)))
  --> n : ℕ;  hn : N ≤ n  ⊢ (fun x => σ * (approx x z - U z) + γ) n ≤ (fun n => 2 * γ * √↑N / √↑n) n
  have := (hN n hn).2.1
  --> this : 0 < √↑n
  simp only [approx]
  --> ⊢ σ * (W n (√↑n • z) / √↑n - U z) + γ ≤ 2 * γ * √↑N / √↑n
  field_simp
  --> ⊢ σ * (W n (√↑n • z) - √↑n * U z) + √↑n * γ ≤ γ * 2 * √↑N
  linarith [key n hn z (by simp [hρ.le])]

lemma dist_sq_le (y z : E) : dist y z ^ 2 ≤ ∑ i, (y i - z i) ^ 2 := by
  rw [← Real.le_sqrt dist_nonneg (by positivity), dist_pi_le_iff (by positivity)]
  --> ⊢ ∀ (b : Fin 6), dist (y b) (z b) ≤ √(∑ i, (y i - z i) ^ 2)
  exact fun i => Real.abs_le_sqrt (Finset.single_le_sum (fun j _ => sq_nonneg (y j - z j)) (Finset.mem_univ i))

theorem viscosity {σ : ℝ} {U : E → ℝ} {z : E} (hU : ContDiffAt ℝ 2 U z)
    (hmin : ∀ᶠ y in 𝓝 z, σ * (U z - Φ z) ≤ σ * (U y - Φ y))
    (hres : Pick σ fun s => 0 < σ * res U z (vec s)) : 0 < σ * (U z - Φ z) := by
  by_contra! hneg
  --> hneg : σ * (U z - Φ z) ≤ 0  ⊢ False
  have hσ : σ * σ = 1 := by rcases hres.sign with rfl | rfl <;> norm_num
  set B : E → ℝ := fun y => ∑ i, (y i - z i) ^ 2
  have h1 : ∀ᶠ δ : ℝ in 𝓝 0, Pick σ fun s =>
      δ < σ * (res U z (vec s) + σ * δ * res B z (vec s) + res (fun _ => Φ z - U z) z (vec s)) :=
    hres.eventually fun s hs => ContinuousAt.eventually_lt (by fun_prop) (by fun_prop) (by
      --> s : Ctrl;  hs : 0 < σ * res U z (vec s)
      --> ⊢ 0 < σ * (res U z (vec s) + σ * 0 * res B z (vec s) + res (fun x => Φ z - U z) z (vec s))
      rw [show res (fun _ => Φ z - U z) z (vec s) = Φ z - U z by simp [res]]
      --> ⊢ 0 < σ * (res U z (vec s) + σ * 0 * res B z (vec s) + (Φ z - U z))
      linarith)
  --> h1 : ∀ᶠ (δ : ℝ) in 𝓝 0, Pick σ fun s => δ < σ * (res U z (vec s) + σ * δ * res B z (vec s) + res (fun x => Φ z - U z) z (vec s))
  obtain ⟨δ, hδ, h2⟩ := h1.exists_gt
  --> δ : ℝ;  hδ : 0 < δ
  --> h2 : Pick σ fun s => δ < σ * (res U z (vec s) + σ * δ * res B z (vec s) + res (fun x => Φ z - U z) z (vec s))
  refine viscosity_strict (σ := σ) (U := fun y => U y + σ * δ * B y + (Φ z - U z)) (z := z) hδ hδ
    (by simp [B]) (.and ((hmin.prod_inr _).mono fun q hq => ?_) (h2.eventually fun s hs => ?_))
  --> q : ℕ × E;  hq : σ * (U z - Φ z) ≤ σ * (U q.2 - Φ q.2)
  --> ⊢ σ * (Φ q.2 - (U q.2 + σ * δ * B q.2 + (Φ z - U z))) + δ * dist q.2 z ^ 2 ≤ 0
  · have : δ * _ ≤ δ * B q.2 := mul_le_mul_of_nonneg_left (dist_sq_le q.2 z) hδ.le
    --> this : δ * dist q.2 z ^ 2 ≤ δ * B q.2
    linarith [congrArg (· * (δ * B q.2)) hσ]
  --> s : Ctrl
  --> hs : δ < σ * (res U z (vec s) + σ * δ * res B z (vec s) + res (fun x => Φ z - U z) z (vec s))
  --> ⊢ ∀ᶠ (x : ℕ × E) in atTop ×ˢ 𝓝 z, δ < σ * defect (fun y => U y + σ * δ * B y + (Φ z - U z)) (vec s) x.1 x.2
  · refine ((((((tendsto_defect hU _).add ((tendsto_defect (by fun_prop) _).const_mul _)).add
      (tendsto_defect contDiffAt_const _)).const_mul σ)).eventually_const_lt hs).mono fun q hq => hq.trans_eq ?_
    --> q : ℕ × E
    --> hq : δ < σ * (defect U (vec s) q.1 q.2 + σ * δ * defect B (vec s) q.1 q.2 + defect (fun x => Φ z - U z) (vec s) q.1 q.2)
    --> ⊢ σ * (defect U (vec s) q.1 q.2 + σ * δ * defect B (vec s) q.1 q.2 + defect (fun x => Φ z - U z) (vec s) q.1 q.2) = σ * defect … (vec s) q.1 q.2
    simp only [defect]
    ring

def Subgradient (z : E) (p : E →L[ℝ] ℝ) : Prop := ∀ y, Φ z + p (y - z) ≤ Φ y

lemma exists_subgradient (z : E) : ∃ p, Subgradient z p := by
  obtain ⟨f, hf⟩ := geometric_hahn_banach_open_point (x := (z, Φ z)) Φ_convex.convex_strict_epigraph
    (by simpa using isOpen_lt (f := fun q : E × ℝ => Φ q.1) (by fun_prop) continuous_snd) (by simp)
  --> f : StrongDual ℝ (E × ℝ);  hf : ∀ a ∈ {p | p.1 ∈ Set.univ ∧ Φ p.1 < p.2}, f a < f (z, Φ z)
  have e (y : E) (t : ℝ) : f (y, t) = f.comp (.inl ℝ E ℝ) y + t * f (0, 1) := by
    rw [← smul_eq_mul, ← map_smul, ContinuousLinearMap.comp_apply, ← map_add]; /-> ⊢ f (y, t) = f ((ContinuousLinearMap.inl ℝ E ℝ) y + t • (0, 1)) -/ simp
  generalize f.comp (.inl ℝ E ℝ) = g, f (0, 1) = c at e
  --> g : E →L[ℝ] ℝ;  c : ℝ;  e : ∀ (y : E) (t : ℝ), f (y, t) = g y + t * c
  replace hf (y t) (h : Φ y < t) := hf (y, t) ⟨trivial, h⟩
  --> hf : ∀ (y : E) (t : ℝ), Φ y < t → f (y, t) < f (z, Φ z)
  simp only [e] at hf
  --> hf : ∀ (y : E) (t : ℝ), Φ y < t → g y + t * c < g z + Φ z * c
  have hc : 0 < -c := by linarith [hf z _ (lt_add_one _)]
  refine ⟨(-c)⁻¹ • g, fun y => le_of_forall_gt fun t ht => ?_⟩
  --> y : E;  t : ℝ;  ht : Φ y < t  ⊢ Φ z + ((-c)⁻¹ • g) (y - z) < t
  rw [← lt_sub_iff_add_lt']
  --> ⊢ ((-c)⁻¹ • g) (y - z) < t - Φ z
  refine (inv_mul_lt_iff₀ hc (b := g (y - z))).2 ?_
  --> ⊢ g (y - z) < -c * (t - Φ z)
  linarith [hf y t ht, map_sub g y z]

lemma Subgradient.unique {z : E} {p q : E →L[ℝ] ℝ} (hp : Subgradient z p) (hq : Subgradient z q) :
    p = q := by
  suffices ∀ s, p (vec s) = q (vec s) by
    --> this : ∀ (s : Ctrl), p (vec s) = q (vec s)
    refine ContinuousLinearMap.coe_injective ((Pi.basisFun ℝ _).ext fun i => ?_)
    --> i : Fin 6  ⊢ ↑p ((Pi.basisFun ℝ (Fin 6)) i) = ↑q ((Pi.basisFun ℝ (Fin 6)) i)
    rw [show Pi.basisFun ℝ _ i = vec (· = i) by ext j; /-> j : Fin 6  ⊢ (Pi.basisFun ℝ (Fin 6)) i j = vec (fun x => decide (x = i)) j -/ simp [vec, Pi.single_apply]]
    --> ⊢ ↑p (vec fun x => decide (x = i)) = ↑q (vec fun x => decide (x = i))
    exact this _
  intro s
  --> s : Ctrl
  by_contra hs
  --> hs : ¬p (vec s) = q (vec s)  ⊢ False
  have hs := sub_ne_zero.2 hs
  --> hs : p (vec s) - q (vec s) ≠ 0
  obtain ⟨K, hK⟩ := exists_lt_nsmul (a := 2 * (p (vec s) - q (vec s)) ^ 2) (by positivity) (Φ z - (p z + q z) / 2)
  --> K : ℕ;  hK : Φ z - (p z + q z) / 2 < K • (2 * (p (vec s) - q (vec s)) ^ 2)
  have d (a b c : ℝ) : deriv (fun t : ℝ => a + b * t + c * t ^ 2) = fun t => b + 2 * c * t + 0 * t ^ 2 := by
    ext t
    --> t : ℝ  ⊢ deriv (fun t => a + b * t + c * t ^ 2) t = b + 2 * c * t + 0 * t ^ 2
    exact ((((hasDerivAt_id' t).const_mul b).const_add a).fun_add
      ((hasDerivAt_pow 2 t).const_mul c)).deriv.trans (by simp; /-> ⊢ c * (2 * t) = 2 * c * t -/ ring)
  set U : E → ℝ := fun y => Φ z + (p (y - z) + q (y - z)) / 2 + K * (p (y - z) - q (y - z)) ^ 2
  have e (t : ℝ) (v : E) : U (z + t • v) = Φ z + (p v + q v) / 2 * t + K * (p v - q v) ^ 2 * t ^ 2 := by
    simp only [U, add_sub_cancel_left, map_smul, smul_eq_mul]; /-> ⊢ Φ z + (t * p v + t * q v) / 2 + ↑K * (t * p v - t * q v) ^ 2 = … -/ ring
  have e0 : U z = Φ z := by simp [U]
  refine absurd (viscosity (σ := -1) (U := U) (z := z) (by fun_prop) ?_ (.inr ⟨rfl, s, ?_⟩)) (by simp [e0])
  --> ⊢ ∀ᶠ (y : E) in 𝓝 z, -1 * (U z - Φ z) ≤ -1 * (U y - Φ y)
  · have : ∀ᶠ y in 𝓝 z, |K * (p (y - z) - q (y - z))| < 1 / 2 :=
      ContinuousAt.eventually_lt (by fun_prop) (by fun_prop) (by simp)
    filter_upwards [this] with y hy
    --> y : E;  hy : |↑K * (p (y - z) - q (y - z))| < 1 / 2
    rw [e0]
    --> ⊢ -1 * (Φ z - Φ z) ≤ -1 * (U y - Φ y)
    simp only [U]
    --> ⊢ -1 * (Φ z - Φ z) ≤ -1 * (Φ z + (p (y - z) + q (y - z)) / 2 + ↑K * (p (y - z) - q (y - z)) ^ 2 - Φ y)
    rcases le_total (p (y - z)) (q (y - z)) with h | h <;> nlinarith only [hp y, hq y, h, abs_lt.1 hy]
  --> ⊢ (fun s => 0 < -1 * res U z (vec s)) s
  · simp only [res, e, e0, d, nsmul_eq_mul] at hK ⊢
    --> hK : Φ z - (p z + q z) / 2 < ↑K * (2 * (p (vec s) - q (vec s)) ^ 2)
    --> ⊢ 0 < -1 * (Φ z - ((p z + q z) / 2 + 2 * (↑K * (p z - q z) ^ 2) * 0 + 0 * 0 ^ 2) - (2 * (↑K * (p (vec s) - q (vec s)) ^ 2) + 2 * 0 * 0 + 0 * 0 ^ 2))
    linarith

theorem Φ_contDiff : ContDiff ℝ 1 Φ := by
  choose p hp using exists_subgradient
  --> p : E → E →L[ℝ] ℝ;  hp : ∀ (z : E), Subgradient z (p z)
  have hc : Continuous p := by
    refine continuous_iff_ultrafilter.2 fun z l hl => ?_
    --> z : E;  l : Ultrafilter E;  hl : ↑l ≤ 𝓝 z  ⊢ Tendsto p (↑l) (𝓝 (p z))
    have (y : E) : p y ∈ Metric.closedBall 0 1 := by
      have (v : E) : p y v ≤ ‖v‖ := by
        have := (hp y (y + v)).trans (Φ_perm_le 1 (y + v) y _ (le_add_dist (y + v) y))
        --> this : Φ y + (p y) (y + v - y) ≤ Φ y + dist (y + v) y
        simpa using this
      refine mem_closedBall_zero_iff.2 ((p y).opNorm_le_bound zero_le_one fun v => ?_)
      --> v : E  ⊢ ‖(p y) v‖ ≤ 1 * ‖v‖
      simpa [abs_le'] using And.intro (this v) (this (-v))
    obtain ⟨q, -, hq : Tendsto p l (𝓝 q)⟩ := (isCompact_closedBall _ _).ultrafilter_le_nhds (l.map p)
      (tendsto_principal.2 (.of_forall this))
    --> q : E →L[ℝ] ℝ;  hq : Tendsto p (↑l) (𝓝 q)
    refine ((hp z).unique (q := q) fun y => ?_) ▸ hq
    --> y : E  ⊢ Φ z + q (y - z) ≤ Φ y
    have : Continuous fun a : E × (E →L[ℝ] ℝ) => Φ a.1 + a.2 (y - a.1) := by fun_prop
    exact le_of_tendsto' ((this.tendsto (z, q)).comp ((tendsto_id'.2 hl).prodMk_nhds hq)) fun x => hp x y
  refine contDiff_one_iff_hasFDerivAt.2 ⟨p, hc, fun z => .of_isLittleO (.of_bound fun ε hε => ?_)⟩
  --> z : E;  ε : ℝ;  hε : 0 < ε  ⊢ ∀ᶠ (x : E) in 𝓝 z, ‖Φ x - Φ z - (p z) (x - z)‖ ≤ ε * ‖x - z‖
  filter_upwards [Metric.tendsto_nhds.1 (hc.tendsto z) ε hε] with y hy
  --> y : E;  hy : dist (p y) (p z) < ε  ⊢ ‖Φ y - Φ z - (p z) (y - z)‖ ≤ ε * ‖y - z‖
  have : |p y (y - z) - p z (y - z)| ≤ _ := (p y - p z).le_of_opNorm_le (dist_eq_norm (p y) _ ▸ hy.le) (y - z)
  --> this : |(p y) (y - z) - (p z) (y - z)| ≤ ε * ‖y - z‖
  have h1 := hp y z
  --> h1 : Φ y + (p y) (z - y) ≤ Φ z
  have h2 := hp z y
  --> h2 : Φ z + (p z) (y - z) ≤ Φ y
  simp only [Real.norm_eq_abs, abs_le, map_sub] at *
  --> this : -(ε * ‖y - z‖) ≤ (p y) y - (p y) z - ((p z) y - (p z) z) ∧ (p y) y - (p y) z - ((p z) y - (p z) z) ≤ ε * ‖y - z‖
  --> h1 : Φ y + ((p y) z - (p y) y) ≤ Φ z;  h2 : Φ z + ((p z) y - (p z) z) ≤ Φ y
  --> ⊢ -(ε * ‖y - z‖) ≤ Φ y - Φ z - ((p z) y - (p z) z) ∧ Φ y - Φ z - ((p z) y - (p z) z) ≤ ε * ‖y - z‖
  constructor <;> linarith

def grad (z : E) (k : Fin 6) : ℝ := fderiv ℝ Φ z (Pi.single k 1)

lemma Φ_hasFDerivAt (z : E) : HasFDerivAt Φ (fderiv ℝ Φ z) z :=
  (Φ_contDiff.differentiable one_ne_zero z).hasFDerivAt

lemma grad_nonneg (z : E) (k : Fin 6) : 0 ≤ grad z k := by
  refine (hasDerivAt_line0 (Φ_hasFDerivAt z) _).nonneg_of_monotone fun a b h => ?_
  --> a b : ℝ;  h : a ≤ b
  --> ⊢ (fun t => Φ (z + t • Pi.single k 1)) a ≤ (fun t => Φ (z + t • Pi.single k 1)) b
  refine (Φ_perm_le 1 _ _ 0 fun i => ?_).trans_eq (add_zero _)
  --> i : Fin 6  ⊢ (z + a • Pi.single k 1) (1 i) ≤ (z + b • Pi.single k 1) i + 0
  by_cases e : i = k <;> simp [e, h]

lemma grad_le (z : E) (k : Fin 6) {R : ℝ} (hR : 0 < R) (h : R ≤ z 0 - z k) :
    grad z k ≤ Real.exp (-R ^ 2 / 2) := by
  have c : ConvexOn ℝ Set.univ fun t : ℝ => Φ (z + t • Pi.single k 1) :=
    (Φ_convex.translate_right z).comp_linearMap (LinearMap.toSpanSingleton ℝ E (Pi.single k 1))
  have h1 := c.le_slope_of_hasDerivAt trivial trivial (inv_pos.2 hR) (hasDerivAt_line0 (Φ_hasFDerivAt z) _)
  --> h1 : (fderiv ℝ Φ z) (Pi.single k 1) ≤ slope (fun t => Φ (z + t • Pi.single k 1)) 0 R⁻¹
  have h2 := Φ_far k hR.le (z + R⁻¹ • Pi.single k 1) z fun i hi => by simp [hi]
  --> h2 : R * (Φ (z + R⁻¹ • Pi.single k 1) - Φ z) ≤ Real.exp (R * ((z + R⁻¹ • Pi.single k 1) k - z 0) + R ^ 2 / 2 - 1)
  refine h1.trans (le_trans (by simp [slope]) (h2.trans (Real.exp_le_exp.2 ?_)))
  --> ⊢ R * ((z + R⁻¹ • Pi.single k 1) k - z 0) + R ^ 2 / 2 - 1 ≤ -R ^ 2 / 2
  simp only [Pi.add_apply, Pi.smul_apply, Pi.single_eq_same, smul_eq_mul]
  --> ⊢ R * (z k + R⁻¹ * 1 - z 0) + R ^ 2 / 2 - 1 ≤ -R ^ 2 / 2
  nlinarith only [h, hR, mul_inv_cancel₀ hR.ne']

lemma grad_tie (z : E) (i j : Fin 6) (h : z i = z j) : grad z i = grad z j := by
  refine (hasDerivAt_line0 (Φ_hasFDerivAt z) _).unique
    ((hasDerivAt_line0 (Φ_hasFDerivAt z) _).congr_of_eventuallyEq (.of_forall fun t => ?_))
  --> t : ℝ  ⊢ (fun t => Φ (z + t • Pi.single i 1)) t = (fun t => Φ (z + t • Pi.single j 1)) t
  refine (Φ_perm (Equiv.swap i j) _ _ 0 fun k => ?_).trans (add_zero _)
  --> k : Fin 6  ⊢ (z + t • Pi.single i 1) ((Equiv.swap i j) k) = (z + t • Pi.single j 1) k + 0
  simp [Equiv.apply_swap_eq_self h, Pi.single_apply, Equiv.swap_apply_eq_iff]

lemma fderiv_Φ (z v : E) : fderiv ℝ Φ z v = ∑ k, v k * grad z k := by
  conv_lhs => rw [pi_eq_sum_univ' v]
  --> ⊢ (fderiv ℝ Φ z) (∑ i, v i • Pi.single i 1) = ∑ k, v k * grad z k
  simp [grad]

lemma grad_sum (z : E) : ∑ k, grad z k = 1 := by
  have := hasDerivAt_line0 (Φ_hasFDerivAt z) 1
  --> this : HasDerivAt (fun t => Φ (z + t • 1)) ((fderiv ℝ Φ z) 1) 0
  simp only [fun t : ℝ => Φ_perm 1 (z + t • 1) z t (by simp), fderiv_Φ, Pi.one_apply, one_mul] at this
  --> this : HasDerivAt (fun t => Φ z + t) (∑ x, grad z x) 0
  exact this.unique ((hasDerivAt_id _).const_add _)

end Six
end

end

section -- Six.Gauss



/-! The background function, a sum of Gaussian ridges. -/

noncomputable section
namespace Numerics
open Finset Filter Topology Six Real
set_option maxHeartbeats 200000
variable {i n : ℕ} {a b c d x t : ℝ} {z v : E} {u w : Pt} {f g : ℝ → ℝ} {γ : ℝ → E}

lemma gauss_deriv (n : ℕ) (x : ℝ) : HasDerivAt (gauss n) (-(if n = 0 then x else 1) * gauss 0 x) x := by
  unfold gauss
  --> ⊢ HasDerivAt (fun x => if n = 0 then rexp (-(x * x) / 2) / √(2 * π) else (1 - erf (x / √2)) / 2) ((-if n = 0 then x else 1) * if 0 = 0 then rexp (-(x * x) / 2) / √(2 * π) else (1 - erf (x / √2)) / 2) x
  rw [if_pos rfl]; split_ifs
  --> h✝ : n = 0
  --> ⊢ HasDerivAt (fun x => rexp (-(x * x) / 2) / √(2 * π)) (-x * (rexp (-(x * x) / 2) / √(2 * π))) x
  · exact ((((hasDerivAt_id' x).fun_mul (hasDerivAt_id' x)).fun_neg.div_const 2).exp.div_const _).congr_deriv (by ring)
  --> h✝ : ¬n = 0  ⊢ HasDerivAt (fun x => (1 - erf (x / √2)) / 2) (-1 * (rexp (-(x * x) / 2) / √(2 * π))) x
  · have := ((show Continuous fun t : ℝ => exp (-t ^ 2) by fun_prop).integral_hasStrictDerivAt 0 (x / √2)).hasDerivAt
    --> this : HasDerivAt (fun u => ∫ (x : ℝ) in 0..u, rexp (-x ^ 2)) (rexp (-(x / √2) ^ 2)) (x / √2)
    refine ((((this.comp x ((hasDerivAt_id' x).div_const √2)).const_mul (2 / √π)).const_sub 1).div_const 2).congr_deriv ?_
    --> ⊢ -(2 / √π * (rexp (-(x / √2) ^ 2) * (1 / √2))) / 2 = -1 * (rexp (-(x * x) / 2) / √(2 * π))
    simp [div_pow, ← sq, neg_div]; /-> ⊢ 2 / √π * (rexp (-(x ^ 2 / 2)) * (√2)⁻¹) / 2 = rexp (-(x ^ 2 / 2)) / (√2 * √π) -/ field_simp

lemma tail_anti : Antitone (gauss 1) :=
  antitone_of_hasDerivAt_nonpos (gauss_deriv 1) fun x => by simp [gauss]; /-> ⊢ 0 ≤ rexp (-(x * x) / 2) / (√2 * √π) -/ positivity

lemma tail_nonneg (h : 0 ≤ x) : 0 ≤ gauss 1 x := by
  have := MeasureTheory.setIntegral_mono_set (integrable_exp_neg_mul_sq one_pos).integrableOn
    (.of_forall fun _ => exp_nonneg _) (Set.Ioc_subset_Ioi_self (b := 0) (a := x / √2)).eventuallyLE
  --> this : ∫ (x : ℝ) in Set.Ioc 0 (x / √2), rexp (-1 * x ^ 2) ≤ ∫ (x : ℝ) in Set.Ioi 0, rexp (-1 * x ^ 2)
  rw [integral_gaussian_Ioi, ← intervalIntegral.integral_of_le (by positivity)] at this
  --> this : ∫ (x : ℝ) in 0..x / √2, rexp (-1 * x ^ 2) ≤ √(π / 1) / 2
  simp only [neg_mul, one_mul, div_one] at this
  --> this : ∫ (x : ℝ) in 0..x / √2, rexp (-x ^ 2) ≤ √π / 2
  grw [gauss, if_neg one_ne_zero, erf, this]
  --> ⊢ 0 ≤ (1 - 2 / √π * (√π / 2)) / 2
  field_simp; /-> ⊢ 0 * 2 ≤ 1 - 1 -/ simp

def ramp (x : ℝ) : ℝ := gauss 0 x - x * gauss 1 x

lemma ramp_deriv (x : ℝ) : HasDerivAt ramp (-gauss 1 x) x :=
  ((gauss_deriv 0 x).sub ((hasDerivAt_id' x).mul (gauss_deriv 1 x))).congr_deriv (by simp)

lemma gauss_neg (x : ℝ) : gauss 0 (-x) = gauss 0 x := by simp [gauss]

lemma ramp_neg (x : ℝ) : ramp (-x) = ramp x + x := by
  have := intervalIntegral.integral_comp_neg (a := 0) (b := -(x / √2)) fun t => exp (-t ^ 2)
  --> this : ∫ (x : ℝ) in 0..-(x / √2), rexp (-(-x) ^ 2) = ∫ (x : ℝ) in - -(x / √2)..-0, rexp (-x ^ 2)
  simp only [neg_sq, neg_neg, neg_zero, intervalIntegral.integral_symm 0 (x / √2)] at this
  --> this : ∫ (x : ℝ) in 0..-(x / √2), rexp (-x ^ 2) = -∫ (x : ℝ) in 0..x / √2, rexp (-x ^ 2)
  simp [ramp, gauss, erf, neg_div, this]; ring

@[fun_prop] lemma gauss_cont : Continuous (gauss n) := Differentiable.continuous fun x => (gauss_deriv n x).differentiableAt

@[fun_prop] lemma ramp_smooth : ContDiff ℝ 2 ramp :=
  smooth_two ramp_deriv (fun x => (gauss_deriv 1 x).fun_neg) (by simpa using gauss_cont)

/-- The scores with linear coordinates `w`. -/
def scores (w : Pt) : E := fun i => dot (Z i) w
def ridge (i : ℕ) (z : E) : ℝ := ∑ j : Fin 6, rho i j * z j
def bg (z : E) : ℝ := z 0 + ∑ i ∈ range 5, kap i / 3 * ramp (ridge i z)
def dbg (z v : E) : ℝ := v 0 + ∑ i ∈ range 5, kap i / 3 * (-gauss 1 (ridge i z) * ridge i v)
def resbg (z v : E) : ℝ := ∑ i ∈ range 5, kap i / 3 * (1 - ridge i v ^ 2) * gauss 0 (ridge i z)

lemma dot_RG : dot (RG i) w = ridge i (scores w) := by
  simp only [dot, RG, ridge, scores, sum_range (n := 6), sum_mul, mul_sum, mul_assoc]; /-> ⊢ ∑ x ∈ range 14, ∑ x_1, rho i ↑x_1 * (Z (↑x_1) x * w x) = ∑ j, ∑ i_1 ∈ range 14, rho i ↑j * (Z (↑j) i_1 * w i_1) -/ exact sum_comm

lemma ridge_eq (h : i < 5) : ridge i z = z 0 + z 1 - 2 * z ⟨i + 1, by omega⟩ := by
  interval_cases i <;> simp [ridge, rho, Fin.sum_univ_six] <;> ring

lemma bg_smooth : ContDiff ℝ 2 bg := by unfold bg ridge; /-> ⊢ ContDiff ℝ 2 fun z => z 0 + ∑ i ∈ range 5, kap i / 3 * ramp (∑ j, rho i ↑j * z j) -/ fun_prop

lemma ridge_deriv (h : HasDerivAt γ v t) : HasDerivAt (fun t => ridge i (γ t)) (ridge i v) t :=
  HasDerivAt.fun_sum fun j _ => (hasDerivAt_pi.1 h j).const_mul _

lemma bg_deriv (h : HasDerivAt γ v t) : HasDerivAt (fun t => bg (γ t)) (dbg (γ t) v) t :=
  (hasDerivAt_pi.1 h 0).fun_add (HasDerivAt.fun_sum fun i _ => ((ramp_deriv _).comp t (ridge_deriv (i := i) h)).const_mul _)

lemma Jet2.add : Jet2 f a b → Jet2 g c d → Jet2 (fun t => f t + g t) (a + c) (b + d)
  | ⟨_, a, b, c⟩, ⟨_, d, e, f⟩ => ⟨_, (a.and d).mono fun _ h => h.1.add h.2, by simp [b, e], c.add f⟩

lemma Jet2.congr (h : g =ᶠ[𝓝 0] f) : Jet2 f a b → Jet2 g a b
  | ⟨k, a, b⟩ => ⟨k, (a.and h.eventuallyEq_nhds).mono fun _ h => h.1.congr_of_eventuallyEq h.2, b⟩

lemma Jet2.deriv : Jet2 f a b → deriv f 0 = a ∧ deriv (deriv f) 0 = b
  | ⟨_, a, b, c⟩ => ⟨b ▸ a.self_of_nhds.deriv, (c.congr_of_eventuallyEq (a.mono fun _ h => h.deriv)).deriv⟩

lemma bg_jet (z v : E) :
    Jet2 (fun t => bg (z + t • v)) (dbg z v) (∑ i ∈ range 5, kap i / 3 * (gauss 0 (ridge i z) * ridge i v * ridge i v)) := by
  have l (t) := ((hasDerivAt_id' (𝕜 := ℝ) t).smul_const v).const_add z
  --> l : ∀ (t : ℝ), HasDerivAt (fun x => z + x • v) (1 • v) t
  simp only [one_smul] at l
  --> l : ∀ (t : ℝ), HasDerivAt (fun x => z + x • v) v t
  exact ⟨_, .of_forall fun t => bg_deriv (l t), by simp, ((HasDerivAt.fun_sum (u := range 5) fun i _ =>
    (((gauss_deriv 1 _).comp 0 (ridge_deriv (i := i) (l 0))).neg.mul_const (ridge i v)).const_mul (kap i / 3)).const_add (v 0)).congr_deriv (by simp)⟩

lemma res_add_bg {U : E → ℝ} (h : Jet2 (fun t => U (z + t • z)) a b) (k : Jet2 (fun t => U (z + t • v)) c d) :
    res (fun z => U z + bg z) z v = res U z v + resbg z v := by
  rw [res, res, h.deriv.1, k.deriv.2, (h.add (bg_jet z z)).deriv.1, (k.add (bg_jet z v)).deriv.2]
  --> ⊢ U z + bg z - (a + dbg z z) - (d + ∑ i ∈ range 5, kap i / 3 * (gauss 0 (ridge i z) * ridge i v * ridge i v)) = U z - a - d + resbg z v
  simp only [bg, dbg, resbg, ramp, sum_range_succ, sum_range_zero]; ring

/-- The permutations of the scores that preserve the background. -/
def Sym (p : Equiv.Perm (Fin 6)) : Prop := p = 1 ∨ p = .swap 0 1 ∨ p = .swap 2 3 ∨ p = .swap 3 4 ∨ p = .swap 4 5

lemma Sym.bg {p} (h : Sym p) (z : E) (c : ℝ) : bg (fun i => z (p i) + c) = bg z + c := by
  have := ramp_neg (z 0 - z 1)
  --> this : ramp (-(z 0 - z 1)) = ramp (z 0 - z 1) + (z 0 - z 1)
  rcases h with rfl | rfl | rfl | rfl | rfl <;>
    simp [Numerics.bg, sum_range_succ, ridge_eq, kap, Equiv.swap_apply_def] <;> ring_nf at this ⊢ <;> linarith

lemma Sym.resbg {p} (h : Sym p) (z v : E) (c d : ℝ) (ha : a = 1 ∨ a = -1) :
    resbg (fun i => z (p i) + c) (fun i => a * v (p i) + d) = resbg z v := by
  rcases h with rfl | rfl | rfl | rfl | rfl <;>
    simp [Numerics.resbg, sum_range_succ, ridge_eq, kap, Equiv.swap_apply_def, gauss] <;> rcases ha with rfl | rfl <;> ring_nf

lemma res_perm {U : E → ℝ} {p : Equiv.Perm (Fin 6)} (h : ∀ᶠ y in 𝓝 z, ∀ c, U (fun i => y (p i) + c) = U y)
    (c d : ℝ) (ha : a = 1 ∨ a = -1) : res U (fun i => z (p i) + c) (fun i => a * v (p i) + d) = res U z v := by
  have e (v : E) (a d : ℝ) : (fun t : ℝ => U ((fun i => z (p i) + c) + t • fun i => a * v (p i) + d)) =ᶠ[𝓝 0]
      fun t => U (z + (a * t) • v) := by
    refine ((Continuous.tendsto' (f := fun t => z + (a * t) • v) (by fun_prop) 0 z (by simp)).eventually h).mono
      fun t h => .trans (congrArg U ?_) (h (c + t * d))
    --> t : ℝ;  h : ∀ (c : ℝ), (U fun i => (z + (a * t) • v) (p i) + c) = U (z + (a * t) • v)
    --> ⊢ ((fun i => z (p i) + c) + t • fun i => a * v (p i) + d) = fun i => (z + (a * t) • v) (p i) + (c + t * d)
    ext; simp; /-> x✝ : Fin 6  ⊢ z (p x✝) + c + t * (a * v (p x✝) + d) = z (p x✝) + a * t * v (p x✝) + (c + t * d) -/ ring
  have e1 := (e z 1 c).deriv_eq
  --> e1 : deriv (fun t => U ((fun i => z (p i) + c) + t • fun i => 1 * z (p i) + c)) 0 = deriv (fun t => U (z + (1 * t) • z)) 0
  have m (f : ℝ → ℝ) : deriv (fun t => f (a * t)) = fun t => a * deriv f (a * t) := funext (deriv_comp_mul_left a f)
  simp only [one_mul] at e1
  --> e1 : deriv (fun t => U ((fun i => z (p i) + c) + t • fun i => z (p i) + c)) 0 = deriv (fun t => U (z + t • z)) 0
  rw [res, res, h.self_of_nhds, e1, (e v a d).deriv.deriv_eq, m fun t => U (z + t • v), deriv_const_mul_field, m]
  --> ⊢ U z - deriv (fun t => U (z + t • z)) 0 - a * (fun t => a * deriv (deriv fun t => U (z + t • v)) (a * t)) 0 = U z - deriv (fun t => U (z + t • z)) 0 - deriv (deriv fun t => U (z + t • v)) 0
  rcases ha with rfl | rfl <;> simp

end Numerics
end

end

section -- Six.Gram


/-! The terms of a run add up to its differential operator. -/

noncomputable section
namespace Numerics
open Finset
set_option maxHeartbeats 200000
variable {e g i j k m n r t L : ℕ} {a b x : ℝ} {u : Pt} {f h : ℝ → ℝ}

def act (F : ℕ → ℕ → ℝ → ℝ) (L : ℕ) (u : Pt) : ℝ :=
  tensor L fun k a => (∑ j ∈ range 3, F k j (u k) * atom a j (u k)) / fac k 1 1 0 k (u k) ^ 2

def second (L : ℕ) (u w : Pt) : ℝ := dot (fun k => -2 * dn w k * vel u w k / D u k) (jet L [·] u) +
  dot (vel u w) fun m => dot (vel u w) (jet L [·, m] u)

def oper (r L : ℕ) (u : Pt) : ℝ := D u (rJ r) * dot (rl r) (Y u) * jet L [] u + rc3 r * jet L [rJ r] u +
  dot (vel u (ra r)) (jet L [·] u) + rc2 r * second L u (rw r)

def Degree (n : ℕ) (f : ℝ → ℝ) : Prop := ∃ P : Polynomial ℝ, P.natDegree ≤ n ∧ ∀ x ≠ 0, f x = P.eval x

lemma Degree.const : Degree n fun _ => a := ⟨.C a, by simp⟩

lemma Degree.mul : Degree m f → Degree n h → Degree (m + n) fun x => f x * h x
  | ⟨P, a, b⟩, ⟨Q, c, d⟩ => ⟨P * Q, Polynomial.natDegree_mul_le_of_le a c, by simp +contextual [b, d]⟩

open Polynomial in
lemma Degree.fac (he : e ≤ 2) : Degree 5 (fac n e a b k) := by
  have l {e} (he : e ≤ 2) (a b : ℝ) : Degree 2 fun x => (a + b * x) ^ e := ⟨(C a + C b * X) ^ e, by compute_degree!, by simp⟩
  have p {e} (he : e ≤ 2) : Degree 2 (pw3 e) := ⟨X ^ e, by simpa, by simp +contextual [pw3]⟩
  refine .mul (m := 3) (.mul (m := 1) ?_ (p (by split_ifs <;> omega))) (l (by split_ifs <;> omega) _ _)
  --> ⊢ Degree 1 fun x => if k = n then a + b * x else 1
  split_ifs
  --> h✝ : k = n  ⊢ Degree 1 fun x => a + b * x
  exacts [⟨C a + C b * X, by compute_degree!, by simp⟩, .const]

open Polynomial in
lemma Degree.gfun : Degree 10 (gfun r t k j) := by
  have s {a} : Degree 10 fun x => a * Numerics.fac k 1 1 0 k x ^ 2 := by
    simp only [sq]; /-> ⊢ Degree 10 fun x => a * (Numerics.fac k 1 1 0 k x * Numerics.fac k 1 1 0 k x) -/ exact .mul (m := 0) .const ((fac one_le_two).mul (fac one_le_two))
  have e {y} : fe y ≤ 2 := by grind [fe]
  unfold Numerics.gfun sfun ofun
  generalize (if k = t / 14 % 14 then fnu _ else 0) + _ = n
  --> n : ℕ  ⊢ (long)
  split_ifs
  --> h✝¹ : t < 980;  h✝ : j = n
  --> ⊢ Degree 10 fun x => Numerics.fac (t / 14 % 14) (fe (2 * (t / 196))) (fa r (2 * (t / 196)) (t / 14 % 14)) (fb r (2 * (t / 196)) (t / 14 % 14)) k x * Numerics.fac (t % 14) (fe (2 * (t / 196) + 1)) (fa r (2 * (t / 196) + 1) (t % 14)) (fb r (2 * (t / 196) + 1) (t % 14)) k x
  exacts [(fac e).mul (fac e), .const, ⟨∑ i ∈ range 7, monomial i (oq _ j i),
    natDegree_sum_le_of_forall_le _ _ fun i hi => (natDegree_monomial_le _).trans (by grind),
    fun x _ => by simp only [eval_finset_sum, eval_monomial]; rfl⟩, s, s]

lemma exists_nodes (b k : ℕ) (x : ℝ) (h : if LO b k = UP b k then x = LO b k / 4096 else x ≠ 0) :
    ∃ w : Pt, ∀ f, Degree 10 f → f x = ∑ n ∈ range (nodes b k), f (nodeat b k n) * w n := by
  unfold nodes nodeat
  --> ⊢ ∃ w, ∀ (f : ℝ → ℝ), Degree 10 f → f x = ∑ n ∈ range (if LO b k = UP b k then 1 else 11), f (if LO b k = UP b k then ↑(LO b k) / 4096 else ↑(n + 1)) * w n
  split_ifs at h ⊢
  --> h✝ : LO b k = UP b k;  h : x = ↑(LO b k) / 4096
  --> ⊢ ∃ w, ∀ (f : ℝ → ℝ), Degree 10 f → f x = ∑ x ∈ range 1, f (↑(LO b k) / 4096) * w x
  · exact ⟨1, by simp [h]⟩
  --> h✝ : ¬LO b k = UP b k;  h : x ≠ 0
  --> ⊢ ∃ w, ∀ (f : ℝ → ℝ), Degree 10 f → f x = ∑ x ∈ range 11, f ↑(x + 1) * w x
  refine ⟨fun n => (Lagrange.basis (range 11) (fun n => ((n + 1 : ℕ) : ℝ)) n).eval x, fun f ⟨P, d, e⟩ => ?_⟩
  --> f : ℝ → ℝ;  x✝ : Degree 10 f;  P : Polynomial ℝ;  d : P.natDegree ≤ 10
  --> e : ∀ (x : ℝ), x ≠ 0 → f x = Polynomial.eval x P
  --> ⊢ f x = ∑ x_1 ∈ range 11, f ↑(x_1 + 1) * (fun n => Polynomial.eval x (Lagrange.basis (range 11) (fun n => ↑(n + 1)) n)) x_1
  rw [e x h, Lagrange.eq_interpolate (f := P) (s := range 11) (v := fun n => ((n + 1 : ℕ) : ℝ)) (by simp [Set.InjOn])
    ((P.degree_le_of_natDegree_le d).trans_lt (by decide))]
  --> ⊢ Polynomial.eval x ((Lagrange.interpolate (range 11) fun n => ↑(n + 1)) fun i => Polynomial.eval (↑(i + 1)) P) = …
  simp [Polynomial.eval_finset_sum, e, Nat.cast_add_one_ne_zero]

lemma gram_zero {α : Type} (S K : Finset ℕ) (I : ℕ → Finset α) (c : Pt) (G : ℕ → ℕ → α → ℝ) (w : ℕ → α → ℝ)
    (h : ∑ s ∈ S, ∑ t ∈ S, c s * c t * ∏ k ∈ K, ∑ i ∈ I k, G s k i * G t k i = 0) :
    ∑ t ∈ S, c t * ∏ k ∈ K, ∑ i ∈ I k, G t k i * w k i = 0 := by
  simp only [prod_sum, mul_sum, prod_mul_distrib, sum_comm (t := K.pi I)] at h ⊢
  --> h : ∑ y ∈ K.pi I, ∑ x ∈ S, ∑ x_1 ∈ S, c x * c x_1 * ((∏ x_2 ∈ K.attach, G x (↑x_2) (y ↑x_2 ⋯)) * ∏ x ∈ K.attach, G x_1 (↑x) (y ↑x ⋯)) = 0
  --> ⊢ ∑ y ∈ K.pi I, ∑ x ∈ S, c x * ((∏ x_1 ∈ K.attach, G x (↑x_1) (y ↑x_1 ⋯)) * ∏ x ∈ K.attach, w (↑x) (y ↑x ⋯)) = 0
  simp only [mul_mul_mul_comm (c _) (c _), ← sum_mul_sum, sum_mul_self_eq_zero_iff] at h
  --> h : ∀ i ∈ K.pi I, ∑ i_1 ∈ S, c i_1 * ∏ x ∈ K.attach, G i_1 (↑x) (i ↑x ⋯) = 0
  exact sum_eq_zero fun p hp => by simp only [← mul_assoc, ← sum_mul, h p hp, zero_mul]

lemma sum_digits (n m : ℕ) (h : 0 < m) (g : ℕ → ℕ → ℝ) :
    ∑ x ∈ range (m * n), g (x / m) (x % m) = ∑ f ∈ range n, ∑ i ∈ range m, g f i :=
  sum_enum (T := id) (by simp [mul_comm]) (fun x hx => ⟨Nat.div_lt_of_lt_mul hx, Nat.mod_lt _ h, by grind⟩) g

def ratio (e : ℕ) (x : ℝ) : ℝ := if e = 0 then x⁻¹ else if e = 1 then 1 else x

lemma base_eq : b0 (fam k) + b1 (fam k) * u k = if k = 1 then B0 + B1 * u 1 else 1 := by
  simp only [b0, b1, show fam k = 1 ↔ k = 1 by unfold fam; split_ifs <;> omega]; /-> ⊢ (if k = 1 then B0 else 1) + (if k = 1 then B1 else 0) * u k = if k = 1 then B0 + B1 * u 1 else 1 -/ split_ifs <;> simp [*]

lemma Dom.fac_ne (h : Dom u) : fac k 1 1 0 k (u k) ≠ 0 := by
  have := h.pos
  --> this : 0 < B0 + B1 * u 1
  refine mul_ne_zero ?_ (pow_ne_zero _ ?_)
  --> ⊢ (if k = k then 1 + 0 * u k else 1) * pw3 (if dc k = k + 2 then 1 else 1) (u k) ≠ 0
  · by_cases c : u k = 0 <;> simp [pw3, c]
  --> ⊢ b0 (fam k) + b1 (fam k) * u k ≠ 0
  · rw [base_eq]; /-> ⊢ (if k = 1 then B0 + B1 * u 1 else 1) ≠ 0 -/ split_ifs <;> positivity

lemma Dom.prod_fac (h : Dom u) (hn : n < 14) (he : e ≤ 2) :
    ∏ k ∈ range 14, fac n e a b k (u k) / fac k 1 1 0 k (u k) = (a + b * u n) * ratio e (D u n) := by
  have h := h.pos.ne'
  --> h : B0 + B1 * u 1 ≠ 0
  have p (e) (he : e ≤ 2) (x : ℝ) : pw3 e x / pw3 1 x = ratio e x ∧ (x ≠ 0 → x ^ e / x = ratio e x) := by
    by_cases c : x = 0 <;> interval_cases e <;> simp [pw3, ratio, c, sq]
  rw [prod_eq (g := fun k => (if k = n then a + b * u k else 1) * (if dc n = k + 2 then ratio e (u k) else 1) *
    if k = 1 then if dc n = 1 ∨ dc n = 2 then ratio e (B0 + B1 * u 1) else 1 else 1)]
  --> ⊢ (∏ i ∈ range 14, ((if i = n then a + b * u i else 1) * if dc n = i + 2 then ratio e (u i) else 1) * if i = 1 then if dc n = 1 ∨ dc n = 2 then ratio e (B0 + B1 * u 1) else 1 else 1) = (a + b * u n) * ratio e (D u n)
  · rw [prod_mul_distrib, prod_mul_distrib, D, denu]
    --> ⊢ (((∏ x ∈ range 14, if x = n then a + b * u x else 1) * ∏ x ∈ range 14, if dc n = x + 2 then ratio e (u x) else 1) * ∏ x ∈ range 14, if x = 1 then … else 1) = (a + b * u n) * ratio e (if dc n = 0 then 1 else if dc n = 1 then B0 + B1 * u 1 else if dc n = 2 then u 0 * (B0 + B1 * u 1) else u 1)
    have := dc_lt n
    --> this : dc n < 4
    interval_cases dc n <;> interval_cases e <;> simp [hn, ratio] <;> ring
  --> ⊢ ∀ i < 14, fac n e a b i (u i) / fac i 1 1 0 i (u i) = ((if i = n then a + b * u i else 1) * if dc n = i + 2 then ratio e (u i) else 1) * if i = 1 then if dc n = 1 ∨ dc n = 2 then ratio e (B0 + B1 * u 1) else 1 else 1
  intro k _
  --> k : ℕ;  a✝ : k < 14
  --> ⊢ fac n e a b k (u k) / fac k 1 1 0 k (u k) = ((if k = n then a + b * u k else 1) * if dc n = k + 2 then ratio e (u k) else 1) * if k = 1 then … else 1
  simp only [fac, base_eq, mul_div_mul_comm, ite_self, pow_one, zero_mul, add_zero, div_one]
  --> ⊢ (if k = n then a + b * u k else 1) * (pw3 (if dc n = k + 2 then e else 1) (u k) / pw3 1 (u k)) * (((if k = 1 then B0 + B1 * u 1 else 1) ^ if dc n = 1 ∨ dc n = 2 then e else 1) / if k = 1 then B0 + B1 * u 1 else 1) = …
  rw [(p _ (by split_ifs <;> omega) _).1, (p _ (by split_ifs <;> omega) _).2 (by split_ifs <;> simp [h])]
  --> ⊢ (if k = n then a + b * u k else 1) * ratio (if dc n = k + 2 then e else 1) (u k) * ratio (if dc n = 1 ∨ dc n = 2 then e else 1) … = …
  refine congrArg₂ _ (congrArg _ ?_) ?_ <;> split_ifs <;> simp [ratio]

def factor (r y n : ℕ) (u : Pt) : ℝ := (fa r y n + fb r y n * u n) * ratio (fe y) (D u n)

lemma Dom.act_sfun (h : Dom u) (hm : m < 14) (hn : n < 14) : slive r i g m n * act (sfun r g m n) L u =
    sco r i g m n * (factor r (2 * g) m u * factor r (2 * g + 1) n u *
      jet L (.replicate (fnu (2 * g + 1)) n ++ .replicate (fnu (2 * g)) m) u) := by
  trans slive r i g m n * (factor r (2 * g) m u * factor r (2 * g + 1) n u *
      jet L (.replicate (fnu (2 * g + 1)) n ++ .replicate (fnu (2 * g)) m) u)
  swap
  --> ⊢ slive r i g m n * … = sco r i g m n * (factor r (2 * g) m u * factor r (2 * g + 1) n u * jet L (List.replicate (fnu (2 * g + 1)) n ++ List.replicate (fnu (2 * g)) m) u)
  · unfold slive; split_ifs with c
    --> c : sco r i g m n = 0 ∨ fa r (2 * g) m = 0 ∧ fb r (2 * g) m = 0 ∨ fa r (2 * g + 1) n = 0 ∧ fb r (2 * g + 1) n = 0
    --> ⊢ 0 * (factor r (2 * g) m u * factor r (2 * g + 1) n u * jet L (List.replicate (fnu (2 * g + 1)) n ++ List.replicate (fnu (2 * g)) m) u) = sco r i g m n * (factor r (2 * g) m u * factor r (2 * g + 1) n u * jet L (List.replicate (fnu (2 * g + 1)) n ++ List.replicate (fnu (2 * g)) m) u)
    · rcases c with c | c | c <;> simp [c, factor]
    --> c : ¬(sco r i g m n = 0 ∨ fa r (2 * g) m = 0 ∧ fb r (2 * g) m = 0 ∨ fa r (2 * g + 1) n = 0 ∧ fb r (2 * g + 1) n = 0)
    --> ⊢ … = sco r i g m n * (factor r (2 * g) m u * factor r (2 * g + 1) n u * jet L (List.replicate (fnu (2 * g + 1)) n ++ List.replicate (fnu (2 * g)) m) u)
    · rfl
  --> ⊢ … = slive r i g m n * …
  have e {y} : fe y ≤ 2 := by grind [fe]
  rw [factor, factor, ← h.prod_fac hm e, ← h.prod_fac hn e, jet, tensor, mul_sum]
  --> ⊢ … = slive r i g m n * ∑ i ∈ range (ln L), ((∏ k ∈ range 14, fac m (fe (2 * g)) (fa r (2 * g) m) (fb r (2 * g) m) k (u k) / fac k 1 1 0 k (u k)) * ∏ k ∈ range 14, fac n (fe (2 * g + 1)) (fa r (2 * g + 1) n) (fb r (2 * g + 1) n) k (u k) / fac k 1 1 0 k (u k)) * (flt (XW (lb L + i)) * ∏ k ∈ range 14, atom (fam k * 256 + dig L i k) (List.count k …) (u k))
  refine congrArg _ (sum_eq fun q _ => ?_)
  --> q : ℕ;  x✝ : q < ln L
  --> ⊢ flt (XW (lb L + q)) * ∏ k ∈ range 14, (fun k a => (∑ j ∈ range 3, sfun r g m n k j (u k) * atom a j (u k)) / fac k 1 1 0 k (u k) ^ 2) k (fam k * 256 + dig L q k) = … * (flt (XW (lb L + q)) * ∏ k ∈ range 14, atom (fam k * 256 + dig L q k) … (u k))
  rw [mul_left_comm _ (flt _), ← prod_mul_distrib, ← prod_mul_distrib]
  --> ⊢ … = flt (XW (lb L + q)) * ∏ x ∈ range 14, fac m (fe (2 * g)) (fa r (2 * g) m) (fb r (2 * g) m) x (u x) / fac x 1 1 0 x (u x) * (fac n (fe (2 * g + 1)) (fa r (2 * g + 1) n) (fb r (2 * g + 1) n) x (u x) / fac x 1 1 0 x (u x)) * atom (fam x * 256 + dig L q x) (List.count x …) (u x)
  refine congrArg _ (prod_eq fun k _ => ?_)
  --> k : ℕ;  x✝ : k < 14
  --> ⊢ … = fac m (fe (2 * g)) (fa r (2 * g) m) (fb r (2 * g) m) k (u k) / fac k 1 1 0 k (u k) * (fac n (fe (2 * g + 1)) (fa r (2 * g + 1) n) (fb r (2 * g + 1) n) k (u k) / fac k 1 1 0 k (u k)) * atom (fam k * 256 + dig L q k) (List.count k …) (u k)
  simp only [sfun, ite_mul, zero_mul, sum_ite_eq']
  rw [if_pos (by grind [fnu]), show List.count k _ = (if k = m then fnu (2 * g) else 0) + if k = n then fnu (2 * g + 1) else 0 by grind]
  ring

lemma Dom.sum_sfun (h : Dom u) (hJ : rJ r < 14) : ∑ t ∈ range 980, gco r i t * act (gfun r t) L u =
    if i = 0 then oper r L u else D u (rJ r) * (rc r (i - 1) * jet L [] u) := by
  have a := sum_digits (14 * 5) 14 (by simp) fun x n => slive r i (x / 14) (x % 14) n * act (sfun r (x / 14) (x % 14) n) L u
  --> a : ∑ x ∈ range (14 * (14 * 5)), slive r i (x / 14 / 14) (x / 14 % 14) (x % 14) * act (sfun r (x / 14 / 14) (x / 14 % 14) (x % 14)) L u = ∑ f ∈ range (14 * 5), ∑ i_1 ∈ range 14, slive r i (f / 14) (f % 14) i_1 * act (sfun r (f / 14) (f % 14) i_1) L u
  have b := sum_digits 5 14 (by simp) fun g m => ∑ n ∈ range 14, slive r i g m n * act (sfun r g m n) L u
  --> b : ∑ x ∈ range (14 * 5), ∑ n ∈ range 14, slive r i (x / 14) (x % 14) n * act (sfun r (x / 14) (x % 14) n) L u = ∑ f ∈ range 5, ∑ i_1 ∈ range 14, ∑ n ∈ range 14, slive r i f i_1 n * act (sfun r f i_1 n) L u
  refine .trans (sum_eq fun t ht => ?_) ((a.trans b).trans ?_)
  --> t : ℕ;  ht : t < 980
  --> ⊢ gco r i t * act (gfun r t) L u = slive r i (t / 14 / 14) (t / 14 % 14) (t % 14) * act (sfun r (t / 14 / 14) (t / 14 % 14) (t % 14)) L u
  · unfold gco gfun; /-> ⊢ (if t < 980 then slive r i (t / 196) (t / 14 % 14) (t % 14) else if tpart r (t - 980) = i then -flt (tw r (t - 980)) else 0) * act (fun k j x => if t < 980 then sfun r (t / 196) (t / 14 % 14) (t % 14) k j x else if vinv (tview r (t - 980)) k < 5 then ofun (tgo r (t - 980) (vinv (tview r (t - 980)) k)) k j x else one 0 j * fac k 1 1 0 k x ^ 2) L u = … -/ simp only [if_pos ht, Nat.div_div_eq_div_mul]
  --> ⊢ ∑ f ∈ range 5, ∑ i_1 ∈ range 14, ∑ n ∈ range 14, slive r i f i_1 n * act (sfun r f i_1 n) L u = …
  rw [sum_eq fun g _ => sum_eq fun m hm => sum_eq fun n hn => h.act_sfun hm hn]
  --> ⊢ ∑ i_1 ∈ range 5, ∑ i_2 ∈ range 14, ∑ i_3 ∈ range 14, sco r i i_1 i_2 i_3 * (factor r (2 * i_1) i_2 u * factor r (2 * i_1 + 1) i_3 u * jet L (List.replicate (fnu (2 * i_1 + 1)) i_3 ++ List.replicate (fnu (2 * i_1)) i_2) u) = …
  simp only [sum_range_succ _ 4, sum_range_succ _ 3, sum_range_succ _ 2, sum_range_succ _ 1, sum_range_one]
  split_ifs with c
  swap; simp [sco, Nat.pos_of_ne_zero c, ite_and, hJ, factor, fa, fb, fe, fnu, ratio, h.last]; /-> c : ¬i = 0  ⊢ rc r (i - 1) * (D u (rJ r) * jet L [] u) = D u (rJ r) * (rc r (i - 1) * jet L [] u) -/ ring
  --> c : i = 0  ⊢ (long)
  have d (w k) : ∑ j ∈ range 14, den k j * w j = dn w k := rfl
  simp [sco, c, ite_and, hJ, factor, fa, fb, fe, fnu, ratio, d]
  simp only [oper, second, dot, mul_add (rc2 r), mul_sum, sum_mul, vel, Y]
  rw [add_right_comm, add_assoc]
  refine congrArg₂ _ (congrArg₂ _ (congrArg₂ _ ?_ rfl) ?_) (congrArg₂ _ ?_ (sum_eq fun _ _ => ?_)) <;>
    exact sum_eq fun _ h => by (try rw [if_pos h]); ring

variable [Fact Facts]

lemma gram_spec (hr : r < NR) (hi : i < 6) (hu : In (rbox r) u) (hg : Generic (rbox r) u) :
    ∑ t ∈ range (980 + rnt r), gco r i t * act (gfun r t) L u = 0 := by
  have h := F.gram r hr i hi
  --> h : gram r i = 1
  unfold gram at h
  extract_lets -underBinder n T GV GZ at h
  --> n : ℕ;  T : ℕ → ℕ;  GV : ℕ → ℕ → ℕ → ℕ → ℝ;  GZ : ℕ → ℕ → ℕ → ℕ
  obtain ⟨a, b, c, h⟩ := flag.1 h
  --> a : ∀ k < n, T k < 980 + rnt r ∧ (k = 0 ∨ T (k - 1) < T k ∨ T (k - 1) = T k ∧ T (k - 1) < T k)
  --> b : ∀ k < n, gco r i (T k) ≠ 0;  c : (∑ t ∈ range (980 + rnt r), if gco r i t ≠ 0 then 1 else 0) = n
  --> h : (∑ s ∈ range n, ∑ t ∈ range n, if ∏ k ∈ range 14, ∑ j ∈ range 3, GZ s k j * GZ t k j = 0 then 0 else gco r i (T s) * gco r i (T t) * ∏ k ∈ range 14, ∑ j ∈ range 3, ∑ n ∈ range (nodes (rbox r) k), GV s k j n * GV t k j n) = 0
  have := sum_picks (gco r i · ≠ 0) T T c a b (by simp) fun t => gco r i t * act (gfun r t) L u
  --> this : ∑ k ∈ range n, gco r i (T k) * act (gfun r (T k)) L u = ∑ x ∈ range (980 + rnt r), if gco r i x ≠ 0 then gco r i x * act (gfun r x) L u else 0
  refine .trans (sum_eq fun t _ => by simp +contextual) (this.symm.trans ?_)
  --> ⊢ ∑ k ∈ range n, gco r i (T k) * act (gfun r (T k)) L u = 0
  choose! w hw using fun k (hk : k < 14) => exists_nodes (rbox r) k (u k) (by
    --> k : ℕ;  hk : k < 14
    --> ⊢ if LO (rbox r) k = UP (rbox r) k then u k = ↑(LO (rbox r) k) / 4096 else u k ≠ 0
    have := (F.box.2 _ (F.slots r hr).1).2 k hk
    --> this : LO (rbox r) k ≤ UP (rbox r) k ∧ UP (rbox r) k ≤ Numerics.hi (fam k)
    split_ifs with e
    --> e : LO (rbox r) k = UP (rbox r) k  ⊢ u k = ↑(LO (rbox r) k) / 4096
    exacts [hu.fixed hk e, (hg k hk (by omega)).ne'])
  --> w : ℕ → Pt
  --> hw : ∀ k < 14, ∀ (f : ℝ → ℝ), Degree 10 f → f (u k) = ∑ n ∈ range (nodes (rbox r) k), f (nodeat (rbox r) k n) * w k n
  simp only [act, tensor, mul_sum, mul_left_comm (gco ..)]
  --> ⊢ ∑ x ∈ range n, ∑ x_1 ∈ range (ln L), flt (XW (lb L + x_1)) * (gco r i (T x) * ∏ x_2 ∈ range 14, (∑ j ∈ range 3, gfun r (T x) x_2 j (u x_2) * atom (fam x_2 * 256 + dig L x_1 x_2) j (u x_2)) / fac x_2 1 1 0 x_2 (u x_2) ^ 2) = 0
  refine sum_comm.trans (sum_zero fun q _ => ?_)
  --> q : ℕ;  x✝ : q < ln L
  --> ⊢ ∑ x ∈ range n, flt (XW (lb L + q)) * (gco r i (T x) * ∏ x_1 ∈ range 14, (∑ j ∈ range 3, gfun r (T x) x_1 j (u x_1) * atom (fam x_1 * 256 + dig L q x_1) j (u x_1)) / fac x_1 1 1 0 x_1 (u x_1) ^ 2) = 0
  rw [← mul_sum]
  --> ⊢ flt (XW (lb L + q)) * ∑ i_1 ∈ range n, gco r i (T i_1) * ∏ x ∈ range 14, (∑ j ∈ range 3, gfun r (T i_1) x j (u x) * atom (fam x * 256 + dig L q x) j (u x)) / fac x 1 1 0 x (u x) ^ 2 = 0
  refine mul_eq_zero_of_right _ (.trans (sum_eq fun t _ => congrArg _ (prod_eq fun k hk => ?_))
    (gram_zero (range n) (range 14) (fun k => range 3 ×ˢ range (nodes (rbox r) k)) (fun t => gco r i (T t))
      (fun t k p => GV t k p.1 p.2) (fun k p => w k p.2 * atom (fam k * 256 + dig L q k) p.1 (u k) / fac k 1 1 0 k (u k) ^ 2)
      (.trans (sum_eq fun s _ => sum_eq fun t _ => ?_) h)))
  --> t : ℕ;  x✝ : t < n;  k : ℕ;  hk : k < 14
  --> ⊢ (∑ j ∈ range 3, gfun r (T t) k j (u k) * atom (fam k * 256 + dig L q k) j (u k)) / fac k 1 1 0 k (u k) ^ 2 = ∑ i ∈ range 3 ×ˢ range (nodes (rbox r) k), GV t k i.1 i.2 * (w k i.2 * atom (fam k * 256 + dig L q k) i.1 (u k) / fac k 1 1 0 k (u k) ^ 2)
  · simp only [sum_product, hw k hk _ .gfun, sum_mul, sum_div, GV, mul_assoc, mul_div_assoc]
    --> ⊢ ∑ x ∈ range 3, ∑ x_1 ∈ range (nodes (rbox r) k), gfun r (T t) k x (nodeat (rbox r) k x_1) * (w k x_1 * (atom (fam k * 256 + dig L q k) x (u k) / fac k 1 1 0 k (u k) ^ 2)) = ∑ x ∈ range 3, ∑ x_1 ∈ range (nodes (rbox r) k), (if x_1 < nodes (rbox r) k then gfun r (T t) k x (nodeat (rbox r) k x_1) else 0) * (w k x_1 * (atom (fam k * 256 + dig L q k) x (u k) / fac k 1 1 0 k (u k) ^ 2))
    exact sum_eq fun _ _ => sum_eq fun _ h => by rw [if_pos h]
  --> s : ℕ;  x✝¹ : s < n;  t : ℕ;  x✝ : t < n
  --> ⊢ gco r i (T s) * gco r i (T t) * ∏ k ∈ range 14, ∑ i ∈ range 3 ×ˢ range (nodes (rbox r) k), GV s k i.1 i.2 * GV t k i.1 i.2 = if ∏ k ∈ range 14, ∑ j ∈ range 3, GZ s k j * GZ t k j = 0 then 0 else gco r i (T s) * gco r i (T t) * ∏ k ∈ range 14, ∑ j ∈ range 3, ∑ n ∈ range (nodes (rbox r) k), GV s k j n * GV t k j n
  simp only [sum_product, right_eq_ite_iff, prod_eq_zero_iff (M₀ := ℕ), sum_eq_zero_iff]
  --> ⊢ (∃ a ∈ range 14, ∀ i ∈ range 3, GZ s a i * GZ t a i = 0) → gco r i (T s) * gco r i (T t) * ∏ x ∈ range 14, ∑ x_1 ∈ range 3, ∑ x_2 ∈ range (nodes (rbox r) x), GV s x x_1 x_2 * GV t x x_1 x_2 = 0
  refine fun ⟨k, hk, e⟩ => mul_eq_zero_of_right _ (prod_eq_zero hk (sum_eq_zero fun j hj => sum_eq_zero fun n hn => ?_))
  --> a : ∀ k < n✝, T k < 980 + rnt r ∧ (k = 0 ∨ T (k - 1) < T k ∨ T (k - 1) = T k ∧ T (k - 1) < T k)
  --> b : ∀ k < n✝, gco r i (T k) ≠ 0;  c : (∑ t ∈ range (980 + rnt r), if gco r i t ≠ 0 then 1 else 0) = n✝
  --> h : (∑ s ∈ range n✝, ∑ t ∈ range n✝, …) = 0;  this : ∑ k ∈ range n✝, … = …;  x✝² : s < n✝
  --> x✝¹ : t < n✝;  x✝ : ∃ a ∈ range 14, ∀ i ∈ range 3, GZ s a i * GZ t a i = 0;  k : ℕ;  hk : k ∈ range 14
  --> e : ∀ i ∈ range 3, GZ s k i * GZ t k i = 0;  j : ℕ;  hj : j ∈ range 3
  --> hn : n ∈ range (nodes (rbox r) k)  ⊢ GV s k j n * GV t k j n = 0
  refine mul_eq_zero.2 ((mul_eq_zero.1 (e j hj)).imp ?_ ?_) <;> exact fun e => by simpa using sum_eq_zero_iff.1 e n hn

theorem sum_terms (hr : r < NR) (hu : In (rbox r) u) (hg : Generic (rbox r) u) :
    ∑ t ∈ range (rnt r), flt (tw r t) * act (gfun r (980 + t)) (vl (tview r t)) u =
      oper r (rlist r 0) u + D u (rJ r) * ∑ i ∈ range 5, rc r i * jet (rlist r (i + 1)) [] u := by
  obtain ⟨hb, -, hJ, -⟩ := F.slots r hr
  --> hb : rbox r < NBOX;  hJ : rJ r < 14
  have h := sum_zero fun i hi => gram_spec (L := rlist r i) hr hi hu hg
  --> h : ∑ i ∈ range 6, ∑ t ∈ range (980 + rnt r), gco r i t * act (gfun r t) (rlist r i) u = 0
  simp only [sum_range_add, sum_add_distrib, (hu.dom hb).sum_sfun hJ] at h
  --> h : (∑ x ∈ range 6, if x = 0 then oper r (rlist r x) u else D u (rJ r) * (rc r (x - 1) * jet (rlist r x) [] u)) + ∑ x ∈ range 6, ∑ x_1 ∈ range (rnt r), gco r x (980 + x_1) * act (gfun r (980 + x_1)) (rlist r x) u = 0
  rw [sum_comm, sum_eq (n := rnt r) (g := fun t => -(flt (tw r t) * act (gfun r (980 + t)) (vl (tview r t)) u)), sum_range_succ'] at h
  --> h : ((∑ k ∈ range 5, if k + 1 = 0 then oper r (rlist r (k + 1)) u else D u (rJ r) * (rc r (k + 1 - 1) * jet (rlist r (k + 1)) [] u)) + if 0 = 0 then oper r (rlist r 0) u else D u (rJ r) * (rc r (0 - 1) * jet (rlist r 0) [] u)) + ∑ i ∈ range (rnt r), -(flt (tw r i) * act (gfun r (980 + i)) (vl (tview r i)) u) = 0
  · simp [← mul_sum] at h; /-> h : D u (rJ r) * ∑ i ∈ range 5, rc r i * jet (rlist r (i + 1)) [] u + oper r (rlist r 0) u + -∑ x ∈ range (rnt r), flt (tw r x) * act (gfun r (980 + x)) (vl (tview r x)) u = 0 -/ linarith
  --> h : … + ∑ y ∈ range (rnt r), ∑ x ∈ range 6, gco r x (980 + y) * act (gfun r (980 + y)) (rlist r x) u = 0
  --> ⊢ ∀ i < rnt r, ∑ x ∈ range 6, gco r x (980 + i) * act (gfun r (980 + i)) (rlist r x) u = -(flt (tw r i) * act (gfun r (980 + i)) (vl (tview r i)) u)
  intro t ht
  --> t : ℕ;  ht : t < rnt r
  --> ⊢ ∑ x ∈ range 6, gco r x (980 + t) * act (gfun r (980 + t)) (rlist r x) u = -(flt (tw r t) * act (gfun r (980 + t)) (vl (tview r t)) u)
  obtain ⟨-, a, b, -⟩ := F.terms r hr t ht
  --> a : tpart r t < 6;  b : vl (tview r t) = rlist r (tpart r t)
  simp [gco, a, b]

end Numerics
end

end

section -- Six.Cell



/-! `Ψ` is the signed difference between the solution and `Φ`, and `μ` is its gradient.
These are the conditions that it satisfies at a minimum, on the boundary of a cell and inside it. -/

noncomputable section
namespace Numerics
open Finset Filter Topology Six
set_option maxHeartbeats 200000
variable [Fact Facts] {c i k L : ℕ} {a b t : ℝ} {z : E} {f u v w : Pt} {γ : ℝ → Pt}

def X (u : Pt) : E := scores (Y u)
def Ψ (u : Pt) : ℝ := sg * (jet 0 [] u + (bg (X u) - Φ (X u)))
def tilt (z : E) (j : Fin 6) : ℝ := one 0 j - ∑ i ∈ range 5, kap i / 3 * gauss 1 (ridge i z) * rho i j - grad z j
def μ (u : Pt) : Pt := fun k => sg * (gradY u k + ∑ j, tilt (X u) j * Z j k)
def Least (u : Pt) : Prop := ∀ c < 21, ∀ v, In c v → Ψ u ≤ Ψ v
def Tan (c : ℕ) (w : Pt) : Prop := ∀ k < 14, LO c k = UP c k → w k = LO c k / 4096 * dn w k
def Flat (c : ℕ) (u : Pt) : Prop := ∀ k < 14, LO c k = UP c k → u k = LO c k / 4096
def lin (c : ℕ) (z : E) : Pt := fun k => (∑ i, z i * AM c i k) / Am c
def Over (c : ℕ) (z : E) (u : Pt) : Prop := In c u ∧ ∃ a, X u = fun i => z i + a
def sol (c : ℕ) (z : E) : ℝ := jet 0 [] (Classical.epsilon (Over c z))
def Pos (c : ℕ) (u : Pt) (v : E) : Prop := 0 < sg * (res (sol c) (X u) v + resbg (X u) v)

structure Inside (c : ℕ) (u : Pt) : Prop where
  lt : c < 21
  mem : In c u
  strict : ∀ k < 14, LO c k ≠ UP c k → LO c k / 4096 < u k ∧ u k < UP c k / 4096

lemma dot_μ : dot (μ u) w = sg * (dot (gradY u) w + ∑ j, tilt (X u) j * scores w j) := by
  simp only [dot, μ, scores, mul_assoc, ← mul_sum, add_mul, sum_add_distrib, sum_mul, sum_comm (t := univ)]

lemma Agree.scores_eq (h : Agree v w) : scores v = scores w := funext fun _ => h.dot _
lemma In.flat (h : In c u) : Flat c u := fun _ => h.fixed

lemma diff_perm {p} (h : Sym p) (z : E) (a : ℝ) : bg (fun i => z (p i) + a) - Φ (fun i => z (p i) + a) = bg z - Φ z := by
  rw [h.bg, Φ_perm p.symm _ z a (by simp)]; /-> ⊢ bg z + a - (Φ z + a) = bg z - Φ z -/ ring

lemma Tan.vanish (h : Tan c w) (e : ∀ n < 14, ∑ k ∈ range 14, f k * PJ c 3 k n = 0) : dot f w = 0 := by
  have this (t) : Agree w fun k => dot (PJ c t k) w := by
    induction t with
    --> ⊢ Agree w fun k => dot (PJ c 0 k) w
    | zero => intro k hk; /-> k : ℕ;  hk : k < 14  ⊢ w k = (fun k => dot (PJ c 0 k) w) k -/ simp [dot, PJ, hk]
    | succ t ih =>
      --> ih : Agree w fun k => dot (PJ c t k) w  ⊢ Agree w fun k => dot (PJ c (t + 1) k) w
      intro k hk
      --> k : ℕ;  hk : k < 14  ⊢ w k = (fun k => dot (PJ c (t + 1) k) w) k
      by_cases e : LO c k = UP c k
      swap; /-> e : ¬LO c k = UP c k -/ simp [dot, PJ.eq_1 c (t + 1), hk, e]
      --> e : LO c k = UP c k
      have : dn w k = den k 0 * w 0 + den k 1 * w 1 + den k 13 * w 13 := by
        have := dc_lt k
        --> this : dc k < 4
        simp only [dn_eq, den]; interval_cases dc k <;> simp [add_comm]
      rw [h k hk e, this, ih 0, ih 1, ih 13] <;> simp [dot, PJ.eq_1 c (t + 1), e, mul_assoc, add_mul, sum_add_distrib, ← mul_sum]
  rw [(this 3).dot]
  --> ⊢ (dot f fun k => dot (PJ c 3 k) w) = 0
  simp only [dot, mul_sum, ← mul_assoc]
  --> ⊢ ∑ k ∈ range 14, ∑ x ∈ range 14, f k * PJ c 3 k x * w x = 0
  exact sum_comm.trans (sum_zero fun n hn => by rw [← sum_mul, e n hn, zero_mul])

lemma Tan.wall (h : Tan c w) (e : ∀ n < 14, ∑ j ∈ range 14, (Z k j - Z (k + 1) j - f j) * PJ c 3 j n = 0) :
    dot (Z k) w - dot (Z (k + 1)) w = dot f w := by
  simpa [dot, sub_mul, sub_eq_zero] using h.vanish e

lemma ell_lo (h : k < 14) : dot (ell c (2 * k)) w = w k - LO c k / 4096 * dn w k := by
  simp [dn, dot, ell, show ¬28 ≤ 2 * k by omega, sub_mul, h, mul_sum, mul_assoc]
lemma ell_up (h : k < 14) : dot (ell c (2 * k + 1)) w = UP c k / 4096 * dn w k - w k := by
  simp [dn, dot, ell, show ¬27 ≤ 2 * k by omega, sub_mul, h, mul_sum, mul_assoc, Nat.mul_add_div]

lemma ell_Y (h : u 13 = 1) (hk : k < 14) : dot (ell c (2 * k)) (Y u) = (u k - LO c k / 4096) * D u k ∧
    dot (ell c (2 * k + 1)) (Y u) = (UP c k / 4096 - u k) * D u k := by
  simp [ell_lo hk, ell_up hk, dn_Y h, Y, sub_mul]

lemma dot_lin : dot f (lin c z) = (∑ i, z i * dot f (AM c i)) / Am c := by
  simp only [dot, lin, ← mul_div_assoc, ← sum_div, mul_sum, mul_left_comm (f _), sum_comm (t := univ)]

lemma lin_smul : lin c (t • z) = t • lin c z := by ext; /-> ⊢ lin c (t • z) x✝ = (t • lin c z) x✝ -/ simp [lin, mul_assoc, ← mul_sum, mul_div_assoc]

lemma vel_eq (h : u 13 = 1) (e : Agree v (a • w + b • Y u)) : dot (vel u v) f = a * dot (vel u w) f := by
  rw [dot, dot, mul_sum]
  --> ⊢ ∑ k ∈ range 14, vel u v k * f k = ∑ i ∈ range 14, a * (vel u w i * f i)
  refine sum_eq fun k hk => ?_
  --> k : ℕ;  hk : k < 14  ⊢ vel u v k * f k = a * (vel u w k * f k)
  rw [vel, vel, dn, e.dot, dot_add, dot_smul, dot_smul, ← dn, ← dn, dn_Y h, e k hk]
  --> ⊢ ((a • w + b • Y u) k - u k * (a * dn w k + b * D u k)) / D u k * f k = a * ((w k - u k * dn w k) / D u k * f k)
  simp [Y]; /-> ⊢ (a * w k + b * (u k * D u k) - u k * (a * dn w k + b * D u k)) / D u k * f k = … -/ ring

lemma second_eq (h : u 13 = 1) (e : Agree v (a • w)) : second L u v = a ^ 2 * second L u w := by
  simp only [second, vel_eq h (v := v) (b := 0) (by simpa using e)]
  --> ⊢ ((dot (fun k => -2 * dn v k * vel u v k / D u k) fun x => jet L [x] u) + a * dot (vel u w) fun m => a * dot (vel u w) fun x => jet L [x, m] u) = a ^ 2 * ((dot (fun k => -2 * dn w k * vel u w k / D u k) fun x => jet L [x] u) + dot (vel u w) fun m => dot (vel u w) fun x => jet L [x, m] u)
  simp only [dot, mul_add, mul_sum _ _ (a ^ 2), mul_sum _ (fun _ => _ * (a * _)) a]
  --> ⊢ ∑ x ∈ range 14, -2 * dn v x * vel u v x / D u x * jet L [x] u + ∑ i ∈ range 14, a * (vel u w i * (a * ∑ x ∈ range 14, vel u w x * jet L [x, i] u)) = ∑ i ∈ range 14, a ^ 2 * (-2 * dn w i * vel u w i / D u i * jet L [i] u) + ∑ i ∈ range 14, a ^ 2 * (vel u w i * ∑ x ∈ range 14, vel u w x * jet L [x, i] u)
  refine congrArg₂ _ (sum_eq fun k hk => ?_) (sum_eq fun k hk => by ring)
  --> k : ℕ;  hk : k < 14
  --> ⊢ -2 * dn v k * vel u v k / D u k * jet L [k] u = a ^ 2 * (-2 * dn w k * vel u w k / D u k * jet L [k] u)
  simp [vel, dn, e.dot, dot_smul, e k hk]; /-> ⊢ -(2 * (a * dot (den k) w) * ((a * w k - u k * (a * dot (den k) w)) / D u k)) / D u k * jet L [k] u = a ^ 2 * (-(2 * dot (den k) w * ((w k - u k * dot (den k) w) / D u k)) / D u k * jet L [k] u) -/ ring

lemma Dom.slide (h : Dom u) (e : ∀ k < 14, D u k ≠ 0 → v k = u k) : D v = D u ∧ Agree (Y u) (Y v) := by
  have : D v = D u := by ext; /-> x✝ : ℕ  ⊢ D v x✝ = D u x✝ -/ rw [D, D, e 0, e 1] <;> simp [D, denu, h.pos.ne']
  exact ⟨this, fun k hk => by by_cases c : D u k = 0 <;> simp [Y, this, c, e k hk]⟩

lemma Flat.last (h : Flat c u) (hc : c < 21) : u 13 = 1 := by
  obtain ⟨a, b⟩ := F.box.2 c (cell_lt hc)
  --> a : LO c 13 = 4096;  b : ∀ k < 14, LO c k ≤ UP c k ∧ UP c k ≤ hi (fam k)
  have : _ ∧ UP c 13 ≤ 4096 := b 13 (by simp)
  --> this : LO c 13 ≤ UP c 13 ∧ UP c 13 ≤ 4096
  simp [h 13 (by simp) (by omega), a]

lemma Flat.tan (h : Flat c u) (hc : c < 21) : Tan c (Y u) := fun k hk e => by rw [dn_Y (h.last hc), Y, h k hk e]

lemma Dom.congr (h : Dom u) (e : Agree (Y u) (Y v)) : jet 0 [] u = jet 0 [] v ∧ Ψ u = Ψ v ∧ μ u = μ v := by
  unfold Ψ μ X
  --> ⊢ jet 0 [] u = jet 0 [] v ∧ sg * (jet 0 [] u + (bg (scores (Y u)) - Φ (scores (Y u)))) = sg * (jet 0 [] v + (bg (scores (Y v)) - Φ (scores (Y v)))) ∧ (fun k => sg * (gradY u k + ∑ j, tilt (scores (Y u)) j * Z (↑j) k)) = fun k => sg * (gradY v k + ∑ j, tilt (scores (Y v)) j * Z (↑j) k)
  simp only [e.scores_eq, (h.same e).gradY_eq, jet_same (h.same e) [] (by simp), and_self]

lemma X_cont : Continuous X := continuous_pi fun _ => Y_cont

lemma Ψ_cont : Continuous Ψ :=
  continuous_const.mul (jet_cont0.add ((bg_smooth.continuous.comp' X_cont).sub (Φ_cont.comp' X_cont)))

lemma Dom.μ_cont (h : Dom u) (w : Pt) : ContinuousAt (fun u => dot (μ u) w) u := by
  have := Φ_contDiff.continuous_fderiv one_ne_zero
  --> this : Continuous (fderiv ℝ Φ)
  have : Continuous fun z => ∑ j, tilt z j * scores w j := by unfold tilt ridge grad; /-> ⊢ Continuous fun z => ∑ j, (one 0 ↑j - ∑ i ∈ range 5, kap i / 3 * gauss 1 (∑ j, rho i ↑j * z j) * rho i ↑j - (fderiv ℝ Φ z) (Pi.single j 1)) * scores w j -/ fun_prop
  simp only [dot_μ]
  --> ⊢ ContinuousAt (fun u => sg * (dot (gradY u) w + ∑ j, tilt (X u) j * scores w j)) u
  exact ((h.gradY_cont w).add (this.comp' X_cont).continuousAt).const_mul sg

lemma Dom.Ψ_deriv (h : Dom u) (e : γ 0 = u) (d : ∀ k < 14, HasDerivAt (γ · k) (v k) 0) :
    HasDerivAt (fun t => Ψ (γ t)) (dot (μ u) (dY u v)) 0 := by
  subst e
  --> h : Dom (γ 0)  ⊢ HasDerivAt (fun t => Ψ (γ t)) (dot (μ (γ 0)) (dY (γ 0) v)) 0
  have x : HasDerivAt (fun t => X (γ t)) (scores (dY (γ 0) v)) 0 := hasDerivAt_pi.2 fun i => Y_deriv _ d
  refine (((jet_deriv 0 [] (by simp) d).add ((bg_deriv x).sub ((Φ_hasFDerivAt _).comp_hasDerivAt 0 x))).const_mul sg).congr_deriv ?_
  --> ⊢ sg * ((dot v fun m => jet 0 [m] (γ 0)) + (dbg (X (γ 0)) (scores (dY (γ 0) v)) - (fderiv ℝ Φ (X (γ 0))) (scores (dY (γ 0) v)))) = dot (μ (γ 0)) (dY (γ 0) v)
  rw [dot_μ, h.gradY_eq, fderiv_Φ]
  --> ⊢ sg * (dot (gradY (γ 0)) (dY (γ 0) v) + (dbg (X (γ 0)) (scores (dY (γ 0) v)) - ∑ k, scores (dY (γ 0) v) k * grad (X (γ 0)) k)) = sg * (dot (gradY (γ 0)) (dY (γ 0) v) + ∑ j, tilt (X (γ 0)) j * scores (dY (γ 0) v) j)
  generalize scores _ = v, X _ = z
  --> d : ∀ k < 14, HasDerivAt (fun x => γ x k) (v✝ k) 0
  --> x : HasDerivAt (fun t => X (γ t)) (scores (dY (γ 0) v✝)) 0;  v z : E
  --> ⊢ sg * (dot (gradY (γ 0)) (dY (γ 0) v✝) + (dbg z v - ∑ k, v k * grad z k)) = sg * (dot (gradY (γ 0)) (dY (γ 0) v✝) + ∑ j, tilt z j * v j)
  simp only [dbg, tilt, ridge.eq_1 _ v, Fin.sum_univ_six, sum_range_succ, sum_range_zero]
  norm_num [-mul_eq_mul_left_iff]; ring

lemma lin_tan (hc : c < 21) (z : E) : Tan c (lin c z) ∧ lin c z 13 = 0 := by
  have h (i : Fin 6) := ((F.inv c hc).2.2.2.2.1 i i.2).1
  --> h : ∀ (i : Fin 6), AM c (↑i) 13 = 0 ∧ ∀ k < 14, LO c k ≠ UP c k ∨ AM c (↑i) k = ↑(LO c k) / 4096 * ∑ n ∈ range 14, den k n * AM c (↑i) n
  refine ⟨fun k hk e => ?_, by simp [lin, h]⟩
  --> k : ℕ;  hk : k < 14;  e : LO c k = UP c k  ⊢ lin c z k = ↑(LO c k) / 4096 * dn (lin c z) k
  rw [dn, dot_lin, lin, ← mul_div_assoc, mul_sum]
  --> ⊢ (∑ i, z i * AM c (↑i) k) / Am c = (∑ i, ↑(LO c k) / 4096 * (z i * dot (den k) (AM c ↑i))) / Am c
  simp only [fun i => ((h i).2 k hk).neg_resolve_left e, dot, mul_left_comm (z _)]

lemma scores_lin (hc : c < 21) (z : E) : ∃ a, ∀ j, scores (lin c z) j = z j + a := by
  obtain ⟨p, -, -, -, h, -⟩ := F.inv c hc
  --> p : 0 < Am c
  --> h : ∀ i < 6, (AM c i 13 = 0 ∧ ∀ k < 14, LO c k ≠ UP c k ∨ AM c i k = ↑(LO c k) / 4096 * ∑ n ∈ range 14, den k n * AM c i n) ∧ ∀ j < 6, ∑ k ∈ range 14, (Z j k - Z 0 k) * AM c i k = Am c * (one i j - one i 0)
  refine ⟨dot (Z 0) (lin c z) - z 0, fun j => ?_⟩
  --> j : Fin 6  ⊢ scores (lin c z) j = z j + (dot (Z 0) (lin c z) - z 0)
  have e (i : Fin 6) : dot (Z j - Z 0) (AM c i) = _ := (h i i.2).2 j j.2
  --> e : ∀ (i : Fin 6), dot (Z ↑j - Z 0) (AM c ↑i) = Am c * (one ↑i ↑j - one (↑i) 0)
  have : dot (Z j - Z 0) (lin c z) = z j - z 0 := by simp [dot_lin, e, mul_sub, Fin.val_inj]; /-> ⊢ (z j * Am c - z 0 * Am c) / Am c = z j - z 0 -/ field_simp
  rw [dot_comm, dot_sub, dot_comm, dot_comm _ (Z 0)] at this
  --> this : dot (Z ↑j) (lin c z) - dot (Z 0) (lin c z) = z j - z 0
  unfold scores; /-> ⊢ dot (Z ↑j) (lin c z) = z j + (dot (Z 0) (lin c z) - z 0) -/ linarith

lemma Over.Y_eq (h : Over c z u) (hc : c < 21) (hk : k < 14) : Y u k = lin c z k + AM c 6 k / Am c := by
  obtain ⟨p, -, -, s, -, e⟩ := F.inv c hc
  --> p : 0 < Am c;  s : ∀ k < 14, ∑ i ∈ range 6, AM c i k = 0
  --> e : ∀ j < 14, ∀ n < 14, ∑ k ∈ range 14, (∑ i ∈ range 6, AM c i j * Z i k + AM c 6 j * one 13 k - Am c * one j k) * PJ c 3 k n = 0
  obtain ⟨h, a, x⟩ := h
  --> h : In c u;  a : ℝ;  x : X u = fun i => z i + a
  have e := (h.flat.tan hc).vanish (e k hk)
  --> e : dot (fun k_1 => ∑ i ∈ range 6, AM c i k * Z i k_1 + AM c 6 k * one 13 k_1 - Am c * one k k_1) (Y u) = 0
  have x (i : Fin 6) : ∑ n ∈ range 14, Z i n * Y u n = z i + a := congrFun x i
  simp only [dot, sub_mul, add_mul, sum_sub_distrib, sum_add_distrib, sum_mul, sum_comm (t := range 6), mul_assoc, ← mul_sum] at e
  --> e : ∑ x ∈ range 6, AM c x k * ∑ i ∈ range 14, Z x i * Y u i + AM c 6 k * ∑ i ∈ range 14, one 13 i * Y u i - Am c * ∑ i ∈ range 14, one k i * Y u i = 0
  simp only [sum_range (n := 6)] at s e
  --> s : ∀ k < 14, ∑ i, AM c (↑i) k = 0
  --> e : ∑ i, AM c (↑i) k * ∑ i_1 ∈ range 14, Z (↑i) i_1 * Y u i_1 + … - … = 0
  simp [x, mul_add, sum_add_distrib, ← sum_mul, s k hk, hk, show Y u 13 = 1 by simp [Y, h.flat.last hc]] at e
  --> e : ∑ x, AM c (↑x) k * z x + AM c 6 k - Am c * Y u k = 0
  simp only [lin, mul_comm (z _)]; field_simp; /-> ⊢ Y u k * Am c = ∑ x, AM c (↑x) k * z x + AM c 6 k -/ linarith

lemma Over.sol_eq (h : Over c z u) (hc : c < 21) : sol c z = jet 0 [] u :=
  ((h.1.dom (cell_lt hc)).congr fun _ hk => (h.Y_eq hc hk).trans ((Classical.epsilon_spec ⟨u, h⟩).Y_eq hc hk).symm).1.symm

lemma In.over (h : In c u) : Over c (X u) u := ⟨h, 0, by simp⟩

lemma In.ell_nonneg (h : In c u) (hc : c < 21) (hi : i < 28) : 0 ≤ dot (ell c i) (Y u) := by
  have d := h.dom (cell_lt hc)
  --> d : Dom u
  obtain ⟨k, e⟩ := i.even_or_odd'
  --> k : ℕ;  e : i = 2 * k ∨ i = 2 * k + 1
  have hk : k < 14 := by omega
  rcases e with rfl | rfl <;> simp only [ell_Y d.last hk] <;> exact mul_nonneg (by linarith [h k hk]) (d.D_nonneg k)

lemma In.eventually {α : Type} {l : Filter α} (h : In c u) (hc : c < 21) (w : α → Pt) (hw : Tendsto w l (𝓝 0))
    (ok : ∀ s, Ok u (w s)) (act : ∀ i < 28, dot (ell c i) (Y u) = 0 → ∀ᶠ s in l, 0 ≤ dot (ell c i) (w s)) :
    ∀ᶠ s in l, In c (mv u (w s)) ∧ Agree (Y (mv u (w s))) (Y u + w s) := by
  have d := h.dom (cell_lt hc)
  --> d : Dom u
  have p (f) {a : ℝ} (h : 0 < a) : ∀ᶠ s in l, 0 < a + dot f (w s) :=
    ((Continuous.tendsto' (f := (a + dot f ·)) (by unfold dot; fun_prop) 0 a (by simp [dot])).comp hw).eventually_const_lt h
  have a (i) (hi : i < 28) : ∀ᶠ s in l, 0 ≤ dot (ell c i) (Y u) + dot (ell c i) (w s) := by
    rcases (h.ell_nonneg hc hi).eq_or_lt' with e | e
    --> e : dot (ell c i) (Y u) = 0
    exacts [by simpa [e] using act i hi e, (p _ e).mono fun _ => le_of_lt]
  filter_upwards [eventually_lt a, eventually_lt (n := 14) fun k _ => eventually_imp_distrib_left.2 (@p (den k) (D u k))] with s a b
  --> s : α;  a : ∀ k < 28, 0 ≤ dot (ell c k) (Y u) + dot (ell c k) (w s)
  --> b : ∀ k < 14, 0 < D u k → 0 < D u k + dot (den k) (w s)
  have pos (k) (hk : k < 14) := (d.D_nonneg k).eq_or_lt'.imp ((ok s).2 k hk) (b k hk)
  --> pos : ∀ k < 14, w s k = u k * dn (w s) k ∨ 0 < D u k + dot (den k) (w s)
  have y {k} := Y_mv (k := k) (ok s).1 fun k hk e => (pos k hk).resolve_right e.not_gt
  --> y : ∀ {k : ℕ}, k < 14 → D (mv u (w s)) k = D u k + dn (w s) k ∧ Y (mv u (w s)) k = Y u k + w s k
  refine ⟨fun k hk => ?_, fun k hk => (y hk).2⟩
  --> k : ℕ;  hk : k < 14  ⊢ ↑(LO c k) / 4096 ≤ mv u (w s) k ∧ mv u (w s) k ≤ ↑(UP c k) / 4096
  rcases pos k hk with e | e
  --> e : w s k = u k * dn (w s) k
  · simpa [mv, e] using h k hk
  --> e : 0 < D u k + dot (den k) (w s)
  have l := ell_Y (c := c) (u := mv u (w s)) (by simpa [Y, (ok s).1, d.last] using (@y 13 (by simp)).2) hk
  --> hw : Tendsto w l✝ (𝓝 0)
  --> act : ∀ i < 28, dot (ell c i) (Y u) = 0 → ∀ᶠ (s : α) in l✝, 0 ≤ dot (ell c i) (w s)
  --> p : ∀ (f : Pt) {a : ℝ}, 0 < a → ∀ᶠ (s : α) in l✝, 0 < a + dot f (w s)
  --> a✝ : ∀ i < 28, ∀ᶠ (s : α) in l✝, 0 ≤ dot (ell c i) (Y u) + dot (ell c i) (w s)
  --> l : dot (ell c (2 * k)) (Y (mv u (w s))) = (mv u (w s) k - ↑(LO c k) / 4096) * D (mv u (w s)) k ∧ dot (ell c (2 * k + 1)) (Y (mv u (w s))) = (↑(UP c k) / 4096 - mv u (w s) k) * D (mv u (w s)) k
  simp only [Agree.dot (w := Y u + w s) fun k hk => (y hk).2, dot_add, (y hk).1] at l
  --> l : dot (ell c (2 * k)) (Y u) + dot (ell c (2 * k)) (w s) = (mv u (w s) k - ↑(LO c k) / 4096) * (D u k + dn (w s) k) ∧ dot (ell c (2 * k + 1)) (Y u) + dot (ell c (2 * k + 1)) (w s) = (↑(UP c k) / 4096 - mv u (w s) k) * (D u k + dn (w s) k)
  exact l.imp (fun l => sub_nonneg.1 (nonneg_of_mul_nonneg_left (l ▸ a _ (by omega)) e))
    fun l => sub_nonneg.1 (nonneg_of_mul_nonneg_left (l ▸ a _ (by omega)) e)

theorem Least.descent (m : Least u) (h : In c u) (hc : c < 21) (z : E)
    (act : ∀ i < 28, dot (ell c i) (Y u) = 0 → 0 ≤ dot (ell c i) (lin c z)) : 0 ≤ dot (μ u) (lin c z) := by
  obtain ⟨tan, last⟩ := lin_tan hc z
  --> tan : Tan c (lin c z);  last : lin c z 13 = 0
  generalize lin c z = w at *
  --> w : Pt;  act : ∀ i < 28, dot (ell c i) (Y u) = 0 → 0 ≤ dot (ell c i) w;  tan : Tan c w
  --> last : w 13 = 0  ⊢ 0 ≤ dot (μ u) w
  have d := h.dom (cell_lt hc)
  --> d : Dom u
  have this (k) (hk : k < 14) : ∃ x : ℝ, (LO c k / 4096 ≤ x ∧ x ≤ UP c k / 4096) ∧ (D u k ≠ 0 → x = u k) ∧ (D u k = 0 → w k = x * dn w k) := by
    have h := h k hk
    --> h : ↑(LO c k) / 4096 ≤ u k ∧ u k ≤ ↑(UP c k) / 4096
    by_cases e : D u k = 0
    swap; /-> e : ¬D u k = 0 -/ exact ⟨_, h, by simp [e]⟩
    --> e : D u k = 0
    have a := act (2 * k) (by omega) (by simp [ell_Y d.last hk, e])
    --> a : 0 ≤ dot (ell c (2 * k)) w
    have b := act (2 * k + 1) (by omega) (by simp [ell_Y d.last hk, e])
    --> b : 0 ≤ dot (ell c (2 * k + 1)) w
    simp only [ell_lo hk, ell_up hk, sub_nonneg] at a b
    --> a : ↑(LO c k) / 4096 * dn w k ≤ w k;  b : w k ≤ ↑(UP c k) / 4096 * dn w k
    obtain ⟨x, a, b⟩ := intermediate_value_Icc (f := (· * dn w k)) (h.1.trans h.2) (by fun_prop) ⟨a, b⟩
    --> x : ℝ;  a : x ∈ Set.Icc (↑(LO c k) / 4096) (↑(UP c k) / 4096);  b : (fun x => x * dn w k) x = w k
    exact ⟨x, a, by simp [e, ← b]⟩
  choose! v hv e ok using this
  --> v : ℕ → ℝ;  hv : ∀ k < 14, ↑(LO c k) / 4096 ≤ v k ∧ v k ≤ ↑(UP c k) / 4096
  --> e : ∀ k < 14, D u k ≠ 0 → v k = u k;  ok : ∀ k < 14, D u k = 0 → w k = v k * dn w k
  obtain ⟨e, y⟩ := d.slide e
  --> e : D v = D u;  y : Agree (Y u) (Y v)
  have ok : Ok v w := ⟨last, e ▸ ok⟩
  rw [(d.congr y).2.2, ← ok.dY.dot]
  --> ⊢ 0 ≤ dot (μ v) (dY v (vel v w))
  refine ge_of_tendsto ((In.dom hv (cell_lt hc)).Ψ_deriv (γ := fun t => mv v (t • w)) (by simp)
    fun k hk => (ok.jet k hk).elim fun _ h => h.2.1 ▸ h.1.self_of_nhds).tendsto_slope_zero_right ?_
  --> ⊢ ∀ᶠ (c : ℝ) in 𝓝[>] 0, 0 ≤ c⁻¹ • (Ψ (mv v ((0 + c) • w)) - Ψ (mv v (0 • w)))
  filter_upwards [self_mem_nhdsWithin, In.eventually (l := 𝓝[>] (0 : ℝ)) hv hc (· • w)
    ((Continuous.tendsto' (by fun_prop) _ _ (by simp)).mono_left nhdsWithin_le_nhds) ok.smul fun i hi e =>
    eventually_nhdsWithin_of_forall fun t ht => dot_smul ▸ mul_nonneg (le_of_lt ht) (act i hi ((y.dot _).trans e))] with t ht k
  --> t : ℝ;  ht : t ∈ Set.Ioi 0;  k : In c (mv v (t • w)) ∧ Agree (Y (mv v (t • w))) (Y v + t • w)
  --> ⊢ 0 ≤ t⁻¹ • (Ψ (mv v ((0 + t) • w)) - Ψ (mv v (0 • w)))
  exact mul_nonneg (inv_pos.2 ht).le (by simpa [← (d.congr y).2.1] using m c hc _ k.1)

lemma Inside.generic (h : Inside c u) : Generic c u := fun k hk p => by
  --> ⊢ 0 < u k
  by_cases e : LO c k = UP c k
  --> e : LO c k = UP c k
  · rw [h.mem.fixed hk e, e]; /-> ⊢ 0 < ↑(UP c k) / 4096 -/ positivity
  --> e : ¬LO c k = UP c k
  · exact lt_of_le_of_lt (by positivity) (h.strict k hk e).1

lemma Generic.collapsed (g : Generic c u) (h : In c u) (hc : c < 21) (hk : k < 14) (e : D u k = 0) : LO c k = UP c k := by
  obtain ⟨a, b⟩ := (F.inv c hc).2.1
  --> a : 0 < UP c 0;  b : ∀ k < 14, dc k ≠ 3 ∨ 0 < UP c 1 ∨ UP c k = 0
  have := g.D_zero (h.dom (cell_lt hc)) a e
  --> this : dc k = 3 ∧ UP c 1 = 0
  have := b k hk; have := (F.box.2 c (cell_lt hc)).2 k hk; /-> this✝ : dc k ≠ 3 ∨ 0 < UP c 1 ∨ UP c k = 0;  this : LO c k ≤ UP c k ∧ UP c k ≤ hi (fam k) -/ omega

lemma Inside.ok (h : Inside c u) (z : E) : Ok u (lin c z) := ⟨(lin_tan h.lt z).2, fun k hk e => by
  --> ⊢ lin c z k = u k * dn (lin c z) k
  have := h.generic.collapsed h.mem h.lt hk e
  --> this : LO c k = UP c k
  rw [(lin_tan h.lt z).1 k hk this, h.mem.fixed hk this]⟩

lemma Inside.eventually (h : Inside c u) : ∀ᶠ z in 𝓝 (X u), Over c z (mv u (lin c (z - X u))) := by
  refine (h.mem.eventually h.lt (fun z => lin c (z - X u)) (Continuous.tendsto' (by unfold lin; fun_prop) _ _ (by ext; /-> ⊢ lin c (X u - X u) x✝ = 0 x✝ -/ simp [lin]))
    (fun _ => h.ok _) fun i hi e => .of_forall fun z => ?_).mono fun z k => ⟨k.1, (scores_lin h.lt (z - X u)).imp fun a e => ?_⟩
  --> i : ℕ;  hi : i < 28;  e : dot (ell c i) (Y u) = 0;  z : E  ⊢ 0 ≤ dot (ell c i) (lin c (z - X u))
  · obtain ⟨k, o⟩ := i.even_or_odd'
    --> k : ℕ;  o : i = 2 * k ∨ i = 2 * k + 1
    have hk : k < 14 := by omega
    have : LO c k = UP c k := by_contra fun n => n <| h.generic.collapsed h.mem h.lt hk <| by
      --> n : ¬LO c k = UP c k  ⊢ D u k = 0
      have := h.strict k hk n
      --> this : ↑(LO c k) / 4096 < u k ∧ u k < ↑(UP c k) / 4096
      rcases o with rfl | rfl <;> simpa [ell_Y (h.mem.flat.last h.lt) hk, sub_eq_zero, this.1.ne', this.2.ne'] using e
    rcases o with rfl | rfl <;> simp [ell_lo hk, ell_up hk, (lin_tan h.lt _).1 k hk this, this]
  --> z : E;  k : In c (mv u (lin c (z - X u))) ∧ Agree (Y (mv u (lin c (z - X u)))) (Y u + lin c (z - X u))
  --> a : ℝ;  e : ∀ (j : Fin 6), scores (lin c (z - X u)) j = (z - X u) j + a
  --> ⊢ X (mv u (lin c (z - X u))) = fun i => z i + a
  · ext j
    --> j : Fin 6  ⊢ X (mv u (lin c (z - X u))) j = z j + a
    have := e j
    --> this : scores (lin c (z - X u)) j = (z - X u) j + a
    rw [X, k.2.scores_eq, scores, dot_add]
    --> ⊢ dot (Z ↑j) (Y u) + dot (Z ↑j) (lin c (z - X u)) = z j + a
    simp only [scores, X, Pi.sub_apply] at *; /-> k : In c (mv u (lin c (z - scores (Y u)))) ∧ Agree (Y (mv u (lin c (z - scores (Y u))))) (Y u + lin c (z - scores (Y u)));  e : ∀ (j : Fin 6), dot (Z ↑j) (lin c (z - scores (Y u))) = z j - dot (Z ↑j) (Y u) + a;  this : dot (Z ↑j) (lin c (z - scores (Y u))) = z j - dot (Z ↑j) (Y u) + a  ⊢ dot (Z ↑j) (Y u) + dot (Z ↑j) (lin c (z - scores (Y u))) = z j + a -/ linarith

lemma Inside.jet2 (h : Inside c u) (v : E) :
    Jet2 (fun t => sol c (X u + t • v)) (dot (vel u (lin c v)) (jet 0 [·] u)) (second 0 u (lin c v)) := by
  refine .congr ?_ (.jet 0 (γ := fun t => mv u (t • lin c v)) (by simp) (h.ok v).jet)
  --> ⊢ (fun t => sol c (X u + t • v)) =ᶠ[𝓝 0] fun t => jet 0 [] (mv u (t • lin c v))
  filter_upwards [(Continuous.tendsto' (f := fun t : ℝ => X u + t • v) (by fun_prop) 0 _ (by simp)).eventually h.eventually] with t o
  --> t : ℝ;  o : Over c (X u + t • v) (mv u (lin c (X u + t • v - X u)))
  --> ⊢ sol c (X u + t • v) = jet 0 [] (mv u (t • lin c v))
  simp [o.sol_eq h.lt, lin_smul]

theorem Inside.viscosity (h : Inside c u) (m : Least u) (p : Pick sg fun s => Pos c u (vec s)) : 0 < Ψ u := by
  have e {z v} (o : Over c z v) : Ψ v = sg * (sol c z + bg z - Φ z) := by
    obtain ⟨a, e⟩ := o.2
    --> a : ℝ;  e : X v = fun i => z i + a
    rw [Ψ, o.sol_eq h.lt, e, add_sub_assoc, ← diff_perm (.inl rfl) z a]; /-> ⊢ sg * (jet 0 [] v + ((bg fun i => z i + a) - Φ fun i => z i + a)) = sg * (jet 0 [] v + ((bg fun i => z (1 i) + a) - Φ fun i => z (1 i) + a)) -/ rfl
  rw [e h.mem.over]
  --> ⊢ 0 < sg * (sol c (X u) + bg (X u) - Φ (X u))
  refine Six.viscosity (U := fun z => sol c z + bg z) (.add (.congr_of_eventuallyEq ?_ (h.eventually.mono fun _ o => o.sol_eq h.lt))
    bg_smooth.contDiffAt) (h.eventually.mono fun z o => ?_) (by simpa only [res_add_bg (h.jet2 _) (h.jet2 _)])
  --> ⊢ ContDiffAt ℝ 2 (fun x => jet 0 [] (mv u (lin c (x - X u)))) (X u)
  · unfold jet tensor
    --> ⊢ ContDiffAt ℝ 2 (fun x => ∑ q ∈ range (ln 0), flt (XW (lb 0 + q)) * ∏ k ∈ range 14, (fun k a => atom a (List.count k []) (mv u (lin c (x - X u)) k)) k (fam k * 256 + dig 0 q k)) (X u)
    refine .sum fun q _ => .mul contDiffAt_const (contDiffAt_prod fun k hk => (atom_smooth (idx_lt 0 q k)).comp_contDiffAt _ ?_)
    --> q : ℕ;  x✝ : q ∈ range (ln 0);  k : ℕ;  hk : k ∈ range 14
    --> ⊢ ContDiffAt ℝ 2 (fun x => mv u (lin c (x - X u)) k) (X u)
    by_cases d : D u k = 0
    --> d : D u k = 0
    · simpa [mv, (h.ok _).2 k (mem_range.1 hk) d] using contDiffAt_const
    --> d : ¬D u k = 0
    · unfold mv dn dot lin; /-> ⊢ ContDiffAt ℝ 2 (fun x => u k + ((∑ i, (x - X u) i * AM c (↑i) k) / Am c - u k * ∑ k_1 ∈ range 14, den k k_1 * ((∑ i, (x - X u) i * AM c (↑i) k_1) / Am c)) / (D u k + ∑ k_1 ∈ range 14, den k k_1 * ((∑ i, (x - X u) i * AM c (↑i) k_1) / Am c))) (X u) -/ fun_prop (disch := simpa)
  --> z : E;  o : Over c z (mv u (lin c (z - X u)))
  --> ⊢ sg * (sol c (X u) + bg (X u) - Φ (X u)) ≤ sg * (sol c z + bg z - Φ z)
  · rw [← e o, ← e h.mem.over]; /-> ⊢ Ψ u ≤ Ψ (mv u (lin c (z - X u))) -/ exact m c h.lt _ o.1

lemma Inside.bulk {r} (h : Inside (rcell r) u)
    (p : 0 < oper r (rlist r 0) u + D u (rJ r) * ∑ i ∈ range 5, rc r i * gauss (rkind r) (dot (RG i) (Y u))) (hr : r < NR) :
    Pos (rcell r) u fun i => bit (rctl r) i := by
  obtain ⟨J, L, kind, c3, s, lins, rc⟩ := (F.bulk r hr).resolve_left h.lt.not_ge
  --> J : rJ r = 1;  L : rlist r 0 = 0;  kind : rkind r = 0;  c3 : rc3 r = 0;  s : sg * rc2 r < 0
  --> lins : ∀ k < 14, rl r k = -rc2 r * Am (rcell r) ^ 2 * one 13 k ∧ ra r k = -rc2 r * Am (rcell r) * AM (rcell r) 6 k ∧ rw r k = ∑ i ∈ range 6, ↑(bit (rctl r) i) * AM (rcell r) i k
  --> rc : ∀ i < 5, 3 * Numerics.rc r i = -rc2 r * Am (rcell r) ^ 2 * kap i * (1 - (∑ j ∈ range 6, rho i j * ↑(bit (rctl r) j)) ^ 2)
  generalize rcell r = c at *
  --> c : ℕ;  h : Inside c u
  --> lins : ∀ k < 14, rl r k = -rc2 r * Am c ^ 2 * one 13 k ∧ ra r k = -rc2 r * Am c * AM c 6 k ∧ rw r k = ∑ i ∈ range 6, ↑(bit (rctl r) i) * AM c i k
  --> rc : ∀ i < 5, 3 * Numerics.rc r i = -rc2 r * Am c ^ 2 * kap i * …
  --> ⊢ Pos c u fun i => ↑(bit (rctl r) ↑i)
  have A := (F.inv c h.lt).1
  --> A : 0 < Am c
  have last := h.mem.flat.last h.lt
  --> last : u 13 = 1
  rw [oper, J, L, kind, c3, dot_comm, Agree.dot fun k hk => (lins k hk).1,
    vel_eq last (w := lin c (X u)) (a := rc2 r * Am c ^ 2) (b := -rc2 r * Am c ^ 2),
    second_eq last (w := lin c fun i => bit (rctl r) i) (a := Am c),
    show ∑ i ∈ range 5, _ = -rc2 r * Am c ^ 2 * resbg (X u) fun i => bit (rctl r) i from ?_] at p
  --> p : 0 < ((D u 1 * dot (Y u) fun k => -rc2 r * Am c ^ 2 * one 13 k) * jet 0 [] u + 0 * jet 0 [1] u + rc2 r * Am c ^ 2 * dot (vel u (lin c (X u))) fun x => jet 0 [x] u) + rc2 r * (Am c ^ 2 * second 0 u (lin c fun i => ↑(bit (rctl r) ↑i))) + D u 1 * (-rc2 r * Am c ^ 2 * resbg (X u) fun i => ↑(bit (rctl r) ↑i))
  · rw [Pos, res, (h.jet2 _).deriv.1, (h.jet2 _).deriv.2, h.mem.over.sol_eq h.lt]
    --> ⊢ 0 < sg * ((jet 0 [] u - dot (vel u (lin c (X u))) fun x => jet 0 [x] u) - second 0 u (lin c fun i => ↑(bit (rctl r) ↑i)) + resbg (X u) fun i => ↑(bit (rctl r) ↑i))
    rw [dot] at p; simp [Y, last] at p
    --> p : (rc2 r * Am c ^ 2 * …) < (-(rc2 r * Am c ^ 2 * jet 0 [] u) + rc2 r * Am c ^ 2 * dot (vel u (lin c (X u))) fun x => jet 0 [x] u) + rc2 r * (Am c ^ 2 * second 0 u (lin c fun i => ↑(bit (rctl r) ↑i)))
    refine pos_of_mul_pos_left ?_ (mul_pos (neg_pos.2 s) (pow_pos A 2)).le
    --> ⊢ 0 < … * (-(sg * rc2 r) * Am c ^ 2)
    rcases F.par.1 with e | e <;> rw [e] <;> linarith
  --> p : 0 < ((D u 1 * dot (Y u) fun k => -rc2 r * Am c ^ 2 * one 13 k) * jet 0 [] u + 0 * jet 0 [1] u + rc2 r * Am c ^ 2 * dot (vel u (lin c (X u))) fun x => jet 0 [x] u) + rc2 r * (Am c ^ 2 * second 0 u (lin c fun i => ↑(bit (rctl r) ↑i))) + D u 1 * ∑ i ∈ range 5, Numerics.rc r i * gauss 0 (dot (RG i) (Y u))
  --> ⊢ ∑ i ∈ range 5, Numerics.rc r i * gauss 0 (dot (RG i) (Y u)) = -rc2 r * Am c ^ 2 * resbg (X u) fun i => ↑(bit (rctl r) ↑i)
  · rw [resbg, mul_sum]
    --> ⊢ … = ∑ i ∈ range 5, -rc2 r * Am c ^ 2 * (kap i / 3 * (1 - (ridge i fun i => ↑(bit (rctl r) ↑i)) ^ 2) * gauss 0 (ridge i (X u)))
    refine sum_eq fun i hi => ?_
    --> i : ℕ;  hi : i < 5
    --> ⊢ Numerics.rc r i * gauss 0 (dot (RG i) (Y u)) = -rc2 r * Am c ^ 2 * (kap i / 3 * (1 - (ridge i fun i => ↑(bit (rctl r) ↑i)) ^ 2) * gauss 0 (ridge i (X u)))
    rw [dot_RG, show ridge i (fun j => bit (rctl r) j) = _ from (sum_range fun j => rho i j * bit (rctl r) j).symm, ← X]
    --> ⊢ Numerics.rc r i * gauss 0 (ridge i (X u)) = -rc2 r * Am c ^ 2 * (kap i / 3 * (1 - (∑ i_1 ∈ range 6, rho i i_1 * ↑(bit (rctl r) i_1)) ^ 2) * gauss 0 (ridge i (X u)))
    linear_combination gauss 0 (ridge i (X u)) / 3 * rc i hi
  --> p : 0 < ((D u 1 * dot (Y u) fun k => -rc2 r * Am c ^ 2 * one 13 k) * jet 0 [] u + 0 * jet 0 [1] u + rc2 r * Am c ^ 2 * dot (vel u (lin c (X u))) fun x => jet 0 [x] u) + rc2 r * second 0 u (rw r) + D u 1 * ∑ i ∈ range 5, Numerics.rc r i * gauss 0 (dot (RG i) (Y u))
  --> ⊢ Agree (rw r) (Am c • lin c fun i => ↑(bit (rctl r) ↑i))
  · intro k hk; /-> k : ℕ;  hk : k < 14  ⊢ rw r k = (Am c • lin c fun i => ↑(bit (rctl r) ↑i)) k -/ simp [lins k hk, lin, sum_range, mul_div_cancel₀ _ A.ne']
  --> p : 0 < ((D u 1 * dot (Y u) fun k => -rc2 r * Am c ^ 2 * one 13 k) * jet 0 [] u + 0 * jet 0 [1] u + dot (vel u (ra r)) fun x => jet 0 [x] u) + rc2 r * second 0 u (rw r) + D u 1 * ∑ i ∈ range 5, Numerics.rc r i * gauss 0 (dot (RG i) (Y u))
  --> ⊢ Agree (ra r) ((rc2 r * Am c ^ 2) • lin c (X u) + (-rc2 r * Am c ^ 2) • Y u)
  · intro k hk; simp [lins k hk, h.mem.over.Y_eq h.lt hk]; field_simp; /-> k : ℕ;  hk : k < 14  ⊢ -(rc2 r * AM c 6 k) = rc2 r * (Am c * lin c (X u) k + -(Am c * lin c (X u) k + AM c 6 k)) -/ ring

end Numerics
end

end

section -- Six.Step


/-! One step of the engine. A key is a sign and five digits, and digit `d` in slot `z` stands for
the number `f z d`. A step expands slot `z` in terms of slot `z + 5`. -/

noncomputable section
namespace Numerics
open Finset
variable {f : ℕ → ℕ → ℝ} {g : ℕ → ℝ} {y val : ℝ} {c o z k n e th nf ns m eo : ℕ}
  {key mag off F up A err size E V drop big T ko mo pick kk : ℕ → ℕ}

def word (f : ℕ → ℕ → ℝ) (z n k : ℕ) : ℝ := ∏ l ∈ range n, f (z + l) (k / 4096 ^ l % 4096)

lemma word_le (hf : ∀ z d, |f z d| ≤ 1) (z n k : ℕ) : |word f z n k| ≤ 1 := by
  rw [word, abs_prod]; /-> ⊢ ∏ x ∈ range n, |f (z + x) (k / 4096 ^ x % 4096)| ≤ 1 -/ exact prod_le_one (by simp) (by simp [hf])

lemma word_succ : word f z (n + 1) k = f z (k % 4096) * word f (z + 1) n (k / 4096) := by
  simp [word, prod_range_succ', Nat.div_div_eq_div_mul, pow_succ', add_assoc, add_comm 1, mul_comm]

lemma word_push (h : c < 4096) :
    word f z 5 (k % 281474976710656 + c * 281474976710656) = word f z 4 k * f (z + 4) c := by
  rw [word, prod_range_succ]
  --> ⊢ (∏ x ∈ range 4, f (z + x) (… / 4096 ^ x % 4096)) * f (z + 4) ((k % 281474976710656 + c * 281474976710656) / 4096 ^ 4 % 4096) = word f z 4 k * f (z + 4) c
  refine congrArg₂ _ (prod_eq fun l hl => congrArg _ ?_) (congrArg _ (by omega))
  --> l : ℕ;  hl : l < 4
  --> ⊢ (k % 281474976710656 + c * 281474976710656) / 4096 ^ l % 4096 = k / 4096 ^ l % 4096
  interval_cases l <;> omega

def Good (f : ℕ → ℕ → ℝ) (val : ℝ) (z n : ℕ) (key mag : ℕ → ℕ) (e : ℕ) : Prop :=
  e < 2 ^ 63 → ∑ q ∈ range n, mag q * sgn (key q) * word f z 5 (key q / 2) ≤ val + e

def Rec (c : ℕ) (y : ℝ) (g : ℕ → ℝ) : Prop :=
  |y - ∑ i ∈ range 127, (MI c i / 2 ^ 60 - 2) * g i| ≤ TL c 0 / 2 ^ 60

def Expands (o : ℕ) (y : ℝ) (g : ℕ → ℝ) : Prop :=
  ∀ n < 128, |y - ∑ i ∈ range n, (MF (o + i) / 2 ^ 60 - 2) * g i| ≤ TF (o + n) / 2 ^ 60

lemma gap_eq (m : ℕ) : |(m / 2 ^ 60 - 2 : ℝ)| = gap m / 2 ^ 60 := by
  have : gap m + m = 2 ^ 61 ∨ gap m + 2 ^ 61 = m := by unfold gap; /-> ⊢ m - 2305843009213693952 + (2305843009213693952 - m) + m = 2 ^ 61 ∨ m - 2305843009213693952 + (2305843009213693952 - m) + 2 ^ 61 = m -/ omega
  rify at this
  --> this : ↑(gap m) + ↑m = 2 ^ 61 ∨ ↑(gap m) + 2 ^ 61 = ↑m
  rw [abs_eq (by positivity)]; /-> ⊢ ↑m / 2 ^ 60 - 2 = ↑(gap m) / 2 ^ 60 ∨ ↑m / 2 ^ 60 - 2 = -(↑(gap m) / 2 ^ 60) -/ grind

lemma Rec.expands (h : Rec c y g) (hg : ∀ i, |g i| ≤ 1) (ho : o = (2 * c + k % 2) * 136) :
    Expands o (sgn k * y) g := by
  have tail : ∀ j < 128, |y - ∑ i ∈ range (127 - j), (MI c i / 2 ^ 60 - 2) * g i| ≤ TL c j / 2 ^ 60 := by
    intro j hj
    --> j : ℕ;  hj : j < 128
    induction j with
    --> hj : 0 < 128  ⊢ |y - ∑ i ∈ range (127 - 0), (↑(MI c i) / 2 ^ 60 - 2) * g i| ≤ ↑(TL c 0) / 2 ^ 60
    | zero => exact h
    | succ j ih =>
      --> ih : j < 128 → |y - ∑ i ∈ range (127 - j), (↑(MI c i) / 2 ^ 60 - 2) * g i| ≤ ↑(TL c j) / 2 ^ 60
      --> hj : j + 1 < 128
      --> ⊢ |y - ∑ i ∈ range (127 - (j + 1)), (↑(MI c i) / 2 ^ 60 - 2) * g i| ≤ ↑(TL c (j + 1)) / 2 ^ 60
      have a := ih (by omega)
      --> a : |y - ∑ i ∈ range (127 - j), (↑(MI c i) / 2 ^ 60 - 2) * g i| ≤ ↑(TL c j) / 2 ^ 60
      have b := abs_mul_le (gap_eq (MI c (126 - j))).le (hg (126 - j))
      --> b : |(↑(MI c (126 - j)) / 2 ^ 60 - 2) * g (126 - j)| ≤ ↑(gap (MI c (126 - j))) / 2 ^ 60
      rw [show 127 - j = 126 - j + 1 by omega, sum_range_succ] at a
      --> a : |y - (∑ x ∈ range (126 - j), (↑(MI c x) / 2 ^ 60 - 2) * g x + (↑(MI c (126 - j)) / 2 ^ 60 - 2) * g (126 - j))| ≤ ↑(TL c j) / 2 ^ 60
      rw [TL]; simp [MT]
      --> ⊢ |y - ∑ x ∈ range (126 - j), (↑(MI c x) / 2 ^ 60 - 2) * g x| ≤ (↑(TL c j) + ↑(gap (MI c (126 - j)))) / 2 ^ 60
      rw [abs_le] at *; constructor <;> linarith
  intro n hn
  --> n : ℕ;  hn : n < 128
  --> ⊢ |sgn k * y - ∑ i ∈ range n, (↑(MF (o + i)) / 2 ^ 60 - 2) * g i| ≤ ↑(TF (o + n)) / 2 ^ 60
  have : ∀ i < n, (MF (o + i) / 2 ^ 60 - 2) * g i = sgn k * ((MI c i / 2 ^ 60 - 2) * g i) := fun i hi => by
    --> i : ℕ;  hi : i < n  ⊢ (↑(MF (o + i)) / 2 ^ 60 - 2) * g i = sgn k * ((↑(MI c i) / 2 ^ 60 - 2) * g i)
    have : MI c i ≤ 4611686018427387904 := by unfold MI CM; /-> ⊢ (if i / CJ c < 40 then min (fix (CR (c + i % CJ c) (i / CJ c)) (CN (c + i % CJ c))) 4611686018427387904 else 2305843009213693952) ≤ 4611686018427387904 -/ split_ifs <;> omega
    rw [MF, MT, sgn, show (o + i) / 136 / 2 = c by omega, show (o + i) % 136 = i by omega,
      show (o + i) / 136 % 2 = k % 2 by omega]
    --> ⊢ (↑(if k % 2 = 0 then MI c i else 4611686018427387904 - MI c i) / 2 ^ 60 - 2) * g i = (if k % 2 = 0 then 1 else -1) * ((↑(MI c i) / 2 ^ 60 - 2) * g i)
    split_ifs <;> push_cast [this] <;> ring
  rw [sum_eq this, ← mul_sum, ← mul_sub, abs_mul, abs_sgn, one_mul, TF, show (o + n) / 272 = c by omega,
    show (o + n) % 136 = n by omega]
  --> ⊢ |y - ∑ i ∈ range n, (↑(MI c i) / 2 ^ 60 - 2) * g i| ≤ ↑(TL c (127 - n)) / 2 ^ 60
  simpa only [show 127 - (127 - n) = n by omega] using tail (127 - n) (by omega)

lemma Expands.mh (h : Expands o y g) (hg : ∀ i, |g i| ≤ 1) (hn : n < 128) (a : ℕ) :
    |∑ i ∈ range n, (mh a (MF (o + i)) - 2 * a) * g i - a * y| ≤ mh a (TF (o + n)) + 2 * (n + 1) := by
  have h1 := abs_sum_le (s := range n) fun i _ => abs_mul_le (mh_spec a (MF (o + i))) (hg i)
  --> h1 : |∑ i ∈ range n, (↑(Numerics.mh a (MF (o + i))) - ↑a * ↑(MF (o + i)) / 2 ^ 60) * g i| ≤ ∑ i ∈ range n, 2
  have h2 := mul_le_mul_of_nonneg_left (h n hn) (abs_nonneg (a : ℝ))
  --> h2 : |↑a| * |y - ∑ i ∈ range n, (↑(MF (o + i)) / 2 ^ 60 - 2) * g i| ≤ |↑a| * (↑(TF (o + n)) / 2 ^ 60)
  have h3 := mh_spec a (TF (o + n))
  --> h3 : |↑(Numerics.mh a (TF (o + n))) - ↑a * ↑(TF (o + n)) / 2 ^ 60| ≤ 2
  rw [← abs_mul, Nat.abs_cast, ← mul_div_assoc] at h2
  --> h2 : |↑a * (y - ∑ i ∈ range n, (↑(MF (o + i)) / 2 ^ 60 - 2) * g i)| ≤ ↑a * ↑(TF (o + n)) / 2 ^ 60
  rw [sum_eq (g := fun i => (Numerics.mh a (MF (o + i)) - a * MF (o + i) / 2 ^ 60) * g i +
    a * ((MF (o + i) / 2 ^ 60 - 2) * g i)) fun _ _ => by ring, sum_add_distrib, ← mul_sum]
  --> ⊢ |∑ x ∈ range n, (↑(Numerics.mh a (MF (o + x))) - ↑a * ↑(MF (o + x)) / 2 ^ 60) * g x + ↑a * ∑ i ∈ range n, (↑(MF (o + i)) / 2 ^ 60 - 2) * g i - ↑a * y| ≤ …
  simp only [abs_le, sum_const, card_range, nsmul_eq_mul] at h1 h2 h3 ⊢
  --> h1 : -(↑n * 2) ≤ … ∧ ∑ i ∈ range n, (↑(Numerics.mh a (MF (o + i))) - ↑a * ↑(MF (o + i)) / 2 ^ 60) * g i ≤ ↑n * 2
  --> h2 : -(↑a * ↑(TF (o + n)) / 2 ^ 60) ≤ … ∧ ↑a * (y - ∑ i ∈ range n, (↑(MF (o + i)) / 2 ^ 60 - 2) * g i) ≤ ↑a * ↑(TF (o + n)) / 2 ^ 60
  --> h3 : -2 ≤ … ∧ ↑(Numerics.mh a (TF (o + n))) - ↑a * ↑(TF (o + n)) / 2 ^ 60 ≤ 2
  --> ⊢ -(↑(Numerics.mh a (TF (o + n))) + 2 * (↑n + 1)) ≤ … ∧ ∑ x ∈ range n, (↑(Numerics.mh a (MF (o + x))) - ↑a * ↑(MF (o + x)) / 2 ^ 60) * g x + ↑a * ∑ i ∈ range n, (↑(MF (o + i)) / 2 ^ 60 - 2) * g i - ↑a * y ≤ …
  constructor <;> linarith

structure Kept (kk : ℕ → ℕ) (th ns m : ℕ) (V big T ko mo pick : ℕ → ℕ) : Prop where
  hbig : ∀ x, big x = if th ≤ V x then 1 else 0
  hm : m = ∑ x ∈ range ns, big x
  hko : ∀ k, ko k = 2 * kk (T k) + V (T k) % 2
  hmo : ∀ k, mo k = V (T k) / 2
  hpick : ∀ k, pick k = if T k < ns ∧ th ≤ 2 * mo k + ko k % 2 ∧
    (k = 0 ∨ ko (k - 1) < ko k ∨ ko (k - 1) = ko k ∧ T (k - 1) < T k) then 0 else 9223372036854775808

lemma Kept.le (h : Kept kk th ns m V big T ko mo pick) (hp : ∑ k ∈ range m, pick k < 2 ^ 63)
    (hg : ∀ i, |g i| ≤ 1) : ∑ k ∈ range m, mo k * sgn (ko k) * g (ko k / 2) ≤
      ∑ x ∈ range ns, (signed (V x) * g (kk x) + (V x / 2 * if V x < th then 1 else 0 : ℕ)) := by
  have ok (k) (hk : k < m) := h.hpick k ▸ (le_sum pick hk).trans_lt hp
  --> ok : ∀ k < m, (if T k < ns ∧ th ≤ 2 * mo k + ko k % 2 ∧ (k = 0 ∨ ko (k - 1) < ko k ∨ ko (k - 1) = ko k ∧ T (k - 1) < T k) then 0 else 9223372036854775808) < 2 ^ 63
  rw [sum_eq (g := fun k => signed (V (T k)) * g (kk (T k))), sum_picks (n := ns) (th ≤ V ·) ko T
    (by simp only [h.hm, h.hbig]) _ _ (by simp +contextual [h.hko]) fun x => signed (V x) * g (kk x)]
  --> ⊢ (∑ x ∈ range ns, if th ≤ V x then signed (V x) * g (kk x) else 0) ≤ …
  · refine sum_le fun x _ => ?_
    --> x : ℕ;  x✝ : x < ns
    --> ⊢ (if th ≤ V x then signed (V x) * g (kk x) else 0) ≤ signed (V x) * g (kk x) + …
    have := abs_le.1 (abs_mul_le (@abs_signed (V x)).le (hg (kk x)))
    --> this : -↑(V x / 2) ≤ signed (V x) * g (kk x) ∧ signed (V x) * g (kk x) ≤ ↑(V x / 2)
    rcases lt_or_ge (V x) th with h | h
    --> h : V x < th
    · simp [h, h.not_ge]; /-> ⊢ 0 ≤ signed (V x) * g (kk x) + ↑(V x / 2) -/ linarith
    --> h : th ≤ V x
    · simp [h, h.not_gt]
  --> ⊢ ∀ k < m, T k < ns ∧ (k = 0 ∨ ko (k - 1) < ko k ∨ ko (k - 1) = ko k ∧ T (k - 1) < T k)
  iterate 2 intro k hk; have := h.hko k; have := h.hmo k; have := ok k hk; split_ifs at this <;> omega
  --> ⊢ ∀ i < m, ↑(mo i) * sgn (ko i) * g (ko i / 2) = signed (V (T i)) * g (kk (T i))
  intro k _
  --> k : ℕ;  a✝ : k < m  ⊢ ↑(mo k) * sgn (ko k) * g (ko k / 2) = signed (V (T k)) * g (kk (T k))
  have := h.hko k
  --> this : ko k = 2 * kk (T k) + V (T k) % 2
  rw [h.hmo, signed, sgn_congr (b := V (T k)) (by omega), show ko k / 2 = kk (T k) by omega]; /-> ⊢ ↑(V (T k) / 2) * sgn (V (T k)) * g (kk (T k)) = sgn (V (T k)) * ↑(V (T k) / 2) * g (kk (T k)) -/ ring

def fibre (mag off F A : ℕ → ℕ) (f i : ℕ) : ℕ := enc (if i < F (f + 1) % 128 then
  ∑ q ∈ range (F f / 128 - F (f + 1) / 128), mh (mag (F (f + 1) / 128 + q)) (MF (off (F (f + 1) / 128 + q) + i))
  else A f) (A f)

structure Step (n e : ℕ) (key mag : ℕ → ℕ) (th ns m : ℕ) (V big T ko mo pick : ℕ → ℕ) (nf eo : ℕ)
    (off F up A err size E drop : ℕ → ℕ) : Prop where
  kept : Kept (fun x => up (E x / 128) % 281474976710656 + E x % 128 * 281474976710656) th ns m V big T ko mo pick
  hA : ∀ f, A f = ∑ q ∈ range (F f / 128 - F (f + 1) / 128), 2 * mag (F (f + 1) / 128 + q)
  herr : ∀ f, err f = if F (f + 1) / 128 ≤ F f / 128 then ∑ q ∈ range (F f / 128 - F (f + 1) / 128),
    if key (F (f + 1) / 128 + q) / 8192 = up f then mh (mag (F (f + 1) / 128 + q))
      (TF (off (F (f + 1) / 128 + q) + F (f + 1) % 128)) + 2 * (F (f + 1) % 128 + 1)
    else 9223372036854775808 else 9223372036854775808
  hsize : ∀ f, size f = F (f + 1) % 128 + 1
  hns : ns = ∑ f ∈ range nf, size f
  hV : ∀ x, V x = fibre mag off F A (E x / 128) (E x % 128)
  hdrop : ∀ x, drop x = if E x / 128 < nf ∧ E x % 128 < F (E x / 128 + 1) % 128 + 1 ∧ (x = 0 ∨ E (x - 1) < E x)
    then V x / 2 * if V x < th then 1 else 0 else 9223372036854775808
  heo : eo = e + (if F 0 / 128 = n ∧ F nf / 128 = 0 then ∑ f ∈ range nf, err f else 9223372036854775808) +
    ∑ x ∈ range ns, drop x + ∑ k ∈ range m, pick k

theorem Good.step (G : Good f val z n key mag e) (hf : ∀ z d, |f z d| ≤ 1)
    (h : Step n e key mag th ns m V big T ko mo pick nf eo off F up A err size E drop)
    (hx : ∀ q, Expands (off q) (sgn (key q) * f z (key q / 2 % 4096)) (f (z + 5))) :
    Good f val (z + 1) m ko mo eo := by
  intro lt
  --> lt : eo < 2 ^ 63  ⊢ ∑ q ∈ range m, ↑(mo q) * sgn (ko q) * word f (z + 1) 5 (ko q / 2) ≤ val + ↑eo
  have he := h.heo
  --> he : eo = (e + if F 0 / 128 = n ∧ F nf / 128 = 0 then ∑ f ∈ range nf, err f else 9223372036854775808) + ∑ x ∈ range ns, drop x + ∑ k ∈ range m, pick k
  split_ifs at he with hF
  swap; /-> hF : ¬(F 0 / 128 = n ∧ F nf / 128 = 0);  he : eo = e + 9223372036854775808 + ∑ x ∈ range ns, drop x + ∑ k ∈ range m, pick k -/ omega
  --> hF : F 0 / 128 = n ∧ F nf / 128 = 0
  --> he : eo = e + ∑ f ∈ range nf, err f + ∑ x ∈ range ns, drop x + ∑ k ∈ range m, pick k
  have hd (x) (hx : x < ns) : (E x / 128 < nf ∧ E x % 128 < size (E x / 128) ∧ (x = 0 ∨ E (x - 1) < E x)) ∧
      (V x / 2 * if V x < th then 1 else 0) = drop x := by
    have := le_sum drop hx
    --> this : drop x ≤ ∑ i ∈ range ns, drop i
    rw [h.hsize]; /-> ⊢ (E x / 128 < nf ∧ E x % 128 < F (E x / 128 + 1) % 128 + 1 ∧ (x = 0 ∨ E (x - 1) < E x)) ∧ … -/ exact (ite_eq_iff.1 (h.hdrop x).symm).resolve_right fun ⟨_, _⟩ => by omega
  have hr (j) (hj : j < nf) := (ite_eq_iff.1 (h.herr j).symm).resolve_right fun ⟨_, _⟩ => by
    --> j : ℕ;  hj : j < nf;  x✝ : ¬F (j + 1) / 128 ≤ F j / 128 ∧ 9223372036854775808 = err j
    --> left✝ : ¬F (j + 1) / 128 ≤ F j / 128;  right✝ : 9223372036854775808 = err j  ⊢ False
    have := le_sum err hj; /-> this : err j ≤ ∑ i ∈ range nf, err i -/ omega
  --> hr : ∀ j < nf, F (j + 1) / 128 ≤ F j / 128 ∧ (∑ q ∈ range (F j / 128 - F (j + 1) / 128), if key (F (j + 1) / 128 + q) / 8192 = up j then mh (mag (F (j + 1) / 128 + q)) (TF (off (F (j + 1) / 128 + q) + F (j + 1) % 128)) + 2 * (F (j + 1) % 128 + 1) else 9223372036854775808) = err j
  have G := G (by omega)
  --> G : ∑ q ∈ range n, ↑(mag q) * sgn (key q) * word f z 5 (key q / 2) ≤ val + ↑e
  rw [sum_fibres (F := (F · / 128)) hF.1 hF.2 fun j hj => (hr j hj).1] at G
  --> G : ∑ f_1 ∈ range nf, ∑ q ∈ range (F f_1 / 128 - F (f_1 + 1) / 128), ↑(mag (F (f_1 + 1) / 128 + q)) * sgn (key (F (f_1 + 1) / 128 + q)) * word f z 5 (key (F (f_1 + 1) / 128 + q) / 2) ≤ val + ↑e
  grw [h.kept.le (by omega) (word_le hf _ _)]
  --> ⊢ ∑ x ∈ range ns, (signed (V x) * word f (z + 1) 5 (up (E x / 128) % 281474976710656 + E x % 128 * 281474976710656) + ↑(V x / 2 * if V x < th then 1 else 0)) ≤ val + ↑eo
  rw [sum_eq fun x hx => by rw [(hd x hx).2, word_push (by omega), h.hV], sum_add_distrib,
    sum_enum h.hns (fun x hx => (hd x hx).1) fun j i =>
      signed (fibre mag off F A j i) * (word f (z + 1) 4 (up j) * f (z + 5) i), he]
  --> ⊢ ∑ f_1 ∈ range nf, ∑ i ∈ range (size f_1), signed (fibre mag off F A f_1 i) * (word f (z + 1) 4 (up f_1) * f (z + 5) i) + ∑ x ∈ range ns, ↑(drop x) ≤ val + ↑(e + ∑ f ∈ range nf, err f + ∑ x ∈ range ns, drop x + ∑ k ∈ range m, pick k)
  push_cast
  --> ⊢ … ≤ val + (↑e + ∑ x ∈ range nf, ↑(err x) + ∑ x ∈ range ns, ↑(drop x) + ∑ x ∈ range m, ↑(pick x))
  grw [← sum_nonneg' (f := fun k => (pick k : ℝ)) (by simp), add_zero, ← add_assoc, ← add_assoc, ← G]
  --> ⊢ … ≤ ∑ f_1 ∈ range nf, ∑ q ∈ range (F f_1 / 128 - F (f_1 + 1) / 128), ↑(mag (F (f_1 + 1) / 128 + q)) * sgn (key (F (f_1 + 1) / 128 + q)) * word f z 5 (key (F (f_1 + 1) / 128 + q) / 2) + ∑ x ∈ range nf, ↑(err x) + ∑ x ∈ range ns, ↑(drop x)
  rw [add_le_add_iff_right, ← sum_add_distrib]
  --> ⊢ … ≤ ∑ x ∈ range nf, (∑ q ∈ range (F x / 128 - F (x + 1) / 128), ↑(mag (F (x + 1) / 128 + q)) * sgn (key (F (x + 1) / 128 + q)) * word f z 5 (key (F (x + 1) / 128 + q) / 2) + ↑(err x))
  refine sum_le fun j hj => ?_
  --> j : ℕ;  hj : j < nf
  --> ⊢ ∑ i ∈ range (size j), signed (fibre mag off F A j i) * (word f (z + 1) 4 (up j) * f (z + 5) i) ≤ ∑ q ∈ range (F j / 128 - F (j + 1) / 128), ↑(mag (F (j + 1) / 128 + q)) * sgn (key (F (j + 1) / 128 + q)) * word f z 5 (key (F (j + 1) / 128 + q) / 2) + ↑(err j)
  rw [h.hsize, sum_trunc (Nat.le_succ _) fun i _ hi => by simp [fibre, hi.not_gt, signed_enc],
    sum_eq fun i hi => by rw [fibre, if_pos hi, signed_enc, h.hA, Nat.cast_sum, Nat.cast_sum, ← sum_sub_distrib, sum_mul],
    sum_comm, ← (hr j hj).2, Nat.cast_sum, ← sum_add_distrib]
  refine sum_le fun q hq => ?_
  --> q : ℕ;  hq : q < F j / 128 - F (j + 1) / 128
  --> ⊢ ∑ x ∈ range (F (j + 1) % 128), (↑(mh (mag (F (j + 1) / 128 + q)) (MF (off (F (j + 1) / 128 + q) + x))) - ↑(2 * mag (F (j + 1) / 128 + q))) * (word f (z + 1) 4 (up j) * f (z + 5) x) ≤ … + ↑(if key (F (j + 1) / 128 + q) / 8192 = up j then mh (mag (F (j + 1) / 128 + q)) (TF (off (F (j + 1) / 128 + q) + F (j + 1) % 128)) + 2 * (F (j + 1) % 128 + 1) else 9223372036854775808)
  have := ((le_sum _ hq).trans (hr j hj).2.le).trans (le_sum err hj)
  --> this : (if key (F (j + 1) / 128 + q) / 8192 = up j then mh (mag (F (j + 1) / 128 + q)) (TF (off (F (j + 1) / 128 + q) + F (j + 1) % 128)) + 2 * (F (j + 1) % 128 + 1) else 9223372036854775808) ≤ ∑ i ∈ range nf, err i
  generalize F (j + 1) / 128 + q = q at this ⊢
  --> hq : q✝ < F j / 128 - F (j + 1) / 128
  --> this : (if key q / 8192 = up j then mh (mag q) (TF (off q + F (j + 1) % 128)) + 2 * (F (j + 1) % 128 + 1) else 9223372036854775808) ≤ ∑ i ∈ range nf, err i
  --> ⊢ ∑ x ∈ range (F (j + 1) % 128), (↑(mh (mag q) (MF (off q + x))) - ↑(2 * mag q)) * … ≤ ↑(mag q) * sgn (key q) * word f z 5 (key q / 2) + ↑(if key q / 8192 = up j then mh (mag q) (TF (off q + F (j + 1) % 128)) + 2 * (F (j + 1) % 128 + 1) else 9223372036854775808)
  split_ifs at this ⊢ with hk
  swap; /-> hk : ¬key q / 8192 = up j;  this : 9223372036854775808 ≤ ∑ i ∈ range nf, err i  ⊢ … ≤ … + ↑9223372036854775808 -/ omega
  --> hk : key q / 8192 = up j
  --> this : mh (mag q) (TF (off q + F (j + 1) % 128)) + 2 * (F (j + 1) % 128 + 1) ≤ ∑ i ∈ range nf, err i
  --> ⊢ … ≤ … + ↑(… + 2 * (F (j + 1) % 128 + 1))
  have := le_of_abs_le (abs_mul_le ((hx q).mh (hf _) (Nat.mod_lt (F (j + 1)) (by simp)) (mag q)) (word_le hf (z + 1) 4 (up j)))
  --> this : (∑ i ∈ range (F (j + 1) % 128), (↑(mh (mag q) (MF (off q + i))) - 2 * ↑(mag q)) * f (z + 5) i - ↑(mag q) * (sgn (key q) * f z (key q / 2 % 4096))) * word f (z + 1) 4 (up j) ≤ ↑(mh (mag q) (TF (off q + F (j + 1) % 128))) + 2 * (↑(F (j + 1) % 128) + 1)
  rw [word_succ (z := z), show key q / 2 / 4096 = up j by omega]
  --> ⊢ … ≤ ↑(mag q) * sgn (key q) * (f z (key q / 2 % 4096) * word f (z + 1) 4 (up j)) + …
  simp only [mul_left_comm _ (word ..), ← mul_sum]
  --> ⊢ word f (z + 1) 4 (up j) * ∑ i ∈ range (F (j + 1) % 128), (↑(mh (mag q) (MF (off q + i))) - ↑(2 * mag q)) * f (z + 5) i ≤ …
  push_cast; /-> ⊢ word f (z + 1) 4 (up j) * ∑ x ∈ range (F (j + 1) % 128), (↑(mh (mag q) (MF (off q + x))) - 2 * ↑(mag q)) * f (z + 5) x ≤ … + (↑(mh (mag q) (TF (off q + F (j + 1) % 128))) + 2 * (↑(F (j + 1) % 128) + 1)) -/ linarith

theorem Good.pre {npre na n' e' : ℕ} {key' mag' : ℕ → ℕ} (G : Good f val (max (5 - npre) z) n key mag e)
    (hf : ∀ z d, |f z d| ≤ 1) (h : Step na e key mag th ns m V big T ko mo pick nf eo off F up A err size E drop)
    (hx : 5 ≤ npre + z → ∀ q, Expands (off q) (sgn (key q) * f z (key q / 2 % 4096)) (f (z + 5)))
    (h1 : na = if 5 ≤ npre + z then n else 0) (h2 : n' = if 5 ≤ npre + z then m else n)
    (h3 : e' = if 5 ≤ npre + z then eo else e) (h4 : key' = fun k => if 5 ≤ npre + z then ko k else key k)
    (h5 : mag' = fun k => if 5 ≤ npre + z then mo k else mag k) :
    Good f val (max (5 - npre) (z + 1)) n' key' mag' e' := by
  subst h1 h2 h3 h4 h5
  --> h : Step (if 5 ≤ npre + z then n else 0) e key mag th ns m V big T ko mo pick nf eo off F up A err size E drop
  --> ⊢ Good f val (max (5 - npre) (z + 1)) (if 5 ≤ npre + z then m else n) (fun k => if 5 ≤ npre + z then ko k else key k) (fun k => if 5 ≤ npre + z then mo k else mag k) (if 5 ≤ npre + z then eo else e)
  split_ifs at h ⊢ with c
  --> c : 5 ≤ npre + z;  h : Step n e key mag th ns m V big T ko mo pick nf eo off F up A err size E drop
  --> ⊢ Good f val (max (5 - npre) (z + 1)) m (fun k => ko k) (fun k => mo k) eo
  · rw [max_eq_right (by omega)] at G ⊢; /-> G : Good f val z n key mag e  ⊢ Good f val (z + 1) m (fun k => ko k) (fun k => mo k) eo -/ exact G.step hf h (hx c)
  --> c : ¬5 ≤ npre + z;  h : Step 0 e key mag th ns m V big T ko mo pick nf eo off F up A err size E drop
  --> ⊢ Good f val (max (5 - npre) (z + 1)) n (fun k => key k) (fun k => mag k) e
  · rwa [max_eq_left (by omega)] at G ⊢

end Numerics
end

end

section -- Six.Series


/-! The cosine series of shifted Chebyshev polynomials, of components and of covers. -/

noncomputable section
namespace Numerics
open Finset Real
set_option maxHeartbeats 200000
variable {a c i j m n o p s X : ℕ} {θ x t y η : ℝ} {g h : ℕ → ℝ}

def ser (n : ℕ) (g : ℕ → ℝ) (θ : ℝ) : ℝ := ∑ k ∈ range n, g k * cos (k * θ)

lemma ser_le (n : ℕ) (g : ℕ → ℝ) (θ : ℝ) : |ser n g θ| ≤ ∑ k ∈ range n, |g k| :=
  abs_sum_le fun _ _ => abs_mul_le le_rfl (abs_cos_le_one _)
lemma ser_add : ser n (fun k => g k + h k) θ = ser n g θ + ser n h θ := by simp [ser, add_mul, sum_add_distrib]
lemma ser_sub : ser n (fun k => g k - h k) θ = ser n g θ - ser n h θ := by simp [ser, sub_mul]
lemma ser_mul : ser n (fun k => x * g k) θ = x * ser n g θ := by simp [ser, mul_sum, mul_assoc]
lemma ser_sum {g : ℕ → ℕ → ℝ} : ser n (fun k => ∑ i ∈ range m, g i k) θ = ∑ i ∈ range m, ser n (g i) θ := by
  simp only [ser, sum_mul]; /-> ⊢ ∑ x ∈ range n, ∑ i ∈ range m, g i x * cos (↑x * θ) = ∑ i ∈ range m, ∑ k ∈ range n, g i k * cos (↑k * θ) -/ exact sum_comm
lemma ser_ite (h : m ≤ n) : ser n (fun k => if k < m then g k else 0) θ = ser m g θ :=
  (sum_trunc h (by grind)).trans (sum_eq (by grind))

lemma cos_rec (x θ : ℝ) : cos ((x + 1 + 1) * θ) = 2 * cos θ * cos ((x + 1) * θ) - cos (x * θ) := by
  rw [mul_right_comm, two_mul_cos_mul_cos]; /-> ⊢ cos ((x + 1 + 1) * θ) = cos ((x + 1) * θ - θ) + cos ((x + 1) * θ + θ) - cos (x * θ) -/ ring_nf

lemma ser_mulx (n : ℕ) (h : ∀ k > n, g k = 0) :
    ser (n + 2) (fun k => mulx x y k (g (k - 1)) (g k) (g (k + 1))) θ = (x + y * cos θ) * ser (n + 2) g θ := by
  have this (n) : ser (n + 2) (fun k => mulx x y k (g (k - 1)) (g k) (g (k + 1))) θ = (x + y * cos θ) * ser (n + 2) g θ +
      y / 2 * (g (n + 2) * cos ((n + 1) * θ) - g (n + 1) * cos ((n + 1 + 1) * θ)) := by
    clear h
    induction n with
    --> ⊢ ser (0 + 2) … θ = (x + y * cos θ) * ser (0 + 2) g θ + y / 2 * (g (0 + 2) * cos ((↑0 + 1) * θ) - g (0 + 1) * cos ((↑0 + 1 + 1) * θ))
    | zero => rw [cos_rec]; simp [ser, sum_range_succ, mulx]; /-> ⊢ x * g 0 + y * g 1 / 2 + (x * g 1 + y * (g 2 + 2 * g 0) / 2) * cos θ = (x + y * cos θ) * (g 0 + g 1 * cos θ) + y / 2 * (g 2 * cos θ - g 1 * (2 * cos θ * cos θ - 1)) -/ ring
    | succ n ih =>
      --> ih : ser (n + 2) (fun k => mulx x y k (g (k - 1)) (g k) (g (k + 1))) θ = (x + y * cos θ) * ser (n + 2) g θ + y / 2 * (g (n + 2) * cos ((↑n + 1) * θ) - g (n + 1) * cos ((↑n + 1 + 1) * θ))
      --> ⊢ ser (n + 1 + 2) … θ = (x + y * cos θ) * ser (n + 1 + 2) g θ + y / 2 * (g (n + 1 + 2) * cos ((↑(n + 1) + 1) * θ) - g (n + 1 + 1) * cos ((↑(n + 1) + 1 + 1) * θ))
      unfold ser at *
      --> ih : ∑ k ∈ range (n + 2), … k * cos (↑k * θ) = (x + y * cos θ) * ∑ k ∈ range (n + 2), g k * cos (↑k * θ) + …
      --> ⊢ ∑ k ∈ range (n + 1 + 2), … k * cos (↑k * θ) = (x + y * cos θ) * ∑ k ∈ range (n + 1 + 2), g k * cos (↑k * θ) + …
      rw [sum_range_succ _ (n + 2), sum_range_succ _ (n + 2), ih, cos_rec (n + 1 : ℕ)]; generalize ∑ k ∈ range (n + 2), g k * _ = S
      --> S : ℝ
      --> ⊢ (x + y * cos θ) * S + y / 2 * (g (n + 2) * cos ((↑n + 1) * θ) - g (n + 1) * cos ((↑n + 1 + 1) * θ)) + … (n + 2) * cos (↑(n + 2) * θ) = (x + y * cos θ) * (S + g (n + 2) * cos (↑(n + 2) * θ)) + y / 2 * (… - g (n + 1 + 1) * (2 * cos θ * cos ((↑(n + 1) + 1) * θ) - cos (↑(n + 1) * θ)))
      simp [mulx]; /-> ⊢ … + (x * g (n + 2) + y * (g (n + 2 + 1) + g (n + 1)) / 2) * cos ((↑n + 2) * θ) = (x + y * cos θ) * (S + g (n + 2) * cos ((↑n + 2) * θ)) + y / 2 * (g (n + 1 + 2) * cos ((↑n + 1 + 1) * θ) - g (n + 1 + 1) * (2 * cos θ * cos ((↑n + 1 + 1) * θ) - cos ((↑n + 1) * θ))) -/ ring_nf
  simp [this, h]

lemma SH_zero (h : i < j) : SH s i j = 0 := by rw [SH, if_pos h]
lemma YT_zero (h : m + 48 ≤ j) : YT c m j = 0 := by rw [YT, if_pos h]

lemma ser_SH (h : cos x = sa s + sb s * cos θ) (hi : i < 40) : ser 40 (SH s i) θ = cos (i * x) := by
  induction i using Nat.twoStepInduction with
  | more i a b =>
    --> a : i < 40 → ser 40 (SH s i) θ = cos (↑i * x)
    --> b : i + 1 < 40 → ser 40 (SH s (i + 1)) θ = cos (↑(i + 1) * x);  hi : i + 2 < 40
    --> ⊢ ser 40 (SH s (i + 2)) θ = cos (↑(i + 2) * x)
    have : SH s (i + 2) = fun k => 2 * mulx (sa s) (sb s) k (SH s (i + 1) (k - 1)) (SH s (i + 1) k)
        (SH s (i + 1) (k + 1)) - SH s i k := by
      ext k
      --> k : ℕ  ⊢ SH s (i + 2) k = …
      by_cases c : i + 2 < k
      --> c : i + 2 < k
      · simp (disch := omega) [SH_zero, mulx]
      --> c : ¬i + 2 < k
      · rw [SH]; /-> ⊢ (if i + 2 < k then 0 else if i + 2 = 0 then 1 else if i + 2 = 1 then if k = 0 then sa s else sb s else 2 * mulx (sa s) (sb s) k (SH s (i + 2 - 1) (k - 1)) (SH s (i + 2 - 1) k) (SH s (i + 2 - 1) (k + 1)) - SH s (i + 2 - 2) k) = … -/ simp [c]
    rw [this, ser_sub, ser_mul, ser_mulx (g := SH s (i + 1)) 38 fun k hk => SH_zero (by omega), a (by omega), b (by omega), ← h]
    --> ⊢ 2 * (cos x * cos (↑(i + 1) * x)) - cos (↑i * x) = cos (↑(i + 2) * x)
    simp only [Nat.cast_succ, cos_rec, mul_assoc]
  | _ => simp [SH.eq_1 s 0, SH.eq_1 s 1, ser, sum_range_succ, h]

lemma ser_YT (hm : m < 32) : ser 80 (YT c m) θ = (cmid c + crad c * cos θ) ^ m * ser 80 (YT c 0) θ := by
  induction m with
  --> hm : 0 < 32  ⊢ ser 80 (YT c 0) θ = (cmid c + crad c * cos θ) ^ 0 * ser 80 (YT c 0) θ
  | zero => simp
  | succ m ih =>
    --> ih : m < 32 → ser 80 (YT c m) θ = (cmid c + crad c * cos θ) ^ m * ser 80 (YT c 0) θ;  hm : m + 1 < 32
    --> ⊢ ser 80 (YT c (m + 1)) θ = (cmid c + crad c * cos θ) ^ (m + 1) * ser 80 (YT c 0) θ
    rw [pow_succ', mul_assoc, ← ih (by omega), ← ser_mulx 78 fun k hk => YT_zero (by omega)]
    --> ⊢ ser 80 (YT c (m + 1)) θ = ser (78 + 2) (fun k => mulx (cmid c) (crad c) k (YT c m (k - 1)) (YT c m k) (YT c m (k + 1))) θ
    congr 1; ext k
    --> k : ℕ  ⊢ YT c (m + 1) k = mulx (cmid c) (crad c) k (YT c m (k - 1)) (YT c m k) (YT c m (k + 1))
    by_cases c : m + 1 + 48 ≤ k
    --> ih : m < 32 → ser 80 (YT c✝ m) θ = (cmid c✝ + crad c✝ * cos θ) ^ m * ser 80 (YT c✝ 0) θ
    --> c : m + 1 + 48 ≤ k
    --> ⊢ YT c✝ (m + 1) k = mulx (cmid c✝) (crad c✝) k (YT c✝ m (k - 1)) (YT c✝ m k) (YT c✝ m (k + 1))
    · simp (disch := omega) [YT_zero, mulx]
    --> ih : m < 32 → ser 80 (YT c✝ m) θ = (cmid c✝ + crad c✝ * cos θ) ^ m * ser 80 (YT c✝ 0) θ
    --> c : ¬m + 1 + 48 ≤ k
    --> ⊢ YT c✝ (m + 1) k = mulx (cmid c✝) (crad c✝) k (YT c✝ m (k - 1)) (YT c✝ m k) (YT c✝ m (k + 1))
    · rw [YT]; /-> ⊢ (if m + 1 + 48 ≤ k then 0 else if m + 1 = 0 then cinv c✝ k 0 + cinv c✝ k 1 else mulx (cmid c✝) (crad c✝) k (YT c✝ (m + 1 - 1) (k - 1)) (YT c✝ (m + 1 - 1) k) (YT c✝ (m + 1 - 1) (k + 1))) = … -/ simp [c]

def base (f : ℕ) (x : ℝ) : ℝ := b0 f + b1 f * x

def opval (o a : ℕ) (x : ℝ) : ℝ := if oside o = 2 then
  (∑ j ∈ range 3, (∑ i ∈ range 7, oq o j i * x ^ i) * atom (ofam o * 256 + a) j x) / (x * base (ofam o) x) ^ 2
  else ∑ j ∈ range 3, oq o j 0 * AV (ofam o * 256 + a) j (oside o)

def oppiece (o a n : ℕ) (x : ℝ) : ℝ := if oside o = 2 then
  ∑ j ∈ range 3, (∑ i ∈ range 7, oq o j i * x ^ i) * piece (ofam o * 256 + a) n j x
  else if n = 0 then opval o a x * x ^ 2 else 0

def cheb (t : ℝ) (d : ℕ) : ℝ := cos ((min d 39 : ℕ) * arccos t)

def basis (X p : ℕ) (t : ℝ) (i : ℕ) : ℝ :=
  let s := (X * 8 + p) * 3 + i % aJ X; amp s * cheb (sa s + sb s * t) (i / aJ X)

lemma cos_acos (h : |t| ≤ 1) : cos (arccos t) = t := cos_arccos (abs_le.1 h).1 (abs_le.1 h).2

lemma locate (A B : ℕ → Prop) (hn : 0 < n) (h0 : A 0) (h1 : B n) (h : ∀ p, B p ∨ A p) :
    ∃ p < n, A p ∧ B (p + 1) := by
  induction n with
  --> hn : 0 < 0;  h1 : B 0  ⊢ ∃ p < 0, A p ∧ B (p + 1)
  | zero => omega
  --> ih : 0 < n → B n → ∃ p < n, A p ∧ B (p + 1);  hn : 0 < n + 1;  h1 : B (n + 1)
  --> ⊢ ∃ p < n + 1, A p ∧ B (p + 1)
  | succ n ih => have := h n; /-> this : B n ∨ A n -/ grind

lemma sum_MI (c : ℕ) (h : CJ c = 1 ∨ CJ c = 3) (w t : ℕ → ℝ) :
    ∑ i ∈ range 127, (MI c i / 2 ^ 60 - 2) * (w (i % CJ c) * cheb (t (i % CJ c)) (i / CJ c)) =
      ∑ j ∈ range (CJ c), w j * ser 40 (CM (c + j) · / 2 ^ 60 - 2) (arccos (t j)) := by
  simp only [ser, mul_sum, MI]
  --> ⊢ ∑ i ∈ range 127, (↑(if i / CJ c < 40 then CM (c + i % CJ c) (i / CJ c) else 2305843009213693952) / 2 ^ 60 - 2) * … = ∑ x ∈ range (CJ c), ∑ i ∈ range 40, w x * ((↑(CM (c + x) i) / 2 ^ 60 - 2) * cos (↑i * arccos (t x)))
  generalize CJ c = n at *
  --> n : ℕ;  h : n = 1 ∨ n = 3
  --> ⊢ ∑ i ∈ range 127, (↑(if i / n < 40 then CM (c + i % n) (i / n) else 2305843009213693952) / 2 ^ 60 - 2) * (w (i % n) * cheb (t (i % n)) (i / n)) = ∑ x ∈ range n, …
  rw [sum_comm, ← sum_enum (n := 40 * n) (T := id) (B := n) (by simp), sum_trunc (m := 40 * n) (by omega)]
  --> ⊢ ∑ i ∈ range (40 * n), … = ∑ x ∈ range (40 * n), w (id x % n) * ((↑(CM (c + id x % n) (id x / n)) / 2 ^ 60 - 2) * cos (↑(id x / n) * arccos (t (id x % n))))
  refine sum_eq ?_
  --> ⊢ ∀ i < 40 * n, … = w (id i % n) * ((↑(CM (c + id i % n) (id i / n)) / 2 ^ 60 - 2) * cos (↑(id i / n) * arccos (t (id i % n))))
  all_goals intro i hi; rcases h with rfl | rfl
  --> i : ℕ;  hi : i < 40 * 1
  --> ⊢ (↑(if i / 1 < 40 then CM (c + i % 1) (i / 1) else 2305843009213693952) / 2 ^ 60 - 2) * (w (i % 1) * cheb (t (i % 1)) (i / 1)) = w (id i % 1) * ((↑(CM (c + id i % 1) (id i / 1)) / 2 ^ 60 - 2) * cos (↑(id i / 1) * arccos (t (id i % 1))))
  iterate 2 rw [if_pos (by omega), cheb, min_eq_left (by omega), id]; ring
  --> i : ℕ;  hi : i < 127
  --> ⊢ 40 * 1 ≤ i → (↑(if i / 1 < 40 then CM (c + i % 1) (i / 1) else 2305843009213693952) / 2 ^ 60 - 2) * (w (i % 1) * cheb (t (i % 1)) (i / 1)) = 0
  iterate 2 intro; rw [if_neg (by omega)]; norm_num
  --> i : ℕ;  hi : i < 40 * 1  ⊢ id i / 1 < 40 ∧ id i % 1 < 1 ∧ (i = 0 ∨ id (i - 1) < id i)
  iterate 2 dsimp; omega

variable [Fact Facts]
attribute [local irreducible] RE gap CM VT

lemma rounded (θ : ℝ) (hc : c < NCC) (h : |η - 1| ≤ 1 / 2 ^ 61) :
    ∃ y, ser 80 (CR c) θ = η * (CN c * y) ∧ |y - ser 40 (CM c · / 2 ^ 60 - 2) θ| ≤ RE c / 2 ^ 60 := by
  have h1 := (F.round c hc).1
  --> h1 : RR c ≤ CN c * (↑(RE c) / 1152921504606846976)
  grw [RR, ← ser_le _ _ θ, ← ser_le _ _ θ, ser_sub, ser_ite (by simp), ser_mul] at h1
  --> h1 : |ser 80 (CR c) θ - CN c * ser 40 (fun k => ↑(CM c k) / 1152921504606846976 - 2) θ| + |ser 80 (CR c) θ| / 1152921504606846976 ≤ …
  obtain ⟨z, hz⟩ : ∃ z, ser 80 (CR c) θ = η * z := ⟨_, (mul_div_cancel₀ _ (by grind)).symm⟩
  have h2 : |η * z - z| ≤ |η * z| / 2 ^ 60 := by
    grw [← sub_one_mul, abs_mul, abs_mul, h, ← le_abs_self η, ← show 1 / 2 ≤ η by grind]; /-> ⊢ 1 / 2 ^ 61 * |z| ≤ 1 / 2 * |z| / 2 ^ 60 -/ linarith
  rw [hz] at h1 ⊢
  --> h1 : |η * z - …| + |η * z| / 1152921504606846976 ≤ …
  --> ⊢ ∃ y, η * z = η * (CN c * y) ∧ |y - ser 40 (fun x => ↑(CM c x) / 2 ^ 60 - 2) θ| ≤ ↑(RE c) / 2 ^ 60
  rw [show (1152921504606846976 : ℝ) = 2 ^ 60 by norm_num] at h1
  --> h1 : |η * z - CN c * ser 40 (fun k => ↑(CM c k) / 2 ^ 60 - 2) θ| + |η * z| / 2 ^ 60 ≤ CN c * (↑(RE c) / 2 ^ 60)
  generalize ser 40 _ θ = w at *
  --> w : ℝ;  h1 : |η * z - CN c * w| + |η * z| / 2 ^ 60 ≤ CN c * (↑(RE c) / 2 ^ 60)
  --> ⊢ ∃ y, η * z = η * (CN c * y) ∧ |y - w| ≤ ↑(RE c) / 2 ^ 60
  have h3 : |z - CN c * w| ≤ RE c / 2 ^ 60 * CN c := by linarith [abs_sub_le z (η * z) (CN c * w), abs_sub_comm z (η * z)]
  rcases (show 0 ≤ CN c by unfold CN nrm; positivity).eq_or_lt' with e | e
  --> e : CN c = 0
  · exact ⟨w, by simp [e] at h3; simp [e, h3], by simp; /-> ⊢ 0 ≤ ↑(RE c) / 2 ^ 60 -/ positivity⟩
  --> e : 0 < CN c
  · refine ⟨z / CN c, by field_simp, ?_⟩
    --> ⊢ |z / CN c - w| ≤ ↑(RE c) / 2 ^ 60
    rwa [div_sub' e.ne', abs_div, abs_of_pos e, div_le_iff₀ e]

lemma numer_eq (ho : o < NOP) (ha : a < na (ofam o)) (hc : c / 8 = oax o) :
    ∑ m ∈ range 32, numer o a c m * x ^ m = ∑ n ∈ range 8, cw c n * oppiece o a n x := by
  unfold numer oppiece opval
  split_ifs with h
  swap; /-> h : ¬oside o = 2  ⊢ ∑ x_1 ∈ range 32, (if x_1 = 2 then cw c 0 * ∑ j ∈ range 3, oq o j 0 * AV (ofam o * 256 + a) j (oside o) else 0) * x ^ x_1 = ∑ x_1 ∈ range 8, cw c x_1 * if x_1 = 0 then (∑ j ∈ range 3, oq o j 0 * AV (ofam o * 256 + a) j (oside o)) * x ^ 2 else 0 -/ simp [mul_assoc]
  --> h : oside o = 2
  --> ⊢ ∑ x_1 ∈ range 32, (∑ j ∈ range 3, ∑ i ∈ range 7, if i ≤ x_1 ∧ x_1 < i + 26 then oq o j i * AD c a j (x_1 - i) else 0) * x ^ x_1 = ∑ x_1 ∈ range 8, cw c x_1 * ∑ j ∈ range 3, (∑ i ∈ range 7, oq o j i * x ^ i) * piece (ofam o * 256 + a) x_1 j x
  have hf : afam (oax o) = ofam o := by have := F.op o ho; /-> this : oax o < NAX ∧ ofam o < 6 ∧ (oside o = 2 ∧ ofam o = afam (oax o) ∨ oside o < 2 ∧ afam (oax o) ≠ 1) -/ omega
  have conv (f g : ℕ → ℝ) : ∑ m ∈ range 32, (∑ i ∈ range 7, if i ≤ m ∧ m < i + 26 then f i * g (m - i) else 0) * x ^ m =
      (∑ i ∈ range 7, f i * x ^ i) * ∑ i ∈ range 26, g i * x ^ i := by
    simp only [sum_mul, ite_mul, zero_mul]
    --> ⊢ (∑ x_1 ∈ range 32, ∑ x_2 ∈ range 7, if x_2 ≤ x_1 ∧ x_1 < x_2 + 26 then f x_2 * g (x_1 - x_2) * x ^ x_1 else 0) = ∑ i ∈ range 7, f i * x ^ i * ∑ i ∈ range 26, g i * x ^ i
    refine sum_comm.trans (sum_eq fun i hi => ?_)
    --> i : ℕ;  hi : i < 7
    --> ⊢ (∑ x_1 ∈ range 32, if i ≤ x_1 ∧ x_1 < i + 26 then f i * g (x_1 - i) * x ^ x_1 else 0) = …
    rw [← sum_filter, show {m ∈ range 32 | i ≤ m ∧ m < i + 26} = Ico i (i + 26) by grind, sum_Ico_eq_sum_range]
    --> ⊢ ∑ k ∈ range (i + 26 - i), f i * g (i + k - i) * x ^ (i + k) = f i * x ^ i * ∑ i ∈ range 26, g i * x ^ i
    simp only [Nat.add_sub_cancel_left, mul_sum]
    --> ⊢ ∑ x_1 ∈ range 26, f i * g x_1 * x ^ (i + x_1) = ∑ i_1 ∈ range 26, f i * x ^ i * (g i_1 * x ^ i_1)
    exact sum_eq fun _ _ => by ring
  simp only [sum_mul (range 3), mul_sum (range 3), sum_comm (t := range 3)]
  --> ⊢ ∑ y ∈ range 3, ∑ x_1 ∈ range 32, (∑ i ∈ range 7, if i ≤ x_1 ∧ x_1 < i + 26 then oq o y i * AD c a y (x_1 - i) else 0) * x ^ x_1 = ∑ y ∈ range 3, ∑ x_1 ∈ range 8, cw c x_1 * ((∑ i ∈ range 7, oq o y i * x ^ i) * piece (ofam o * 256 + a) x_1 y x)
  refine sum_eq fun j _ => ?_
  --> j : ℕ;  x✝ : j < 3
  --> ⊢ ∑ x_1 ∈ range 32, (∑ i ∈ range 7, if i ≤ x_1 ∧ x_1 < i + 26 then oq o j i * AD c a j (x_1 - i) else 0) * x ^ x_1 = ∑ x_1 ∈ range 8, cw c x_1 * ((∑ i ∈ range 7, oq o j i * x ^ i) * piece (ofam o * 256 + a) x_1 j x)
  rw [conv]
  --> ⊢ (∑ i ∈ range 7, oq o j i * x ^ i) * ∑ i ∈ range 26, AD c a j i * x ^ i = …
  simp only [mul_left_comm (cw c _), ← mul_sum, AD, hc, hf, if_pos ha, piece]
  --> ⊢ (∑ i ∈ range 7, oq o j i * x ^ i) * ∑ x_1 ∈ range 26, (∑ x ∈ range 8, cw c x * co (ofam o * 256 + a) x j x_1) * x ^ x_1 = (∑ i ∈ range 7, oq o j i * x ^ i) * ∑ i ∈ range 8, cw c i * ∑ i_1 ∈ range 26, co (ofam o * 256 + a) i j i_1 * x ^ i_1
  congr 1
  --> ⊢ ∑ x_1 ∈ range 26, (∑ x ∈ range 8, cw c x * co (ofam o * 256 + a) x j x_1) * x ^ x_1 = ∑ i ∈ range 8, cw c i * ∑ i_1 ∈ range 26, co (ofam o * 256 + a) i j i_1 * x ^ i_1
  simp only [sum_mul, mul_sum, mul_assoc]; /-> ⊢ ∑ x_1 ∈ range 26, ∑ x_2 ∈ range 8, cw c x_2 * (co (ofam o * 256 + a) x_2 j x_1 * x ^ x_1) = ∑ x_1 ∈ range 8, ∑ i ∈ range 26, cw c x_1 * (co (ofam o * 256 + a) x_1 j i * x ^ i) -/ exact sum_comm

lemma component (ho : o < NOP) (ha : a < na (ofam o)) (hj : j < chains (oax o)) (θ : ℝ) :
    ∃ y, |y - ser 40 (CM (rowc o a + j) · / 2 ^ 60 - 2) θ| ≤ RE (rowc o a + j) / 2 ^ 60 ∧
      ∀ x, nw (rowc o a) ≠ 32001 → cmid (oax o * 8 + j) + crad (oax o * 8 + j) * cos θ = x →
      ∑ n ∈ range 8, cw (oax o * 8 + j) n * oppiece o a n x =
        (x * base (afam (oax o)) x) ^ 2 * (nrm (nw (rowc o a)) * y) := by
  have hx := (F.op o ho).1
  --> hx : oax o < NAX
  have : j < 8 := by have := F.axis _ hx; /-> this : afam (oax o) < 6 ∧ 0 < aP (oax o) ∧ aP (oax o) ≤ 8 ∧ (aJ (oax o) = 1 ∨ aJ (oax o) = 3) -/ grind [chains]
  have hc : (oax o * 8 + j) / 8 = oax o := by omega
  obtain ⟨c1, c2, c3, c4, c5⟩ := F.comp o ho a ha j hj
  --> c1 : rowc o a + j < NC;  c2 : cop (rowc o a + j) = o;  c3 : nw (rowc o a + j) = nw (rowc o a)
  --> c4 : clen (rowc o a + j) ≤ 32
  --> c5 : nw (rowc o a) = 32001 ∨ ∀ m < 32, cz (oax o * 8 + j) ≤ m ∧ m < clen (rowc o a + j) ∨ NU (rowc o a + j) m = 0
  obtain ⟨d1, d2⟩ : (rowc o a + j - obase o) / chains (oax o) = a ∧ (rowc o a + j - obase o) % chains (oax o) = j := by
    rw [Nat.div_mod_unique (by omega), rowc, Nat.mod_eq_of_lt ha, mul_comm]; /-> ⊢ j + a * chains (oax o) = obase o + a * chains (oax o) + j - obase o ∧ j < chains (oax o) -/ omega
  have e : CR (rowc o a + j) = fun k => ∑ m ∈ range (clen (rowc o a + j)),
      numer o a (oax o * 8 + j) m * YT (oax o * 8 + j) (m - cz (oax o * 8 + j)) k := by
    ext; /-> ⊢ CR (rowc o a + j) x✝ = ∑ m ∈ range (clen (rowc o a + j)), numer o a (oax o * 8 + j) m * YT (oax o * 8 + j) (m - cz (oax o * 8 + j)) x✝ -/ simp only [CR, if_pos c1, NU, c2, d1, d2]
  simp only [NU, c2, d1, d2] at c5
  --> c5 : nw (rowc o a) = 32001 ∨ ∀ m < 32, … ∨ numer o a (oax o * 8 + j) m = 0
  generalize oax o * 8 + j = c at *
  --> c : ℕ;  hc : c / 8 = oax o
  --> e : CR (rowc o a + j) = fun k => ∑ m ∈ range (clen (rowc o a + j)), numer o a c m * YT c (m - cz c) k
  --> c5 : nw (rowc o a) = 32001 ∨ ∀ m < 32, cz c ≤ m ∧ m < clen (rowc o a + j) ∨ numer o a c m = 0
  --> ⊢ ∃ y, … ∧ ∀ (x : ℝ), nw (rowc o a) ≠ 32001 → cmid c + crad c * cos θ = x → ∑ n ∈ range 8, cw c n * oppiece o a n x = …
  obtain ⟨z, inv⟩ := F.inverse c (by omega)
  --> z : cz c ≤ 2
  --> inv : ∑ k ∈ range 80, |b0 (afam (c / 8)) ^ 2 * YT c (2 - cz c) k + 2 * b0 (afam (c / 8)) * b1 (afam (c / 8)) * YT c (3 - cz c) k + b1 (afam (c / 8)) ^ 2 * YT c (4 - cz c) k - ↑(if k = 0 then 1 else 0)| ≤ 1 / 2305843009213693952
  grw [← ser_le _ _ θ, ser_sub, ser_add, ser_add, ser_mul, ser_mul, ser_mul, ser_YT (m := 2 - _) (by omega),
    ser_YT (m := 3 - _) (by omega), ser_YT (m := 4 - _) (by omega), hc] at inv
  --> inv : |b0 (afam (oax o)) ^ 2 * ((cmid c + crad c * cos θ) ^ (2 - cz c) * ser 80 (YT c 0) θ) + 2 * b0 (afam (oax o)) * b1 (afam (oax o)) * ((cmid c + crad c * cos θ) ^ (3 - cz c) * ser 80 (YT c 0) θ) + b1 (afam (oax o)) ^ 2 * ((cmid c + crad c * cos θ) ^ (4 - cz c) * ser 80 (YT c 0) θ) - ser 80 (fun k => ↑(if k = 0 then 1 else 0)) θ| ≤ 1 / 2305843009213693952
  obtain ⟨y, y1, y2⟩ := rounded (c := rowc o a + j) (η := base (afam (oax o)) (cmid c + crad c * cos θ) ^ 2 *
    (cmid c + crad c * cos θ) ^ (2 - cz c) * ser 80 (YT c 0) θ) θ (by unfold NCC; omega) (by
      --> ⊢ |base (afam (oax o)) (cmid c + crad c * cos θ) ^ 2 * (cmid c + crad c * cos θ) ^ (2 - cz c) * ser 80 (YT c 0) θ - 1| ≤ 1 / 2 ^ 61
      refine le_trans (le_of_eq (congrArg _ (congrArg₂ _ ?_ (by simp [ser])))) (inv.trans (by norm_num))
      --> ⊢ … = b0 (afam (oax o)) ^ 2 * ((cmid c + crad c * cos θ) ^ (2 - cz c) * ser 80 (YT c 0) θ) + 2 * b0 (afam (oax o)) * b1 (afam (oax o)) * ((cmid c + crad c * cos θ) ^ (3 - cz c) * ser 80 (YT c 0) θ) + b1 (afam (oax o)) ^ 2 * ((cmid c + crad c * cos θ) ^ (4 - cz c) * ser 80 (YT c 0) θ)
      unfold base; /-> ⊢ (b0 (afam (oax o)) + b1 (afam (oax o)) * (cmid c + crad c * cos θ)) ^ 2 * … * ser 80 (YT c 0) θ = … -/ interval_cases cz c <;> ring)
  --> y : ℝ
  --> y1 : ser 80 (CR (rowc o a + j)) θ = base (afam (oax o)) (cmid c + crad c * cos θ) ^ 2 * (cmid c + crad c * cos θ) ^ (2 - cz c) * ser 80 (YT c 0) θ * (CN (rowc o a + j) * y)
  --> y2 : |y - ser 40 (fun x => ↑(CM (rowc o a + j) x) / 2 ^ 60 - 2) θ| ≤ ↑(RE (rowc o a + j)) / 2 ^ 60
  refine ⟨y, y2, fun x bad hx => ?_⟩
  --> x : ℝ;  bad : nw (rowc o a) ≠ 32001;  hx : cmid c + crad c * cos θ = x
  have c5 := c5.resolve_left bad
  --> c5 : ∀ m < 32, cz c ≤ m ∧ m < clen (rowc o a + j) ∨ numer o a c m = 0
  have s0 : ser 80 (YT c 0) θ ≠ 0 := fun h => by rw [h] at inv; /-> inv : |b0 (afam (oax o)) ^ 2 * (… * 0) + … * (… * 0) + b1 (afam (oax o)) ^ 2 * (… * 0) - …| ≤ 1 / 2305843009213693952;  h : ser 80 (YT c 0) θ = 0  ⊢ False -/ norm_num [ser] at inv
  rw [CN, c3, e, ser_sum, sum_eq fun m hm => by rw [ser_mul, ser_YT (by omega)], hx] at y1
  --> y1 : ∑ i ∈ range (clen (rowc o a + j)), numer o a c i * (x ^ (i - cz c) * ser 80 (YT c 0) θ) = base (afam (oax o)) x ^ 2 * x ^ (2 - cz c) * ser 80 (YT c 0) θ * (nrm (nw (rowc o a)) * y)
  rw [← numer_eq ho ha hc, sum_trunc c4 (by grind)]
  --> ⊢ ∑ i ∈ range (clen (rowc o a + j)), numer o a c i * x ^ i = …
  refine mul_right_cancel₀ s0 ?_
  --> ⊢ (∑ i ∈ range (clen (rowc o a + j)), numer o a c i * x ^ i) * ser 80 (YT c 0) θ = … * ser 80 (YT c 0) θ
  convert congrArg (· * x ^ cz c) y1 using 1
  --> ⊢ … = (∑ i ∈ range (clen (rowc o a + j)), numer o a c i * (x ^ (i - cz c) * ser 80 (YT c 0) θ)) * x ^ cz c
  · simp only [sum_mul]
    --> ⊢ ∑ i ∈ range (clen (rowc o a + j)), numer o a c i * x ^ i * ser 80 (YT c 0) θ = ∑ i ∈ range (clen (rowc o a + j)), … * x ^ cz c
    refine sum_eq fun m hm => ?_
    --> m : ℕ;  hm : m < clen (rowc o a + j)
    --> ⊢ numer o a c m * x ^ m * ser 80 (YT c 0) θ = numer o a c m * (x ^ (m - cz c) * ser 80 (YT c 0) θ) * x ^ cz c
    rcases c5 m (by omega) with h | h
    --> h : cz c ≤ m ∧ m < clen (rowc o a + j)
    · rw [← pow_sub_mul_pow x h.1]; /-> ⊢ numer o a c m * (x ^ (m - cz c) * x ^ cz c) * ser 80 (YT c 0) θ = … -/ ring
    --> h : numer o a c m = 0
    · simp [h]
  --> ⊢ … = base (afam (oax o)) x ^ 2 * x ^ (2 - cz c) * ser 80 (YT c 0) θ * (nrm (nw (rowc o a)) * y) * x ^ cz c
  · interval_cases cz c <;> ring

lemma shift_spec (hX : X < NAX) (hp : p < aP X) (hj : j < aJ X) (ht : |t| ≤ 1) :
    (amp ((X * 8 + p) * 3 + j) = 0 ∨ amp ((X * 8 + p) * 3 + j) = 1) ∧
      |sa ((X * 8 + p) * 3 + j) + sb ((X * 8 + p) * 3 + j) * t| ≤ 1 := by
  obtain ⟨a, -, b⟩ := F.shift X hX p hp j hj
  --> a : |sa ((X * 8 + p) * 3 + j)| + |sb ((X * 8 + p) * 3 + j)| ≤ 1
  --> b : amp ((X * 8 + p) * 3 + j) = 0 ∨ amp ((X * 8 + p) * 3 + j) = 1 ∧ cmid (X * 8 + first X p + j) + crad (X * 8 + first X p + j) * (sa ((X * 8 + p) * 3 + j) - sb ((X * 8 + p) * 3 + j)) = ↑(cut X p) / 4096 ∧ cmid (X * 8 + first X p + j) + crad (X * 8 + first X p + j) * (sa ((X * 8 + p) * 3 + j) + sb ((X * 8 + p) * 3 + j)) = ↑(cut X (p + 1)) / 4096
  exact ⟨by tauto, by grw [abs_add_le, abs_mul_le le_rfl ht, a]⟩

lemma basis_le (hX : X < NAX) (hp : p < aP X) (i : ℕ) : |basis X p t i| ≤ 1 := by
  have := F.axis X hX
  --> this : afam X < 6 ∧ 0 < aP X ∧ aP X ≤ 8 ∧ (aJ X = 1 ∨ aJ X = 3)
  have := (F.shift X hX p hp _ (Nat.mod_lt i (by omega))).2.2
  --> this : amp ((X * 8 + p) * 3 + i % aJ X) = 0 ∨ amp ((X * 8 + p) * 3 + i % aJ X) = 1 ∧ cmid (X * 8 + first X p + i % aJ X) + crad (X * 8 + first X p + i % aJ X) * (sa ((X * 8 + p) * 3 + i % aJ X) - sb ((X * 8 + p) * 3 + i % aJ X)) = ↑(cut X p) / 4096 ∧ cmid (X * 8 + first X p + i % aJ X) + crad (X * 8 + first X p + i % aJ X) * (sa ((X * 8 + p) * 3 + i % aJ X) + sb ((X * 8 + p) * 3 + i % aJ X)) = ↑(cut X (p + 1)) / 4096
  exact abs_mul_le (by grind) (abs_cos_le_one _)

lemma basis_one (hX : X < NAX) (hp : p < aP X) (h : aJ X = 1) : basis X p t = cheb t := by
  have := (F.shift X hX p hp 0 (by omega)).2.1
  --> this : aJ X = 3 ∨ amp ((X * 8 + p) * 3 + 0) = 1 ∧ sa ((X * 8 + p) * 3 + 0) = 0 ∧ sb ((X * 8 + p) * 3 + 0) = 1
  ext; /-> ⊢ basis X p t x✝ = cheb t x✝ -/ simp_all [basis, Nat.mod_one]

lemma basis_rec (hX : X < NAX) (hp : p < aP X) (h : aJ X = 3) (ht : |t| ≤ 1) (i : ℕ) :
    Rec (bcomp (X * 8 + p) i) (basis X p t i) (cheb t) := by
  have := F.axis X hX
  --> this : afam X < 6 ∧ 0 < aP X ∧ aP X ≤ 8 ∧ (aJ X = 1 ∨ aJ X = 3)
  have hs := (shift_spec (j := i % 3) hX hp (by omega) ht).2
  --> hs : |sa ((X * 8 + p) * 3 + i % 3) + sb ((X * 8 + p) * 3 + i % 3) * t| ≤ 1
  generalize e : bcomp _ i = c
  --> c : ℕ;  e : bcomp (X * 8 + p) i = c  ⊢ Rec c (basis X p t i) (cheb t)
  unfold bcomp at e
  --> e : NC + ((X * 8 + p) * 3 + i % 3) * 40 + min (i / 3) 39 = c
  have h1 : c < NCC := by unfold NCC; /-> ⊢ c < NC + NAX * 960 -/ omega
  have h2 : ¬ c < NC := by omega
  have hJ : CJ c = 1 := if_neg h2
  obtain ⟨y, y1, y2⟩ := rounded (η := 1) (arccos t) h1 (by simp)
  --> y : ℝ;  y1 : ser 80 (CR c) (arccos t) = 1 * (CN c * y)
  --> y2 : |y - ser 40 (fun x => ↑(CM c x) / 2 ^ 60 - 2) (arccos t)| ≤ ↑(RE c) / 2 ^ 60
  unfold CR at y1
  --> y1 : ser 80 (fun k => if c < NC then ∑ m ∈ range (clen c), NU c m * YT (oax (cop c) * 8 + (c - obase (cop c)) % chains (oax (cop c))) (m - cz (oax (cop c) * 8 + (c - obase (cop c)) % chains (oax (cop c)))) k else if k < 40 then amp ((c - NC) / 40) * SH ((c - NC) / 40) ((c - NC) % 40) k else 0) (arccos t) = 1 * (CN c * y)
  simp only [if_neg h2, (F.round c h1).2.resolve_left h2, one_mul, show (c - NC) % 40 = min (i / 3) 39 by omega,
    show (c - NC) / 40 = (X * 8 + p) * 3 + i % 3 by omega] at y1
  --> y1 : ser 80 (fun k => if k < 40 then amp ((X * 8 + p) * 3 + i % 3) * SH ((X * 8 + p) * 3 + i % 3) (min (i / 3) 39) k else 0) (arccos t) = y
  rw [ser_ite (by simp), ser_mul, ser_SH (by rw [cos_acos hs, cos_acos ht]) (by omega)] at y1
  --> y1 : amp ((X * 8 + p) * 3 + i % 3) * cos (↑(min (i / 3) 39) * arccos (sa ((X * 8 + p) * 3 + i % 3) + sb ((X * 8 + p) * 3 + i % 3) * t)) = y
  have := sum_MI c (.inl hJ) 1 fun _ => t
  --> this : ∑ i ∈ range 127, (↑(MI c i) / 2 ^ 60 - 2) * (1 (i % CJ c) * cheb t (i / CJ c)) = ∑ j ∈ range (CJ c), 1 j * ser 40 (fun x => ↑(CM (c + j) x) / 2 ^ 60 - 2) (arccos t)
  simp only [Pi.one_apply, one_mul, hJ, Nat.div_one] at this
  --> this : ∑ x ∈ range 127, (↑(MI c x) / 2 ^ 60 - 2) * cheb t x = ∑ x ∈ range 1, ser 40 (fun x_1 => ↑(CM (c + x) x_1) / 2 ^ 60 - 2) (arccos t)
  rw [Rec, this, TL]
  --> ⊢ |basis X p t i - ∑ x ∈ range 1, ser 40 (fun x_1 => ↑(CM (c + x) x_1) / 2 ^ 60 - 2) (arccos t)| ≤ ↑(if 0 = 0 then ∑ j ∈ range (CJ c), RE (c + j) else TL c (0 - 1) + gap (MT (2 * c) (127 - 0))) / 2 ^ 60
  simpa [hJ, ← y1, basis, h, cheb] using y2

theorem axis_rec (ho : o < NOP) (hX : oax o = X) (hp : p < aP X) (ht : |t| ≤ 1) (hx : point X p t = 4096 * x)
    (h0 : cut X p ≤ 4096 * x) (h1 : 4096 * x ≤ cut X (p + 1)) (hb : x * base (afam X) x ≠ 0) (ha : a < na (ofam o)) :
    ∃ y, |y| ≤ 1 ∧ Rec (rowc o a + first X p) y (basis X p t) ∧
      (nw (rowc o a) ≠ 32001 → opval o a x = nrm (nw (rowc o a)) * y) := by
  obtain ⟨o1, o2, o3⟩ := F.op o ho
  --> o1 : oax o < NAX;  o2 : ofam o < 6
  --> o3 : oside o = 2 ∧ ofam o = afam (oax o) ∨ oside o < 2 ∧ afam (oax o) ≠ 1
  have hJ := (F.axis _ o1).2.2.2
  --> hJ : aJ (oax o) = 1 ∨ aJ (oax o) = 3
  have hj (j) (h : j < aJ (oax o)) : first (oax o) p + j < chains (oax o) := by grind [first, chains]
  choose! y y1 y2 using fun j h => component ho ha (hj j h) (arccos (sa ((X * 8 + p) * 3 + j) + sb ((X * 8 + p) * 3 + j) * t))
  --> y : ℕ → ℝ
  --> y1 : ∀ j < aJ (oax o), |y j - ser 40 (fun x => ↑(CM (rowc o a + (first (oax o) p + j)) x) / 2 ^ 60 - 2) (arccos (sa ((X * 8 + p) * 3 + j) + sb ((X * 8 + p) * 3 + j) * t))| ≤ ↑(RE (rowc o a + (first (oax o) p + j))) / 2 ^ 60
  --> y2 : ∀ j < aJ (oax o), ∀ (x : ℝ), nw (rowc o a) ≠ 32001 → cmid (oax o * 8 + (first (oax o) p + j)) + crad (oax o * 8 + (first (oax o) p + j)) * cos (arccos (sa ((X * 8 + p) * 3 + j) + sb ((X * 8 + p) * 3 + j) * t)) = x → ∑ n ∈ range 8, cw (oax o * 8 + (first (oax o) p + j)) n * oppiece o a n x = (x * base (afam (oax o)) x) ^ 2 * (nrm (nw (rowc o a)) * y j)
  have nm := F.norm o ho a ha p
  --> nm : p < aP (oax o) → ∑ j ∈ range (aJ (oax o)), amp ((oax o * 8 + p) * 3 + j) * ↑(RE (rowc o a + first (oax o) p + j) + ∑ k ∈ range 40, gap (CM (rowc o a + first (oax o) p + j) k)) ≤ 1152921504606846976
  have cj : CJ (rowc o a + first X p) = aJ X := by have := F.comp o ho a ha _ (hj 0 (by omega)); /-> this : rowc o a + (first (oax o) p + 0) < NC ∧ cop (rowc o a + (first (oax o) p + 0)) = o ∧ nw (rowc o a + (first (oax o) p + 0)) = nw (rowc o a) ∧ clen (rowc o a + (first (oax o) p + 0)) ≤ 32 ∧ (nw (rowc o a) = 32001 ∨ ∀ m < 32, cz (oax o * 8 + (first (oax o) p + 0)) ≤ m ∧ m < clen (rowc o a + (first (oax o) p + 0)) ∨ NU (rowc o a + (first (oax o) p + 0)) m = 0) -/ grind [CJ]
  rw [hX] at o1 o3 hJ y1 y2 nm
  --> o1 : X < NAX;  o3 : oside o = 2 ∧ ofam o = afam X ∨ oside o < 2 ∧ afam X ≠ 1
  --> hJ : aJ X = 1 ∨ aJ X = 3
  --> y1 : ∀ j < aJ X, |y j - ser 40 (fun x => ↑(CM (rowc o a + (first X p + j)) x) / 2 ^ 60 - 2) …| ≤ ↑(RE (rowc o a + (first X p + j))) / 2 ^ 60
  --> y2 : ∀ j < aJ X, ∀ (x : ℝ), nw (rowc o a) ≠ 32001 → cmid (X * 8 + (first X p + j)) + crad (X * 8 + (first X p + j)) * … = x → ∑ n ∈ range 8, cw (X * 8 + (first X p + j)) n * oppiece o a n x = (x * base (afam X) x) ^ 2 * (nrm (nw (rowc o a)) * y j)
  --> nm : p < aP X → ∑ j ∈ range (aJ X), amp ((X * 8 + p) * 3 + j) * ↑(RE (rowc o a + first X p + j) + ∑ k ∈ range 40, gap (CM (rowc o a + first X p + j) k)) ≤ 1152921504606846976
  have am (j) (h : j < aJ X) := shift_spec o1 hp h ht
  --> am : ∀ j < aJ X, (amp ((X * 8 + p) * 3 + j) = 0 ∨ amp ((X * 8 + p) * 3 + j) = 1) ∧ |sa ((X * 8 + p) * 3 + j) + sb ((X * 8 + p) * 3 + j) * t| ≤ 1
  refine ⟨∑ j ∈ range (aJ X), amp ((X * 8 + p) * 3 + j) * y j, ?_, ?_, fun bad => ?_⟩
  --> ⊢ |∑ j ∈ range (aJ X), amp ((X * 8 + p) * 3 + j) * y j| ≤ 1
  · refine (abs_sum_le fun j h => ?_).trans ((sum_div ..).ge.trans (div_le_one_of_le₀ (nm hp) (by simp)))
    --> j : ℕ;  h : j ∈ range (aJ X)
    --> ⊢ |amp ((X * 8 + p) * 3 + j) * y j| ≤ amp ((X * 8 + p) * 3 + j) * ↑(RE (rowc o a + first X p + j) + ∑ k ∈ range 40, gap (CM (rowc o a + first X p + j) k)) / 1152921504606846976
    rw [mem_range] at h
    --> h : j < aJ X
    have := (abs_sub_abs_le_abs_sub ..).trans (y1 j h)
    --> this : |y j| - |ser 40 (fun x => ↑(CM (rowc o a + (first X p + j)) x) / 2 ^ 60 - 2) (arccos (sa ((X * 8 + p) * 3 + j) + sb ((X * 8 + p) * 3 + j) * t))| ≤ ↑(RE (rowc o a + (first X p + j))) / 2 ^ 60
    grw [ser_le] at this
    --> this : |y j| - ∑ k ∈ range 40, |↑(CM (rowc o a + (first X p + j)) k) / 2 ^ 60 - 2| ≤ …
    simp only [gap_eq, ← sum_div, ← add_assoc] at this
    --> this : |y j| - (∑ i ∈ range 40, ↑(gap (CM (rowc o a + first X p + j) i))) / 2 ^ 60 ≤ ↑(RE (rowc o a + first X p + j)) / 2 ^ 60
    rcases (am j h).1 with e | e <;> rw [e]
    --> e : amp ((X * 8 + p) * 3 + j) = 0  ⊢ |0 * y j| ≤ 0 * … / 1152921504606846976
    · simp only [zero_mul, abs_zero, zero_div, le_rfl]
    --> e : amp ((X * 8 + p) * 3 + j) = 1  ⊢ |1 * y j| ≤ 1 * … / 1152921504606846976
    rw [one_mul, Nat.cast_add, Nat.cast_sum]; /-> ⊢ |y j| ≤ 1 * (↑(RE (rowc o a + first X p + j)) + ∑ x ∈ range 40, ↑(gap (CM (rowc o a + first X p + j) x))) / 1152921504606846976 -/ linarith only [this]
  --> ⊢ Rec (rowc o a + first X p) (∑ j ∈ range (aJ X), amp ((X * 8 + p) * 3 + j) * y j) (basis X p t)
  · have := sum_MI _ (cj ▸ hJ) (fun j => amp ((X * 8 + p) * 3 + j)) fun j => sa ((X * 8 + p) * 3 + j) + sb ((X * 8 + p) * 3 + j) * t
    rw [Rec, TL, if_pos rfl]
    --> ⊢ |∑ j ∈ range (aJ X), amp ((X * 8 + p) * 3 + j) * y j - ∑ i ∈ range 127, (↑(MI (rowc o a + first X p) i) / 2 ^ 60 - 2) * basis X p t i| ≤ ↑(∑ j ∈ range (CJ (rowc o a + first X p)), RE (rowc o a + first X p + j)) / 2 ^ 60
    simp only [cj, basis] at this ⊢
    --> this : ∑ x ∈ range 127, (↑(MI (rowc o a + first X p) x) / 2 ^ 60 - 2) * (amp ((X * 8 + p) * 3 + x % aJ X) * cheb (sa ((X * 8 + p) * 3 + x % aJ X) + sb ((X * 8 + p) * 3 + x % aJ X) * t) (x / aJ X)) = ∑ x ∈ range (aJ X), amp ((X * 8 + p) * 3 + x) * ser 40 (fun x_1 => ↑(CM (rowc o a + first X p + x) x_1) / 2 ^ 60 - 2) (arccos (sa ((X * 8 + p) * 3 + x) + sb ((X * 8 + p) * 3 + x) * t))
    --> ⊢ |… - ∑ i ∈ range 127, … * (amp ((X * 8 + p) * 3 + i % aJ X) * cheb (sa ((X * 8 + p) * 3 + i % aJ X) + sb ((X * 8 + p) * 3 + i % aJ X) * t) (i / aJ X))| ≤ ↑(∑ x ∈ range (aJ X), RE (rowc o a + first X p + x)) / 2 ^ 60
    rw [this, ← sum_sub_distrib, Nat.cast_sum, sum_div]
    --> ⊢ |∑ x ∈ range (aJ X), (amp ((X * 8 + p) * 3 + x) * y x - amp ((X * 8 + p) * 3 + x) * ser 40 (fun x_1 => ↑(CM (rowc o a + first X p + x) x_1) / 2 ^ 60 - 2) (arccos (sa ((X * 8 + p) * 3 + x) + sb ((X * 8 + p) * 3 + x) * t)))| ≤ ∑ i ∈ range (aJ X), ↑(RE (rowc o a + first X p + i)) / 2 ^ 60
    refine abs_sum_le fun j h => ?_
    --> j : ℕ;  h : j ∈ range (aJ X)
    --> ⊢ |amp ((X * 8 + p) * 3 + j) * y j - amp ((X * 8 + p) * 3 + j) * ser 40 (fun x => ↑(CM (rowc o a + first X p + j) x) / 2 ^ 60 - 2) (arccos (sa ((X * 8 + p) * 3 + j) + sb ((X * 8 + p) * 3 + j) * t))| ≤ ↑(RE (rowc o a + first X p + j)) / 2 ^ 60
    rw [mem_range] at h
    --> h : j < aJ X
    rw [← mul_sub, mul_comm, add_assoc]
    --> ⊢ |(y j - ser 40 (fun x => ↑(CM (rowc o a + (first X p + j)) x) / 2 ^ 60 - 2) …) * amp ((X * 8 + p) * 3 + j)| ≤ ↑(RE (rowc o a + (first X p + j))) / 2 ^ 60
    exact abs_mul_le (y1 j h) (by rcases (am j h).1 with e | e <;> simp [e])
  --> bad : nw (rowc o a) ≠ 32001
  --> ⊢ opval o a x = nrm (nw (rowc o a)) * ∑ j ∈ range (aJ X), amp ((X * 8 + p) * 3 + j) * y j
  refine mul_left_cancel₀ (pow_ne_zero 2 hb) ?_
  --> ⊢ (x * base (afam X) x) ^ 2 * opval o a x = (x * base (afam X) x) ^ 2 * (nrm (nw (rowc o a)) * …)
  trans ∑ n ∈ range 8, (∑ j ∈ range (aJ X), amp ((X * 8 + p) * 3 + j) * cw (X * 8 + first X p + j) n) * oppiece o a n x
  --> ⊢ … = ∑ n ∈ range 8, (∑ j ∈ range (aJ X), amp ((X * 8 + p) * 3 + j) * cw (X * 8 + first X p + j) n) * oppiece o a n x
  · rw [sum_eq fun n hn => by rw [(F.weight X o1 p hp n hn).1]]
    --> ⊢ … = ∑ i ∈ range 8, ↑(if i = 0 ∨ knot (afam X) i ≤ cut X p then 1 else 0) * oppiece o a i x
    unfold oppiece
    --> ⊢ … = ∑ i ∈ range 8, … * if oside o = 2 then ∑ j ∈ range 3, (∑ i ∈ range 7, oq o j i * x ^ i) * piece (ofam o * 256 + a) i j x else if i = 0 then opval o a x * x ^ 2 else 0
    rcases o3 with ⟨s, e⟩ | ⟨s, e⟩
    swap; /-> s : oside o < 2;  e : afam X ≠ 1 -/ simp [s.ne, base, b0, b1, e, mul_comm, sum_range_succ']
    --> s : oside o = 2;  e : ofam o = afam X
    simp only [opval, if_pos s, e, mul_div_cancel₀ _ (pow_ne_zero 2 hb), atom, mul_sum (range 3), mul_sum (range 8)]
    --> ⊢ (∑ x_1 ∈ range 3, ∑ i ∈ range 8, (∑ i ∈ range 7, oq o x_1 i * x ^ i) * if i = 0 ∨ ↑(knot ((afam X * 256 + a) / 256) i) / 4096 ≤ x then piece (afam X * 256 + a) i x_1 x else 0) = ∑ x_1 ∈ range 8, ∑ i ∈ range 3, ↑(if x_1 = 0 ∨ knot (afam X) x_1 ≤ cut X p then 1 else 0) * ((∑ i_1 ∈ range 7, oq o i i_1 * x ^ i_1) * piece (afam X * 256 + a) x_1 i x)
    refine sum_comm.trans (sum_eq fun n hn => sum_eq fun j hj => ?_)
    --> n : ℕ;  hn : n < 8;  j : ℕ;  hj : j < 3
    --> ⊢ ((∑ i ∈ range 7, oq o j i * x ^ i) * if n = 0 ∨ ↑(knot ((afam X * 256 + a) / 256) n) / 4096 ≤ x then piece (afam X * 256 + a) n j x else 0) = ↑(if n = 0 ∨ knot (afam X) n ≤ cut X p then 1 else 0) * ((∑ i ∈ range 7, oq o j i * x ^ i) * piece (afam X * 256 + a) n j x)
    have w := (F.weight X o1 p hp n hn).2
    --> w : n = 0 ∨ knot (afam X) n ≤ cut X p ∨ cut X (p + 1) ≤ knot (afam X) n
    have := F.na _ o2
    --> this : 0 < na (ofam o) ∧ na (ofam o) ≤ 256
    have sm := F.smooth (afam X * 256 + a) (by omega) n hn j hj
    --> sm : n = 0 ∨ 0 < knot ((afam X * 256 + a) / 256) n ∧ piece (afam X * 256 + a) n j (↑(knot ((afam X * 256 + a) / 256) n) / 4096) = 0
    simp only [← e, show (ofam o * 256 + a) / 256 = ofam o by omega] at sm ⊢
    --> sm : n = 0 ∨ 0 < knot (ofam o) n ∧ piece (ofam o * 256 + a) n j (↑(knot (ofam o) n) / 4096) = 0
    --> ⊢ ((∑ i ∈ range 7, oq o j i * x ^ i) * if n = 0 ∨ ↑(knot (ofam o) n) / 4096 ≤ x then piece (ofam o * 256 + a) n j x else 0) = ↑(if n = 0 ∨ knot (ofam o) n ≤ cut X p then 1 else 0) * ((∑ i ∈ range 7, oq o j i * x ^ i) * piece (ofam o * 256 + a) n j x)
    simp only [← Nat.cast_le (α := ℝ), ← e] at w sm ⊢
    --> w : n = 0 ∨ ↑(knot (ofam o) n) ≤ ↑(cut X p) ∨ ↑(cut X (p + 1)) ≤ ↑(knot (ofam o) n)
    --> ⊢ … = ↑(if n = 0 ∨ ↑(knot (ofam o) n) ≤ ↑(cut X p) then 1 else 0) * …
    generalize ∑ i ∈ range 7, oq o j i * x ^ i = S
    --> S : ℝ  ⊢ (S * …) = … * (S * piece (ofam o * 256 + a) n j x)
    clear * - w sm h0 h1
    split_ifs with a b b
    --> sm : n = 0 ∨ 0 < knot (ofam o) n ∧ piece (ofam o * 256 + a✝) n j (↑(knot (ofam o) n) / 4096) = 0
    --> a : n = 0 ∨ ↑(knot (ofam o) n) / 4096 ≤ x;  b : n = 0 ∨ ↑(knot (ofam o) n) ≤ ↑(cut X p)
    --> ⊢ S * piece (ofam o * 256 + a✝) n j x = ↑1 * (S * piece (ofam o * 256 + a✝) n j x)
    · simp
    --> sm : n = 0 ∨ 0 < knot (ofam o) n ∧ piece (ofam o * 256 + a✝) n j (↑(knot (ofam o) n) / 4096) = 0
    --> a : n = 0 ∨ ↑(knot (ofam o) n) / 4096 ≤ x;  b : ¬(n = 0 ∨ ↑(knot (ofam o) n) ≤ ↑(cut X p))
    --> ⊢ S * piece (ofam o * 256 + a✝) n j x = ↑0 * (S * piece (ofam o * 256 + a✝) n j x)
    · rw [show x = knot (ofam o) n / 4096 by grind, (sm.resolve_left (by tauto)).2]; /-> ⊢ S * 0 = ↑0 * (S * 0) -/ simp
    --> sm : n = 0 ∨ 0 < knot (ofam o) n ∧ piece (ofam o * 256 + a✝) n j (↑(knot (ofam o) n) / 4096) = 0
    --> a : ¬(n = 0 ∨ ↑(knot (ofam o) n) / 4096 ≤ x);  b : n = 0 ∨ ↑(knot (ofam o) n) ≤ ↑(cut X p)
    --> ⊢ S * 0 = ↑1 * (S * piece (ofam o * 256 + a✝) n j x)
    · exact (a (b.imp_right fun _ => by linarith)).elim
    --> sm : n = 0 ∨ 0 < knot (ofam o) n ∧ piece (ofam o * 256 + a✝) n j (↑(knot (ofam o) n) / 4096) = 0
    --> a : ¬(n = 0 ∨ ↑(knot (ofam o) n) / 4096 ≤ x);  b : ¬(n = 0 ∨ ↑(knot (ofam o) n) ≤ ↑(cut X p))
    --> ⊢ S * 0 = ↑0 * (S * piece (ofam o * 256 + a✝) n j x)
    · simp
  --> ⊢ ∑ n ∈ range 8, (∑ j ∈ range (aJ X), amp ((X * 8 + p) * 3 + j) * cw (X * 8 + first X p + j) n) * oppiece o a n x = …
  · simp only [sum_mul, mul_sum]
    --> ⊢ ∑ x_1 ∈ range 8, ∑ i ∈ range (aJ X), amp ((X * 8 + p) * 3 + i) * cw (X * 8 + first X p + i) x_1 * oppiece o a x_1 x = ∑ i ∈ range (aJ X), (x * base (afam X) x) ^ 2 * (nrm (nw (rowc o a)) * (amp ((X * 8 + p) * 3 + i) * y i))
    refine sum_comm.trans (sum_eq fun j h => ?_)
    --> j : ℕ;  h : j < aJ X
    --> ⊢ ∑ x_1 ∈ range 8, amp ((X * 8 + p) * 3 + j) * cw (X * 8 + first X p + j) x_1 * oppiece o a x_1 x = (x * base (afam X) x) ^ 2 * (nrm (nw (rowc o a)) * (amp ((X * 8 + p) * 3 + j) * y j))
    rcases (F.shift X o1 p hp j h).2.2 with e | ⟨e, l, u⟩
    --> e : amp ((X * 8 + p) * 3 + j) = 0
    · simp [e]
    --> e : amp ((X * 8 + p) * 3 + j) = 1
    --> l : cmid (X * 8 + first X p + j) + crad (X * 8 + first X p + j) * (sa ((X * 8 + p) * 3 + j) - sb ((X * 8 + p) * 3 + j)) = ↑(cut X p) / 4096
    --> u : cmid (X * 8 + first X p + j) + crad (X * 8 + first X p + j) * (sa ((X * 8 + p) * 3 + j) + sb ((X * 8 + p) * 3 + j)) = ↑(cut X (p + 1)) / 4096
    simp only [e, one_mul, add_assoc]
    --> ⊢ ∑ x_1 ∈ range 8, cw (X * 8 + (first X p + j)) x_1 * oppiece o a x_1 x = (x * base (afam X) x) ^ 2 * (nrm (nw (rowc o a)) * y j)
    refine y2 j h x bad ?_
    --> ⊢ cmid (X * 8 + (first X p + j)) + crad (X * 8 + (first X p + j)) * cos (arccos (sa ((X * 8 + p) * 3 + j) + sb ((X * 8 + p) * 3 + j) * t)) = x
    rw [cos_acos (am j h).2, ← add_assoc]; unfold point at hx
    --> hx : (↑(cut X p) * (1 - t) + ↑(cut X (p + 1)) * (1 + t)) / 2 = 4096 * x
    --> ⊢ cmid (X * 8 + first X p + j) + crad (X * 8 + first X p + j) * … = x
    linear_combination hx / 4096 + (1 - t) / 2 * l + (1 + t) / 2 * u

lemma cover_spec (hc : c < NCV) (ht : |t| ≤ 1) (h0 : ilo (vI c) ≤ t) (h1 : t ≤ iup (vI c)) :
    ∃ (w : ℕ → ℝ) (v : ℕ → ℕ), (∀ j < 4, 0 ≤ w j ∧ v j < vM c) ∧ ∑ j ∈ range 4, w j = 1 ∧ ∀ i < 40,
      |cos ((i : ℕ) * arccos t) - ∑ j ∈ range 4, w j * (VT (vB c + v j) (2 * i) / 2 ^ 58 - 8)| ≤ delta c i / 2 ^ 60 := by
  obtain ⟨a, b, d, e⟩ := F.cover c hc
  --> a : 0 < vN c;  b : brk c 0 = ilo (vI c);  d : brk c (vN c) = iup (vI c)
  obtain ⟨s, hs, l, u⟩ := locate (brk c · ≤ t) (t ≤ brk c ·) a (b ▸ h0) (d ▸ h1) fun _ => le_total ..
  --> s : ℕ;  hs : s < vN c;  l : brk c s ≤ t;  u : t ≤ brk c (s + 1)
  obtain ⟨a, b, v, w, e⟩ := e s hs
  --> a : sa (vS c + s) - sb (vS c + s) = brk c s;  b : sa (vS c + s) + sb (vS c + s) = brk c (s + 1)
  --> v : ∀ j < 4, sj (vS c + s) j < vM c
  --> w : ∀ m < 4, ∑ j ∈ range 4, sc (vS c + s) j m = 1 ∧ ∀ j < 4, 0 ≤ sc (vS c + s) j m
  --> e : ∀ i < 40, (1152921504606846976 ≤ delta c i ∧ ∀ j < 4, VT (vB c + sj (vS c + s) j) (2 * i) = 2305843009213693952) ∨ ∑ k ∈ range 40, |SH (vS c + s) i k - if k < 4 then ∑ j ∈ range 4, (∑ m ∈ range 4, sc (vS c + s) j m * bern m k) * (↑(VT (vB c + sj (vS c + s) j) (2 * i)) / 288230376151711744 - 8) else 0| ≤ ↑(delta c i) / 1152921504606846976
  generalize vS c + s = s at *
  --> hs : s✝ < vN c;  l : brk c s✝ ≤ t;  u : t ≤ brk c (s✝ + 1);  a : sa s - sb s = brk c s✝
  --> b : sa s + sb s = brk c (s✝ + 1);  v : ∀ j < 4, sj s j < vM c
  --> w : ∀ m < 4, ∑ j ∈ range 4, sc s j m = 1 ∧ ∀ j < 4, 0 ≤ sc s j m
  --> e : ∀ i < 40, (1152921504606846976 ≤ delta c i ∧ ∀ j < 4, VT (vB c + sj s j) (2 * i) = 2305843009213693952) ∨ ∑ k ∈ range 40, |SH s i k - if k < 4 then ∑ j ∈ range 4, (∑ m ∈ range 4, sc s j m * bern m k) * (↑(VT (vB c + sj s j) (2 * i)) / 288230376151711744 - 8) else 0| ≤ ↑(delta c i) / 1152921504606846976
  obtain ⟨θ, hθ⟩ := mem_range_of_exists_le_of_exists_ge (c := t) (f := (sa s + sb s * cos ·)) (by fun_prop)
    ⟨π, by simp; linarith⟩ ⟨0, by simp; /-> ⊢ t ≤ sa s + sb s -/ linarith⟩
  --> θ : ℝ;  hθ : (fun x => sa s + sb s * cos x) θ = t
  have B (m) (h : m < 4) : ser 4 (bern m) θ = Nat.choose 3 m * (cos θ - -1) ^ m * (1 - cos θ) ^ (3 - m) / 8 := by
    interval_cases m <;> simp [ser, sum_range_succ, bern, cos_two_mul, cos_three_mul] <;> ring
  refine ⟨fun j => ∑ m ∈ range 4, sc s j m * ser 4 (bern m) θ, sj s, fun j hj => ⟨sum_nonneg fun m hm => ?_, v j hj⟩, ?_, fun i hi => ?_⟩
  --> j : ℕ;  hj : j < 4;  m : ℕ;  hm : m ∈ range 4  ⊢ 0 ≤ sc s j m * ser 4 (bern m) θ
  · rw [mem_range] at hm
    --> hm : m < 4
    have := (w m hm).2 j hj
    --> this : 0 ≤ sc s j m
    have := sub_nonneg.2 (cos_le_one θ)
    --> this : 0 ≤ 1 - cos θ
    have := sub_nonneg.2 (neg_one_le_cos θ)
    --> this : 0 ≤ cos θ - -1
    rw [B m hm]; /-> ⊢ 0 ≤ sc s j m * (↑(Nat.choose 3 m) * (cos θ - -1) ^ m * (1 - cos θ) ^ (3 - m) / 8) -/ positivity
  --> ⊢ ∑ j ∈ range 4, (fun j => ∑ m ∈ range 4, sc s j m * ser 4 (bern m) θ) j = 1
  · rw [sum_comm, sum_eq fun m hm => by rw [← sum_mul, (w m hm).1, B m hm]]
    --> ⊢ ∑ i ∈ range 4, 1 * (↑(Nat.choose 3 i) * (cos θ - -1) ^ i * (1 - cos θ) ^ (3 - i) / 8) = 1
    simp [sum_range_succ]; /-> ⊢ (1 - cos θ) ^ 3 / 8 + 3 * (cos θ + 1) * (1 - cos θ) ^ 2 / 8 + 3 * (cos θ + 1) ^ 2 * (1 - cos θ) / 8 + (cos θ + 1) ^ 3 / 8 = 1 -/ ring
  --> i : ℕ;  hi : i < 40
  --> ⊢ |cos (↑i * arccos t) - ∑ j ∈ range 4, (fun j => ∑ m ∈ range 4, sc s j m * ser 4 (bern m) θ) j * (↑(VT (vB c + sj s j) (2 * i)) / 2 ^ 58 - 8)| ≤ ↑(delta c i) / 2 ^ 60
  rcases e i hi with ⟨d, e⟩ | e
  --> d : 1152921504606846976 ≤ delta c i;  e : ∀ j < 4, VT (vB c + sj s j) (2 * i) = 2305843009213693952
  · rw [sum_zero fun j hj => by norm_num [e j hj], sub_zero]
    --> ⊢ |cos (↑i * arccos t)| ≤ ↑(delta c i) / 2 ^ 60
    grw [abs_cos_le_one, ← d]; /-> ⊢ 1 ≤ ↑1152921504606846976 / 2 ^ 60 -/ norm_num
  --> e : ∑ k ∈ range 40, |SH s i k - if k < 4 then ∑ j ∈ range 4, (∑ m ∈ range 4, sc s j m * bern m k) * (↑(VT (vB c + sj s j) (2 * i)) / 288230376151711744 - 8) else 0| ≤ ↑(delta c i) / 1152921504606846976
  · grw [← ser_le _ _ θ, ser_sub, ser_ite (by simp), ser_SH ((cos_acos ht).trans hθ.symm) hi] at e
    --> e : |cos (↑i * arccos t) - ser 4 (fun k => …) θ| ≤ ↑(delta c i) / 1152921504606846976
    simp only [ser_sum, mul_comm _ (_ - _ : ℝ), ser_mul] at e ⊢
    --> e : |cos (↑i * arccos t) - ∑ x ∈ range 4, (↑(VT (vB c + sj s x) (2 * i)) / 288230376151711744 - 8) * ∑ x_1 ∈ range 4, sc s x x_1 * ser 4 (bern x_1) θ| ≤ ↑(delta c i) / 1152921504606846976
    --> ⊢ |cos (↑i * arccos t) - ∑ x ∈ range 4, (↑(VT (vB c + sj s x) (2 * i)) / 2 ^ 58 - 8) * ∑ m ∈ range 4, sc s x m * ser 4 (bern m) θ| ≤ ↑(delta c i) / 2 ^ 60
    norm_num; /-> ⊢ |cos (↑i * arccos t) - ∑ x ∈ range 4, (↑(VT (vB c + sj s x) (2 * i)) / 288230376151711744 - 8) * …| ≤ ↑(delta c i) / 1152921504606846976 -/ exact e

end Numerics
end

end

section -- Six.Slice


/-! The two ends of the engine: reading the terms, and slicing the final tensor by covers. -/

noncomputable section
namespace Numerics
open Finset
set_option maxHeartbeats 200000
attribute [local irreducible] VT VF mh enc scale
variable {f g : ℕ → ℕ → ℝ} {t val : ℝ} {r c d w z k n e nf ns m th eo sub cov : ℕ}
  {key mag F kb kb' v W Ab dl TI NW K size E V drop big T ko mo pick : ℕ → ℕ}

def pack (v k : ℕ) : ℕ := v / 2 * 128 + 2 * min (k % 4096) 39 + v % 2

def Above (f : ℕ → ℕ → ℝ) (z d n : ℕ) (kb v : ℕ → ℕ) (e : ℕ) : Prop :=
  e < ∑ q ∈ range n, signed (v q) * word f z d (kb q)

def slice (W F : ℕ → ℕ) (i f : ℕ) : ℕ :=
  ∑ q ∈ range (F f - F (f + 1)), mh (W (F (f + 1) + q) / 128 * 4) (VF (i * 80 + W (F (f + 1) + q) % 128))

def Fibres (n nf : ℕ) (F kb kb' : ℕ → ℕ) : Prop := F 0 = n ∧ F nf = 0 ∧
  ∀ f < nf, F (f + 1) ≤ F f ∧ ∀ q < F f - F (f + 1), kb (F (f + 1) + q) / 4096 = kb' f

def Task (f : ℕ → ℝ) (sub : ℕ) : Prop := ∃ t, f = cheb t ∧ |t| ≤ 1 ∧ ilo sub ≤ t ∧ t ≤ iup sub

lemma slice_term (v k i : ℕ) : |mh (pack v k / 128 * 4) (VF (i * 80 + pack v k % 128)) - 8 * (pack v k / 128 : ℕ) -
    signed v * (VT i (2 * min (k % 4096) 39) / 2 ^ 58 - 8)| ≤ 2 := by
  refine le_trans (le_of_eq (congrArg _ ?_)) (mh_spec (pack v k / 128 * 4) (VF (i * 80 + pack v k % 128)))
  --> ⊢ … = ↑(mh (pack v k / 128 * 4) (VF (i * 80 + pack v k % 128))) - ↑(pack v k / 128 * 4) * ↑(VF (i * 80 + pack v k % 128)) / 2 ^ 60
  generalize mh _ _ = m, e : pack v k = w
  --> m w : ℕ;  e : pack v k = w
  --> ⊢ ↑(mh (w / 128 * 4) (VF (i * 80 + w % 128))) - 8 * ↑(w / 128) - … = ↑(mh (w / 128 * 4) (VF (i * 80 + w % 128))) - ↑(w / 128 * 4) * ↑(VF (i * 80 + w % 128)) / 2 ^ 60
  unfold pack at e
  --> e : v / 2 * 128 + 2 * min (k % 4096) 39 + v % 2 = w
  rw [VF, show (i * 80 + w % 128) / 80 = i by omega, VT, VT, show w / 128 = v / 2 by omega,
    show (i * 80 + w % 128) % 80 % 2 = v % 2 by omega, show (i * 80 + w % 128) % 80 / 2 = min (k % 4096) 39 by omega,
    signed, sgn, if_pos (Nat.mul_mod_right ..), Nat.mul_div_cancel_left _ two_pos]
  split_ifs <;> push_cast [Nat.cast_sub (min_le_right ..)] <;> ring

lemma Above.quick (hf : ∀ z d, |f z d| ≤ 1) (h1 : word f z d 0 = 1) (hw : ∀ q, W q = pack (v q) (kb q))
    (h : k < n ∧ kb k = 0 ∧ W k % 2 = 0 ∧ e + ∑ q ∈ range n, W q / 128 < 2 * (W k / 128)) : Above f z d n kb v e := by
  obtain ⟨a, b, c, h⟩ := h
  --> a : k < n;  b : kb k = 0;  c : W k % 2 = 0;  h : e + ∑ q ∈ range n, W q / 128 < 2 * (W k / 128)
  unfold pack at hw
  --> hw : ∀ (q : ℕ), W q = v q / 2 * 128 + 2 * min (kb q % 4096) 39 + v q % 2
  simp only [show ∀ q, W q / 128 = v q / 2 from fun q => by rw [hw]; omega] at h
  --> h : e + ∑ x ∈ range n, v x / 2 < 2 * (v k / 2)
  have := single_le_sum (f := fun q => signed (v q) * word f z d (kb q) + (v q / 2 : ℕ)) (fun q _ => by
    --> q : ℕ;  x✝ : q ∈ range n  ⊢ 0 ≤ signed (v q) * word f z d (kb q) + ↑(v q / 2)
    linarith [abs_le.1 (abs_mul_le (@abs_signed (v q)).le (word_le hf z d (kb q)))]) (mem_range.2 a)
  --> this : signed (v k) * word f z d (kb k) + ↑(v k / 2) ≤ ∑ x ∈ range n, (signed (v x) * word f z d (kb x) + ↑(v x / 2))
  rw [b, h1, sum_add_distrib, signed, sgn, if_pos (by rw [hw] at c; omega)] at this
  --> this : 1 * ↑(v k / 2) * 1 + ↑(v k / 2) ≤ ∑ x ∈ range n, signed (v x) * word f z d (kb x) + ∑ x ∈ range n, ↑(v x / 2)
  rw [← Nat.cast_lt (α := ℝ)] at h
  --> h : ↑(e + ∑ x ∈ range n, v x / 2) < ↑(2 * (v k / 2))
  push_cast at h
  --> h : ↑e + ∑ x ∈ range n, ↑(v x / 2) < 2 * ↑(v k / 2)
  unfold Above; /-> ⊢ ↑e < ∑ q ∈ range n, signed (v q) * word f z d (kb q) -/ linarith

lemma Above.deep [Fact Facts] {ec : ℕ} (hf : ∀ z d, |f z d| ≤ 1) (ht : Task (f z) (vI cov)) (hc : cov < NCV)
    (hF : Fibres n nf F kb kb') (hw : ∀ q, W q = pack (v q) (kb q)) (Ab dl : ℕ → ℕ)
    (hA : ∀ f, Ab f = 8 * ∑ q ∈ range (F f - F (f + 1)), W (F (f + 1) + q) / 128)
    (hd : ∀ q, dl q = mh (W q / 128) (DF (cov * 80 + W q % 128)) + 4) (he : ec = e + ∑ q ∈ range n, dl q)
    (h : ∀ j < vM cov, Above f (z + 1) d nf kb' (fun i => enc (slice W F (vB cov + j) i) (Ab i)) ec) :
    Above f z (d + 1) n kb v e := by
  obtain ⟨t, hz, t1, t2, t3⟩ := ht
  --> t : ℝ;  hz : f z = cheb t;  t1 : |t| ≤ 1;  t2 : ilo (vI cov) ≤ t;  t3 : t ≤ iup (vI cov)
  obtain ⟨w, x, w0, w1, hx⟩ := cover_spec hc t1 t2 t3
  --> w : ℕ → ℝ;  x : ℕ → ℕ;  w0 : ∀ j < 4, 0 ≤ w j ∧ x j < vM cov;  w1 : ∑ j ∈ range 4, w j = 1
  --> hx : ∀ i < 40, |Real.cos (↑i * Real.arccos t) - ∑ j ∈ range 4, w j * (↑(VT (vB cov + x j) (2 * i)) / 2 ^ 58 - 8)| ≤ ↑(delta cov i) / 2 ^ 60
  have fib := sum_fibres hF.1 hF.2.1 fun f h => (hF.2.2 f h).1
  --> fib : ∀ (g : ℕ → ℝ), ∑ q ∈ range n, g q = ∑ f ∈ range nf, ∑ q ∈ range (F f - F (f + 1)), g (F (f + 1) + q)
  have h (j) (hj : j < 4) : ec < ∑ q ∈ range n, (mh (W q / 128 * 4) (VF ((vB cov + x j) * 80 + W q % 128)) -
      8 * (W q / 128 : ℕ)) * word f (z + 1) d (kb q / 4096) := by
    rw [fib]
    --> ⊢ ↑ec < ∑ f_1 ∈ range nf, ∑ q ∈ range (F f_1 - F (f_1 + 1)), (↑(mh (W (F (f_1 + 1) + q) / 128 * 4) (VF ((vB cov + x j) * 80 + W (F (f_1 + 1) + q) % 128))) - 8 * ↑(W (F (f_1 + 1) + q) / 128)) * word f (z + 1) d (kb (F (f_1 + 1) + q) / 4096)
    refine (h _ (w0 j hj).2).trans_eq (sum_eq fun i hi => ?_)
    --> i : ℕ;  hi : i < nf
    --> ⊢ signed ((fun i => enc (slice W F (vB cov + x j) i) (Ab i)) i) * word f (z + 1) d (kb' i) = ∑ q ∈ range (F i - F (i + 1)), (↑(mh (W (F (i + 1) + q) / 128 * 4) (VF ((vB cov + x j) * 80 + W (F (i + 1) + q) % 128))) - 8 * ↑(W (F (i + 1) + q) / 128)) * word f (z + 1) d (kb (F (i + 1) + q) / 4096)
    rw [signed_enc, hA, slice, mul_sum]; push_cast
    --> ⊢ (∑ x_1 ∈ range (F i - F (i + 1)), ↑(mh (W (F (i + 1) + x_1) / 128 * 4) (VF ((vB cov + x j) * 80 + W (F (i + 1) + x_1) % 128))) - ∑ x ∈ range (F i - F (i + 1)), 8 * ↑(W (F (i + 1) + x) / 128)) * word f (z + 1) d (kb' i) = …
    rw [← sum_sub_distrib, sum_mul]
    --> ⊢ ∑ i_1 ∈ range (F i - F (i + 1)), (↑(mh (W (F (i + 1) + i_1) / 128 * 4) (VF ((vB cov + x j) * 80 + W (F (i + 1) + i_1) % 128))) - 8 * ↑(W (F (i + 1) + i_1) / 128)) * word f (z + 1) d (kb' i) = …
    exact sum_eq fun q hq => by rw [(hF.2.2 i hi).2 q hq]
  have := (convex_Ioi _).sum_mem (by grind) w1 fun j hj => Set.mem_Ioi.2 (h j (mem_range.1 hj))
  --> this : ∑ i ∈ range 4, w i • ∑ q ∈ range n, (↑(mh (W q / 128 * 4) (VF ((vB cov + x i) * 80 + W q % 128))) - 8 * ↑(W q / 128)) * word f (z + 1) d (kb q / 4096) ∈ Set.Ioi ↑ec
  simp only [Set.mem_Ioi, smul_eq_mul, mul_sum, sum_comm (s := range 4), he, ← mul_assoc, ← sum_mul] at this
  --> this : ↑(e + ∑ q ∈ range n, dl q) < ∑ x_1 ∈ range n, (∑ i ∈ range 4, w i * (↑(mh (W x_1 / 128 * 4) (VF ((vB cov + x i) * 80 + W x_1 % 128))) - 8 * ↑(W x_1 / 128))) * word f (z + 1) d (kb x_1 / 4096)
  push_cast at this
  --> this : ↑e + ∑ x ∈ range n, ↑(dl x) < …
  refine lt_of_add_lt_add_right (this.trans_le ?_)
  --> ⊢ ∑ x_1 ∈ range n, (∑ i ∈ range 4, w i * (↑(mh (W x_1 / 128 * 4) (VF ((vB cov + x i) * 80 + W x_1 % 128))) - 8 * ↑(W x_1 / 128))) * word f (z + 1) d (kb x_1 / 4096) ≤ ∑ q ∈ range n, signed (v q) * word f z (d + 1) (kb q) + ∑ x ∈ range n, ↑(dl x)
  rw [← sum_add_distrib]
  --> ⊢ … ≤ ∑ x ∈ range n, (signed (v x) * word f z (d + 1) (kb x) + ↑(dl x))
  refine sum_le fun q _ => ?_
  --> q : ℕ;  x✝ : q < n
  --> ⊢ (∑ i ∈ range 4, w i * (↑(mh (W q / 128 * 4) (VF ((vB cov + x i) * 80 + W q % 128))) - 8 * ↑(W q / 128))) * word f (z + 1) d (kb q / 4096) ≤ signed (v q) * word f z (d + 1) (kb q) + ↑(dl q)
  have a := abs_sum_le (s := range 4) fun j hj => (abs_mul (w j) _).trans_le <|
    mul_le_mul_of_nonneg (abs_of_nonneg (w0 j (mem_range.1 hj)).1).le (slice_term (v q) (kb q) (vB cov + x j)) (by simp) (by simp)
  --> a : |∑ i ∈ range 4, w i * (↑(mh (pack (v q) (kb q) / 128 * 4) (VF ((vB cov + x i) * 80 + pack (v q) (kb q) % 128))) - 8 * ↑(pack (v q) (kb q) / 128) - signed (v q) * (↑(VT (vB cov + x i) (2 * min (kb q % 4096) 39)) / 2 ^ 58 - 8))| ≤ ∑ i ∈ range 4, w i * 2
  have b := mul_le_mul_of_nonneg_left (hx (min (kb q % 4096) 39) (by omega)) (abs_nonneg (signed (v q)))
  --> b : |signed (v q)| * |Real.cos (↑(min (kb q % 4096) 39) * Real.arccos t) - ∑ j ∈ range 4, w j * (↑(VT (vB cov + x j) (2 * min (kb q % 4096) 39)) / 2 ^ 58 - 8)| ≤ |signed (v q)| * (↑(delta cov (min (kb q % 4096) 39)) / 2 ^ 60)
  have c := mh_spec (W q / 128) (DF (cov * 80 + W q % 128))
  --> c : |↑(mh (W q / 128) (DF (cov * 80 + W q % 128))) - ↑(W q / 128) * ↑(DF (cov * 80 + W q % 128)) / 2 ^ 60| ≤ 2
  simp only [← hw, mul_sub (w _) (_ - _), sum_sub_distrib, ← sum_mul, w1, mul_left_comm (w _), ← mul_sum] at a
  --> a : |∑ x_1 ∈ range 4, w x_1 * (↑(mh (W q / 128 * 4) (VF ((vB cov + x x_1) * 80 + W q % 128))) - 8 * ↑(W q / 128)) - signed (v q) * ∑ i ∈ range 4, w i * …| ≤ 1 * 2
  have hq := hw q
  --> hq : W q = pack (v q) (kb q)
  unfold pack at hq
  --> hq : W q = v q / 2 * 128 + 2 * min (kb q % 4096) 39 + v q % 2
  rw [← abs_mul, abs_signed, show v q / 2 = W q / 128 by omega,
    show delta cov _ = DF (cov * 80 + W q % 128) from congrArg₂ delta (by omega) (by omega)] at b
  --> b : |signed (v q) * (… - …)| ≤ ↑(W q / 128) * (↑(DF (cov * 80 + W q % 128)) / 2 ^ 60)
  rw [word_succ, hz, cheb, ← sub_le_iff_le_add', ← mul_assoc, ← sub_mul, hd]
  --> ⊢ (∑ i ∈ range 4, … - signed (v q) * Real.cos (↑(min (kb q % 4096) 39) * Real.arccos t)) * word f (z + 1) d (kb q / 4096) ≤ ↑(mh (W q / 128) (DF (cov * 80 + W q % 128)) + 4)
  refine le_of_abs_le (abs_mul_le ?_ (word_le hf ..))
  --> ⊢ |∑ i ∈ range 4, w i * (↑(mh (W q / 128 * 4) (VF ((vB cov + x i) * 80 + W q % 128))) - 8 * ↑(W q / 128)) - signed (v q) * Real.cos (↑(min (kb q % 4096) 39) * Real.arccos t)| ≤ ↑(mh (W q / 128) (DF (cov * 80 + W q % 128)) + 4)
  rw [abs_le] at a b c ⊢
  --> b : -(↑(W q / 128) * …) ≤ signed (v q) * (Real.cos (↑(min (kb q % 4096) 39) * Real.arccos t) - ∑ j ∈ range 4, w j * (↑(VT (vB cov + x j) (2 * min (kb q % 4096) 39)) / 2 ^ 58 - 8)) ∧ signed (v q) * (Real.cos (↑(min (kb q % 4096) 39) * Real.arccos t) - ∑ j ∈ range 4, w j * (↑(VT (vB cov + x j) (2 * min (kb q % 4096) 39)) / 2 ^ 58 - 8)) ≤ ↑(W q / 128) * (↑(DF (cov * 80 + W q % 128)) / 2 ^ 60)
  --> c : -2 ≤ … ∧ ↑(mh (W q / 128) (DF (cov * 80 + W q % 128))) - ↑(W q / 128) * ↑(DF (cov * 80 + W q % 128)) / 2 ^ 60 ≤ 2
  --> a : -(1 * 2) ≤ … ∧ ∑ x_1 ∈ range 4, w x_1 * (↑(mh (W q / 128 * 4) (VF ((vB cov + x x_1) * 80 + W q % 128))) - 8 * ↑(W q / 128)) - signed (v q) * ∑ i ∈ range 4, w i * (↑(VT (vB cov + x i) (2 * min (kb q % 4096) 39)) / 2 ^ 58 - 8) ≤ 1 * 2
  --> ⊢ -… ≤ ∑ i ∈ range 4, w i * (↑(mh (W q / 128 * 4) (VF ((vB cov + x i) * 80 + W q % 128))) - 8 * ↑(W q / 128)) - signed (v q) * Real.cos (↑(min (kb q % 4096) 39) * Real.arccos t) ∧ ∑ i ∈ range 4, w i * (↑(mh (W q / 128 * 4) (VF ((vB cov + x i) * 80 + W q % 128))) - 8 * ↑(W q / 128)) - signed (v q) * Real.cos (↑(min (kb q % 4096) 39) * Real.arccos t) ≤ ↑(mh (W q / 128) (DF (cov * 80 + W q % 128)) + 4)
  rw [Nat.cast_add, Nat.cast_ofNat]; /-> ⊢ -(↑(mh (W q / 128) (DF (cov * 80 + W q % 128))) + 4) ≤ … ∧ … ≤ ↑(mh (W q / 128) (DF (cov * 80 + W q % 128))) + 4 -/ constructor <;> linarith only [a.1, a.2, b.1, b.2, c.1]

lemma Above.last (h : nf = 1) (k : e + Ab 0 < v 0) : Above f z 0 nf kb (fun i => enc (v i) (Ab i)) e := by
  rify at k
  --> k : ↑e + ↑(Ab 0) < ↑(v 0)
  simpa [Above, h, word, signed_enc, lt_sub_iff_add_lt]

lemma Good.pos (G : Good f val z n key mag e) (hf : ∀ z d, |f z d| ≤ 1) (lt : e < 9223372036854775808) (hd : 0 < d)
    (h : Above f z 5 n (key · / 2) (fun q => mag q / d * 2 + key q % 2) (e / d + 1 + n)) : 0 < val := by
  have a := mul_lt_mul_of_pos_left h (Nat.cast_pos.2 hd)
  --> a : ↑d * ↑(e / d + 1 + n) < ↑d * ∑ q ∈ range n, signed ((fun q => mag q / d * 2 + key q % 2) q) * word f z 5 ((fun x => key x / 2) q)
  have b := (Nat.cast_lt (α := ℝ)).2 (Nat.lt_mul_div_succ e hd)
  --> b : ↑e < ↑(d * (e / d + 1))
  grw [mul_sum, sum_le (g := fun q => mag q * sgn (key q) * word f z 5 (key q / 2) + d), sum_add_distrib, G (by omega)] at a
  --> a : ↑d * ↑(e / d + 1 + n) < val + ↑e + ∑ x ∈ range n, ↑d
  · simp at a b; /-> a : ↑d * (↑(e / d) + 1 + ↑n) < val + ↑e + ↑n * ↑d;  b : ↑e < ↑d * (↑(e / d) + 1) -/ linarith
  --> a : ↑d * ↑(e / d + 1 + n) < ∑ i ∈ range n, ↑d * (signed (… i) * word f z 5 ((fun x => key x / 2) i))
  --> ⊢ ∀ i < n, ↑d * (signed ((fun q => mag q / d * 2 + key q % 2) i) * word f z 5 ((fun x => key x / 2) i)) ≤ ↑(mag i) * sgn (key i) * word f z 5 (key i / 2) + ↑d
  intro q _
  --> q : ℕ;  a✝ : q < n
  --> ⊢ ↑d * (signed (… q) * word f z 5 ((fun x => key x / 2) q)) ≤ ↑(mag q) * sgn (key q) * word f z 5 (key q / 2) + ↑d
  have := abs_le.1 (abs_mul_le (abs_mul_le (e := d) (x := (mag q % d : ℕ)) (by simpa using (Nat.mod_lt _ hd).le)
    (@abs_sgn (key q)).le) (word_le hf z 5 (key q / 2)))
  --> this : -↑d ≤ ↑(mag q % d) * sgn (key q) * word f z 5 (key q / 2) ∧ ↑(mag q % d) * sgn (key q) * word f z 5 (key q / 2) ≤ ↑d
  dsimp only
  --> ⊢ ↑d * (signed (mag q / d * 2 + key q % 2) * word f z 5 (key q / 2)) ≤ …
  rw [signed, sgn_congr (b := key q) (by omega), show (mag q / d * 2 + key q % 2) / 2 = mag q / d by omega]
  --> ⊢ ↑d * (sgn (key q) * ↑(mag q / d) * word f z 5 (key q / 2)) ≤ …
  nth_rw 2 [← Nat.div_add_mod (mag q) d]
  --> ⊢ … ≤ ↑(d * (mag q / d) + mag q % d) * sgn (key q) * word f z 5 (key q / 2) + ↑d
  push_cast; /-> ⊢ … ≤ (↑d * ↑(mag q / d) + ↑(mag q % d)) * sgn (key q) * word f z 5 (key q / 2) + ↑d -/ linarith

lemma scale_spec (p c e : ℕ) (h : scale p c e < 2 ^ 63) :
    |(p * c * 2 ^ e / (2 ^ 128) ^ 8 - scale p c e : ℝ)| ≤ (scale p c e / 2 ^ 55 + 1 : ℕ) := by
  have fl (a b : ℕ) : |(a / b - (a / b : ℕ) : ℝ)| ≤ 1 := by
    rw [← Nat.floor_div_eq_div (K := ℝ)]; /-> ⊢ |↑a / ↑b - ↑⌊↑a / ↑b⌋₊| ≤ 1 -/ exact Nat.abs_sub_floor_le (by positivity)
  have hm : p / 4294967296 * c + p % 4294967296 * c / 4294967296 = p * c / 2 ^ 32 := by
    conv_rhs => rw [← Nat.div_add_mod p 4294967296, add_mul, mul_assoc]
    --> ⊢ … = (4294967296 * (p / 4294967296 * c) + p % 4294967296 * c) / 2 ^ 32
    omega
  rw [← pow_mul]
  --> ⊢ |↑p * ↑c * 2 ^ e / 2 ^ (128 * 8) - ↑(scale p c e)| ≤ ↑(scale p c e / 2 ^ 55 + 1)
  by_cases p0 : p = 0
  --> p0 : p = 0
  · simp [scale, p0]
  --> p0 : ¬p = 0
  rcases le_or_gt e 992 with he | he
  --> he : e ≤ 992
  · have : scale p c e = p * c / 2 ^ 32 / 2 ^ (992 - e) := by
      simp only [scale, hm, if_neg p0, if_pos he, P2, ite_eq_left_iff]
      --> ⊢ ¬(928 < e ∨ 18446744073709551615 < p * c / 2 ^ 32) → 0 = p * c / 2 ^ 32 / 2 ^ (992 - e)
      exact fun _ => (Nat.div_eq_of_lt (lt_of_lt_of_le (by omega) (Nat.pow_le_pow_right two_pos (i := 64) (by omega)))).symm
    refine le_trans (le_trans (le_of_eq ?_) (fl (p * c) (2 ^ 32 * 2 ^ (992 - e)))) (Nat.one_le_cast.2 (by omega))
    --> ⊢ … = |↑(p * c) / ↑(2 ^ 32 * 2 ^ (992 - e)) - ↑(p * c / (2 ^ 32 * 2 ^ (992 - e)))|
    rw [this, Nat.div_div_eq_div_mul, show 128 * 8 = 32 + (992 - e) + e by omega, pow_add, mul_div_mul_right _ _ (by simp), ← pow_add]
    --> ⊢ |↑p * ↑c / 2 ^ (32 + (992 - e)) - ↑(p * c / 2 ^ (32 + (992 - e)))| = |↑(p * c) / ↑(2 ^ (32 + (992 - e))) - ↑(p * c / 2 ^ (32 + (992 - e)))|
    simp
  --> he : 992 < e
  · simp only [scale, hm, if_neg p0, if_neg he.not_ge, P2] at h ⊢
    --> h : (if 1024 < e ∨ p * c / 2 ^ 32 < 36028797018963968 then 9223372036854775808 else p * c / 2 ^ 32 * 2 ^ (e - 992)) < 2 ^ 63
    --> ⊢ |↑p * ↑c * 2 ^ e / 2 ^ (128 * 8) - ↑(if 1024 < e ∨ p * c / 2 ^ 32 < 36028797018963968 then 9223372036854775808 else p * c / 2 ^ 32 * 2 ^ (e - 992))| ≤ ↑((if 1024 < e ∨ p * c / 2 ^ 32 < 36028797018963968 then 9223372036854775808 else p * c / 2 ^ 32 * 2 ^ (e - 992)) / 2 ^ 55 + 1)
    split_ifs at h ⊢ with k
    --> k : 1024 < e ∨ p * c / 2 ^ 32 < 36028797018963968;  h : 9223372036854775808 < 2 ^ 63
    --> ⊢ |↑p * ↑c * 2 ^ e / 2 ^ (128 * 8) - ↑9223372036854775808| ≤ ↑(9223372036854775808 / 2 ^ 55 + 1)
    · omega
    --> k : ¬(1024 < e ∨ p * c / 2 ^ 32 < 36028797018963968);  h : p * c / 2 ^ 32 * 2 ^ (e - 992) < 2 ^ 63
    --> ⊢ |↑p * ↑c * 2 ^ e / 2 ^ (128 * 8) - ↑(p * c / 2 ^ 32 * 2 ^ (e - 992))| ≤ ↑(p * c / 2 ^ 32 * 2 ^ (e - 992) / 2 ^ 55 + 1)
    refine le_trans (le_trans (le_of_eq (congrArg _ ?_)) (abs_mul_le (Nat.abs_cast (2 ^ (e - 992))).le (fl (p * c) (2 ^ 32))))
      (Nat.cast_le.2 (Nat.le_succ_of_le ((Nat.le_div_iff_mul_le (by simp)).2 ?_)))
    --> ⊢ … = ↑(2 ^ (e - 992)) * (↑(p * c) / ↑(2 ^ 32) - ↑(p * c / 2 ^ 32))
    · obtain ⟨a, b, rfl, hb⟩ : ∃ a b, e = a + b ∧ 992 = b := ⟨e - 992, 992, by omega, rfl⟩
      --> ⊢ ↑p * ↑c * 2 ^ (a + b) / 2 ^ (128 * 8) - ↑(p * c / 2 ^ 32 * 2 ^ (a + b - 992)) = ↑(2 ^ (a + b - 992)) * …
      rw [show 128 * 8 = 32 + b by omega, hb, Nat.add_sub_cancel]
      --> ⊢ ↑p * ↑c * 2 ^ (a + b) / 2 ^ (32 + b) - ↑(p * c / 2 ^ 32 * 2 ^ a) = ↑(2 ^ a) * …
      push_cast; field_simp; /-> ⊢ (↑p * ↑c * 2 ^ (a + b) - 2 ^ (32 + b) * ↑(p * c / 4294967296) * 2 ^ a) * 4294967296 = 2 ^ (32 + b) * 2 ^ a * (↑p * ↑c - ↑(p * c / 4294967296) * 4294967296) -/ ring
    --> ⊢ 2 ^ (e - 992) * 2 ^ 55 ≤ p * c / 2 ^ 32 * 2 ^ (e - 992)
    · rw [mul_comm]; /-> ⊢ 2 ^ 55 * 2 ^ (e - 992) ≤ p * c / 2 ^ 32 * 2 ^ (e - 992) -/ exact Nat.mul_le_mul_right _ (by omega)

def entry (c w a0 a1 a2 a3 a4 : ℕ) : ℕ := 2 * scale (w / 512 * (a0 % 16 * (a1 % 16) * (a2 % 16) * (a3 % 16) * (a4 % 16)))
  (c / 512) (c / 2 % 256 + w / 2 % 256 + (a0 / 16 + a1 / 16 + a2 / 16 + a3 / 16 + a4 / 16)) + (c + w) % 2

lemma entry_spec (a : ℕ → ℕ) (f g : ℕ → ℝ) (hg : ∀ l < 5, a l ≠ 32001 → g l = nrm (a l) * f l)
    (hf : |∏ l ∈ range 5, f l| ≤ 1) (he : e = entry c w (a 0) (a 1) (a 2) (a 3) (a 4)) (lt : e / 2 < 2 ^ 63) :
    |flt c * flt w * ∏ l ∈ range 5, g l - signed e * ∏ l ∈ range 5, f l| ≤ (e / 72057594037927936 + 1 : ℕ) := by
  obtain ⟨h1, h2⟩ : scale (w / 512 * ∏ l ∈ range 5, a l % 16) (c / 512) (c / 2 % 256 + w / 2 % 256 + ∑ l ∈ range 5, a l / 16) = e / 2 ∧
      e % 2 = (c + w) % 2 := by
    simp only [prod_range_succ, sum_range_succ, prod_range_zero, sum_range_zero, one_mul, zero_add]
    --> ⊢ scale (w / 512 * (a 0 % 16 * (a 1 % 16) * (a 2 % 16) * (a 3 % 16) * (a 4 % 16))) (c / 512) (c / 2 % 256 + w / 2 % 256 + (a 0 / 16 + a 1 / 16 + a 2 / 16 + a 3 / 16 + a 4 / 16)) = e / 2 ∧ e % 2 = (c + w) % 2
    unfold entry at he; /-> he : e = 2 * scale (w / 512 * (a 0 % 16 * (a 1 % 16) * (a 2 % 16) * (a 3 % 16) * (a 4 % 16))) (c / 512) (c / 2 % 256 + w / 2 % 256 + (a 0 / 16 + a 1 / 16 + a 2 / 16 + a 3 / 16 + a 4 / 16)) + (c + w) % 2 -/ omega
  have : flt w * ∏ l ∈ range 5, g l = flt w * ∏ l ∈ range 5, nrm (a l) * f l := by
    by_cases p : w / 512 * ∏ l ∈ range 5, a l % 16 = 0
    --> p : w / 512 * ∏ l ∈ range 5, a l % 16 = 0
    · rcases mul_eq_zero.1 p with p | p
      --> p : w / 512 = 0
      · simp [flt, p]
      --> p : ∏ l ∈ range 5, a l % 16 = 0
      obtain ⟨l, hl, p⟩ := prod_eq_zero_iff.1 p
      --> l : ℕ;  hl : l ∈ range 5;  p : a l % 16 = 0
      have : nrm (a l) * f l = 0 := by simp [nrm, p]
      rw [prod_eq_zero hl ((hg l (mem_range.1 hl) (by omega)).trans this), prod_eq_zero hl this]
    --> p : ¬w / 512 * ∏ l ∈ range 5, a l % 16 = 0
    refine congrArg _ (prod_eq fun l hl => hg l hl fun k => ?_)
    --> l : ℕ;  hl : l < 5;  k : a l = 32001  ⊢ False
    have := le_sum (a · / 16) hl
    --> this : a l / 16 ≤ ∑ i ∈ range 5, a i / 16
    rw [scale, if_neg p, if_neg (by omega), if_pos (.inl (by omega))] at h1
    --> h1 : 9223372036854775808 = e / 2
    omega
  have s := scale_spec _ _ _ (h1.trans_lt lt)
  --> s : |↑(w / 512 * ∏ l ∈ range 5, a l % 16) * ↑(c / 512) * 2 ^ (c / 2 % 256 + w / 2 % 256 + ∑ l ∈ range 5, a l / 16) / (2 ^ 128) ^ 8 - ↑(scale (w / 512 * ∏ l ∈ range 5, a l % 16) (c / 512) (c / 2 % 256 + w / 2 % 256 + ∑ l ∈ range 5, a l / 16))| ≤ ↑(scale (w / 512 * ∏ l ∈ range 5, a l % 16) (c / 512) (c / 2 % 256 + w / 2 % 256 + ∑ l ∈ range 5, a l / 16) / 2 ^ 55 + 1)
  rw [h1, show e / 2 / 2 ^ 55 = e / 72057594037927936 by omega] at s
  --> s : |… - ↑(e / 2)| ≤ ↑(e / 72057594037927936 + 1)
  refine le_trans (le_of_eq (congrArg _ ?_)) (abs_mul_le (abs_mul_le s hf) (@abs_sgn e).le)
  --> ⊢ … = ((↑(w / 512 * ∏ l ∈ range 5, a l % 16) * ↑(c / 512) * 2 ^ (c / 2 % 256 + w / 2 % 256 + ∑ l ∈ range 5, a l / 16) / (2 ^ 128) ^ 8 - ↑(e / 2)) * ∏ l ∈ range 5, f l) * sgn e
  rw [mul_assoc, this, signed, sgn_congr h2, sgn_add]
  --> ⊢ flt c * (flt w * ∏ l ∈ range 5, nrm (a l) * f l) - sgn c * sgn w * ↑(e / 2) * ∏ l ∈ range 5, f l = … * (sgn c * sgn w)
  simp only [flt, nrm, prod_mul_distrib, prod_div_distrib, prod_pow_eq_pow_sum, prod_const, card_range]
  --> ⊢ sgn c * ↑(c / 512) * 2 ^ (c / 2 % 256) / 2 ^ 192 * (sgn w * ↑(w / 512) * 2 ^ (w / 2 % 256) / 2 ^ 192 * ((((∏ x ∈ range 5, ↑(a x % 16)) * 2 ^ ∑ i ∈ range 5, a i / 16) / 2 ^ ∑ i ∈ range 5, 128) * ∏ x ∈ range 5, f x)) - sgn c * sgn w * ↑(e / 2) * ∏ x ∈ range 5, f x = ((… * 2 ^ (c / 2 % 256 + w / 2 % 256 + ∑ i ∈ range 5, a i / 16) / (2 ^ 128) ^ 8 - ↑(e / 2)) * ∏ x ∈ range 5, f x) * (sgn c * sgn w)
  rw [sum_const, card_range, smul_eq_mul, pow_mul', show ((2 : ℝ) ^ 128) ^ 8 = (2 ^ 128) ^ 5 * 2 ^ 192 * 2 ^ 192 by norm_num]
  --> ⊢ … * (… * (… / (2 ^ 128) ^ 5 * ∏ x ∈ range 5, f x)) - … = ((… / ((2 ^ 128) ^ 5 * 2 ^ 192 * 2 ^ 192) - ↑(e / 2)) * ∏ x ∈ range 5, f x) * (sgn c * sgn w)
  generalize (2 : ℝ) ^ 128 = x, (2 : ℝ) ^ 192 = y
  --> x y : ℝ
  --> ⊢ … / y * (… / y * (… / x ^ 5 * ∏ x ∈ range 5, f x)) - … = ((… / (x ^ 5 * y * y) - ↑(e / 2)) * ∏ x ∈ range 5, f x) * (sgn c * sgn w)
  push_cast; /-> ⊢ … = (((↑(w / 512) * ∏ i ∈ range 5, ↑(a i % 16)) * ↑(c / 512) * … / (x ^ 5 * y * y) - ↑(e / 2)) * ∏ x ∈ range 5, f x) * (sgn c * sgn w) -/ ring

def topw (r t : ℕ) : ℕ := ∑ l ∈ range 5, top r t l * 256 * P2 (12 * l)
def rotate (n d : ℕ) : ℕ := d % P2 (60 - 12 * n) * P2 (12 * n) + d / P2 (60 - 12 * n)

lemma word_append (h : c < 4096 ^ n) : word f z (m + n) (d * 4096 ^ n + c) = word f z n c * word f (z + n) m d := by
  induction n generalizing z c with
  --> h : c < 4096 ^ 0  ⊢ word f z (m + 0) (d * 4096 ^ 0 + c) = word f z 0 c * word f (z + 0) m d
  | zero => simp_all [word]
  | succ n ih =>
    --> ih : ∀ {c z : ℕ}, c < 4096 ^ n → word f z (m + n) (d * 4096 ^ n + c) = word f z n c * word f (z + n) m d
    --> h : c < 4096 ^ (n + 1)
    --> ⊢ word f z (m + (n + 1)) (d * 4096 ^ (n + 1) + c) = word f z (n + 1) c * word f (z + (n + 1)) m d
    rw [← add_assoc, word_succ, word_succ, pow_succ, ← mul_assoc, Nat.mul_add_mod',
      show (d * 4096 ^ n * 4096 + c) / 4096 = d * 4096 ^ n + c / 4096 by omega, ih (by omega), mul_assoc, add_right_comm]; /-> ⊢ f z (c % 4096) * (word f (z + 1) n (c / 4096) * word f (z + n + 1) m d) = f z (c % 4096) * (word f (z + 1) n (c / 4096) * word f (z + (n + 1)) m d) -/ rfl

lemma word_rotate (hn : n < 5) (hd : d < 2 ^ 60) (h : ∀ l, n + l < 5 → f (l + 5) = f l) :
    word f (5 - n) 5 (rotate n d) = word f 0 5 d := by
  have p (n) : P2 (12 * n) = 4096 ^ n := by simp [P2, pow_mul]
  have a := @word_append f (d / 4096 ^ (5 - n)) (d % 4096 ^ (5 - n)) (5 - n) n (5 - n) (by interval_cases n <;> simp <;> omega)
  --> a : word f (5 - n) (5 - n + n) (d % 4096 ^ (5 - n) * 4096 ^ n + d / 4096 ^ (5 - n)) = word f (5 - n) n (d / 4096 ^ (5 - n)) * word f (5 - n + n) (5 - n) (d % 4096 ^ (5 - n))
  have b := @word_append f (d % 4096 ^ (5 - n)) (d / 4096 ^ (5 - n)) 0 (5 - n) n (Nat.mod_lt _ (by simp))
  --> b : word f 0 (n + (5 - n)) (d / 4096 ^ (5 - n) * 4096 ^ (5 - n) + d % 4096 ^ (5 - n)) = word f 0 (5 - n) (d % 4096 ^ (5 - n)) * word f (0 + (5 - n)) n (d / 4096 ^ (5 - n))
  rw [Nat.sub_add_cancel hn.le] at a
  --> a : word f (5 - n) 5 … = … * word f 5 (5 - n) (d % 4096 ^ (5 - n))
  rw [Nat.add_sub_cancel' hn.le, Nat.div_add_mod', zero_add] at b
  --> b : word f 0 5 d = word f 0 (5 - n) (d % 4096 ^ (5 - n)) * word f (5 - n) n (d / 4096 ^ (5 - n))
  rw [rotate, show 60 - 12 * n = 12 * (5 - n) by omega, p, p, a, b, mul_comm]
  --> ⊢ word f 5 (5 - n) (d % 4096 ^ (5 - n)) * word f (5 - n) n (d / 4096 ^ (5 - n)) = word f 0 (5 - n) (d % 4096 ^ (5 - n)) * word f (5 - n) n (d / 4096 ^ (5 - n))
  exact congrArg (· * _) (prod_eq fun l hl => by rw [add_comm, h l (by omega), zero_add])

def total (r : ℕ) (g : ℕ → ℕ → ℝ) : ℝ := ∑ t ∈ range (rnt r), ∑ i ∈ range (vn (tview r t)),
  flt (tw r t) * flt (VX (vb (tview r t) + i)) * word g 0 5 (VD (vb (tview r t) + i) + topw r t)

structure Input (r : ℕ) (TI NW K : ℕ → ℕ) (th ns m : ℕ) (V big T ko mo pick : ℕ → ℕ) (eo : ℕ) (size E drop : ℕ → ℕ) : Prop where
  kept : Kept K th ns m V big T ko mo pick
  hTI : ∀ x, TI x = if x % 4 = 0 then vn (tview r (x / 4)) else if x % 4 = 1 then vb (tview r (x / 4))
    else if x % 4 = 2 then tw r (x / 4) else topw r (x / 4)
  hsize : ∀ f, size f = TI (4 * f)
  hns : ns = ∑ f ∈ range (rnt r), size f
  hV : ∀ x, V x = let t := 4 * (E x / 4294967296); let i := TI (t + 1) + E x % 4294967296; let d := VD i + TI (t + 3)
    entry (TI (t + 2)) (VX i) (NW (d % 4096)) (NW (4096 + d / 4096 % 4096)) (NW (8192 + d / 16777216 % 4096))
      (NW (12288 + d / 68719476736 % 4096)) (NW (16384 + d / 281474976710656 % 4096))
  hK : ∀ x, K x = rotate (rpre r) (VD (TI (4 * (E x / 4294967296) + 1) + E x % 4294967296) + TI (4 * (E x / 4294967296) + 3))
  hdrop : ∀ x, drop x = if E x / 4294967296 < rnt r ∧ E x % 4294967296 < TI (4 * (E x / 4294967296)) ∧
    (x = 0 ∨ E (x - 1) < E x) ∧ V x / 2 < 9223372036854775808
    then (V x / 2 * if V x < th then 1 else 0) + (V x / 72057594037927936 + 1) else 9223372036854775808
  heo : eo = reps r + ∑ x ∈ range ns, drop x + ∑ k ∈ range m, pick k

theorem Input.good (h : Input r TI NW K th ns m V big T ko mo pick eo size E drop) (hf : ∀ z d, |f z d| ≤ 1)
    (hn : rpre r < 5) (hd : ∀ t < rnt r, ∀ i, VD i + topw r t < 2 ^ 60) (same : ∀ l, rpre r + l < 5 → f (l + 5) = f l)
    (hg : ∀ l < 5, ∀ d < 4096, NW (l * 4096 + d) ≠ 32001 → g l d = nrm (NW (l * 4096 + d)) * f l d) :
    Good f (total r g - reps r) (5 - rpre r) m ko mo eo := by
  intro lt
  --> lt : eo < 2 ^ 63
  --> ⊢ ∑ q ∈ range m, ↑(mo q) * sgn (ko q) * word f (5 - rpre r) 5 (ko q / 2) ≤ total r g - ↑(reps r) + ↑eo
  have he := h.heo
  --> he : eo = reps r + ∑ x ∈ range ns, drop x + ∑ k ∈ range m, pick k
  have ok (x) (hx : x < ns) := (ite_eq_iff.1 (h.hdrop x).symm).resolve_right fun ⟨_, k⟩ => by
    --> x : ℕ;  hx : x < ns
    --> x✝ : ¬(E x / 4294967296 < rnt r ∧ E x % 4294967296 < TI (4 * (E x / 4294967296)) ∧ (x = 0 ∨ E (x - 1) < E x) ∧ V x / 2 < 9223372036854775808) ∧ 9223372036854775808 = drop x
    --> left✝ : ¬(E x / 4294967296 < rnt r ∧ E x % 4294967296 < TI (4 * (E x / 4294967296)) ∧ (x = 0 ∨ E (x - 1) < E x) ∧ V x / 2 < 9223372036854775808)
    --> k : 9223372036854775808 = drop x  ⊢ False
    have := le_sum drop hx; clear * - k this he lt; /-> this : drop x ≤ ∑ i ∈ range ns, drop i -/ omega
  --> ok : ∀ x < ns, (E x / 4294967296 < rnt r ∧ E x % 4294967296 < TI (4 * (E x / 4294967296)) ∧ (x = 0 ∨ E (x - 1) < E x) ∧ V x / 2 < 9223372036854775808) ∧ (V x / 2 * if V x < th then 1 else 0) + (V x / 72057594037927936 + 1) = drop x
  have ti (t) : TI (4 * t) = vn (tview r t) ∧ TI (4 * t + 1) = vb (tview r t) ∧ TI (4 * t + 2) = tw r t ∧
      TI (4 * t + 3) = topw r t := by simp [h.hTI, Nat.mul_add_div]
  obtain ⟨kept, -, hs, hns, hV, hK, -, -⟩ := h
  --> kept : Kept K th ns m V big T ko mo pick;  hs : ∀ (f : ℕ), size f = TI (4 * f)
  --> hns : ns = ∑ f ∈ range (rnt r), size f
  --> hV : ∀ (x : ℕ), V x = let t := 4 * (E x / 4294967296); let i := TI (t + 1) + E x % 4294967296; let d := VD i + TI (t + 3); entry (TI (t + 2)) (VX i) (NW (d % 4096)) (NW (4096 + d / 4096 % 4096)) (NW (8192 + d / 16777216 % 4096)) (NW (12288 + d / 68719476736 % 4096)) (NW (16384 + d / 281474976710656 % 4096))
  --> hK : ∀ (x : ℕ), K x = rotate (rpre r) (VD (TI (4 * (E x / 4294967296) + 1) + E x % 4294967296) + TI (4 * (E x / 4294967296) + 3))
  simp only [hs, ti] at hns hV hK ok
  --> hns : ns = ∑ x ∈ range (rnt r), vn (tview r x)
  --> hK : ∀ (x : ℕ), K x = rotate (rpre r) (VD (vb (tview r (E x / 4294967296)) + E x % 4294967296) + topw r (E x / 4294967296))
  --> ok : ∀ x < ns, (E x / 4294967296 < rnt r ∧ E x % 4294967296 < vn (tview r (E x / 4294967296)) ∧ …) ∧ …
  grw [kept.le (by omega) (word_le hf _ _)]
  --> ⊢ ∑ x ∈ range ns, (signed (V x) * word f (5 - rpre r) 5 (K x) + ↑(V x / 2 * if V x < th then 1 else 0)) ≤ total r g - ↑(reps r) + ↑eo
  rw [total, ← sum_enum hns fun x hx => ⟨(ok x hx).1.1, (ok x hx).1.2.1, (ok x hx).1.2.2.1⟩, he]
  --> ⊢ … ≤ ∑ x ∈ range ns, flt (tw r (E x / 4294967296)) * flt (VX (vb (tview r (E x / 4294967296)) + E x % 4294967296)) * word g 0 5 (VD (vb (tview r (E x / 4294967296)) + E x % 4294967296) + topw r (E x / 4294967296)) - ↑(reps r) + ↑(reps r + ∑ x ∈ range ns, drop x + ∑ k ∈ range m, pick k)
  push_cast
  --> ⊢ ∑ x ∈ range ns, (… + ↑(V x / 2) * if V x < th then 1 else 0) ≤ … + (↑(reps r) + ∑ x ∈ range ns, ↑(drop x) + ∑ x ∈ range m, ↑(pick x))
  grw [← sum_nonneg' (f := fun k => (pick k : ℝ)) (by simp), add_zero, ← add_assoc, sub_add_cancel, ← sum_add_distrib]
  --> ⊢ … ≤ ∑ x ∈ range ns, (… + ↑(drop x))
  refine sum_le fun x hx => ?_
  --> x : ℕ;  hx : x < ns  ⊢ … ≤ … + ↑(drop x)
  obtain ⟨⟨a, -, -, b⟩, c⟩ := ok x hx
  --> c : (V x / 2 * if V x < th then 1 else 0) + (V x / 72057594037927936 + 1) = drop x
  --> a : E x / 4294967296 < rnt r;  b : V x / 2 < 9223372036854775808
  have hV := hV x
  rw [← c, hK, word_rotate hn (hd _ a _) same, Nat.cast_add]
  --> ⊢ (signed (V x) * word f 0 5 … + ↑(V x / 2) * if V x < th then 1 else 0) ≤ flt (tw r (E x / 4294967296)) * flt (VX (vb (tview r (E x / 4294967296)) + E x % 4294967296)) * word g 0 5 (VD (vb (tview r (E x / 4294967296)) + E x % 4294967296) + topw r (E x / 4294967296)) + (↑(V x / 2 * if V x < th then 1 else 0) + ↑(V x / 72057594037927936 + 1))
  generalize VD _ + _ = d at hV ⊢
  --> d : ℕ
  --> hV : V x = entry (tw r (E x / 4294967296)) (VX (vb (tview r (E x / 4294967296)) + E x % 4294967296)) (NW (d % 4096)) (NW (4096 + d / 4096 % 4096)) (NW (8192 + d / 16777216 % 4096)) … …
  --> ⊢ (signed (V x) * word f 0 5 d + …) ≤ … * word g 0 5 d + …
  have := entry_spec (fun l => NW (l * 4096 + d / 4096 ^ l % 4096)) _ (fun l => g (0 + l) (d / 4096 ^ l % 4096))
    (fun l hl => by simpa using hg l hl _ (Nat.mod_lt _ (by simp))) (word_le hf 0 5 d) (e := V x) (by simpa using hV) (by omega)
  --> this : |flt (tw r (E x / 4294967296)) * flt (VX (vb (tview r (E x / 4294967296)) + E x % 4294967296)) * ∏ l ∈ range 5, g (0 + l) (d / 4096 ^ l % 4096) - signed (V x) * ∏ l ∈ range 5, f (0 + l) (d / 4096 ^ l % 4096)| ≤ ↑(V x / 72057594037927936 + 1)
  unfold word; push_cast at this ⊢; /-> this : … ≤ ↑(V x / 72057594037927936) + 1  ⊢ (signed (V x) * ∏ l ∈ range 5, f (0 + l) (d / 4096 ^ l % 4096) + …) ≤ … * ∏ l ∈ range 5, g (0 + l) (d / 4096 ^ l % 4096) + ((↑(V x / 2) * if V x < th then 1 else 0) + (↑(V x / 72057594037927936) + 1)) -/ linarith only [(abs_le.1 this).1]

end Numerics
end

end

section -- Six.Engine


/-! If a run succeeds, its sum of tensor products is large on each of its boxes. -/

noncomputable section
namespace Numerics
open Finset
set_option maxHeartbeats 400000
variable {f g : ℕ → ℕ → ℝ} {r l b t : ℕ} {p off key : ℕ → ℕ}

def rcomp (r x : ℕ) : ℕ := rowc (rop r (x / 4096) (x % 4096 / 256)) (x % 256)
def roff (r x : ℕ) : ℕ := (2 * rcomp r (x / 2) + x % 2) * 136

structure Slots (r : ℕ) (p : ℕ → ℕ) (f : ℕ → ℕ → ℝ) : Prop where
  le : ∀ z d, |f z d| ≤ 1
  same : ∀ l, rpre r + l < 5 → f (l + 5) = f l
  two : ∀ l < 5, 5 ≤ rpre r + l → ∀ d < 4096, Rec (rcomp r (l * 4096 + d)) (f l d) (f (l + 5)) ∧
    Rec (bcomp (rax r l * 8 + p l) (d % 128)) (f (l + 5) d) (f (l + 10))
  one : ∀ l, rpre r + l < 5 → ∀ d < 4096, Rec (rcomp r (l * 4096 + d) + p l) (f l d) (f (l + 10))

lemma Slots.pre (S : Slots r p f) (hl : l < 5 ∧ b = l * 8192) (h : ∀ q, off q = roff r (b + key q % 8192))
    (c : 5 ≤ rpre r + l) (q : ℕ) : Expands (off q) (sgn (key q) * f l (key q / 2 % 4096)) (f (l + 5)) := by
  refine (S.two l hl.1 c _ (by omega)).1.expands (S.le _) ?_
  --> ⊢ off q = (2 * rcomp r (l * 4096 + key q / 2 % 4096) + key q % 2) * 136
  rw [h, roff, show (b + key q % 8192) / 2 = l * 4096 + key q / 2 % 4096 by omega]; /-> ⊢ (… + (b + key q % 8192) % 2) * 136 = (2 * rcomp r (l * 4096 + key q / 2 % 4096) + key q % 2) * 136 -/ omega

lemma Slots.loc (S : Slots r p f) (hl : l < 5 ∧ b = l * 8192)
    (h : ∀ q, off q = if 5 ≤ rpre r + l then BO ((rax r l * 8 + p l) * 256 + key q % 256) else roff r (b + key q % 8192) + 272 * p l)
    (q : ℕ) : Expands (off q) (sgn (key q) * f (l + 5) (key q / 2 % 4096)) (f (l + 10)) := by
  rw [h]
  --> ⊢ Expands (if 5 ≤ rpre r + l then BO ((rax r l * 8 + p l) * 256 + key q % 256) else roff r (b + key q % 8192) + 272 * p l) … (f (l + 10))
  split_ifs with c
  --> c : 5 ≤ rpre r + l  ⊢ Expands (BO …) … (f (l + 10))
  · refine (S.two l hl.1 c _ (by omega)).2.expands (S.le _) ?_
    --> ⊢ BO … = (2 * bcomp (rax r l * 8 + p l) (key q / 2 % 4096 % 128) + key q % 2) * 136
    rw [BO, congrArg₂ bcomp (x' := rax r l * 8 + p l) (y' := key q / 2 % 4096 % 128)] <;> omega
  --> c : ¬5 ≤ rpre r + l
  --> ⊢ Expands (roff r (b + key q % 8192) + 272 * p l) (sgn (key q) * f (l + 5) (key q / 2 % 4096)) (f (l + 10))
  · rw [S.same l (by omega)]
    --> ⊢ Expands (roff r (b + key q % 8192) + 272 * p l) (sgn (key q) * f l (key q / 2 % 4096)) (f (l + 10))
    refine (S.one l (by omega) _ (by omega)).expands (S.le _) ?_
    --> ⊢ roff r (b + key q % 8192) + 272 * p l = (2 * (rcomp r (l * 4096 + key q / 2 % 4096) + p l) + key q % 2) * 136
    rw [roff, show (b + key q % 8192) / 2 = l * 4096 + key q / 2 % 4096 by omega]; /-> ⊢ (2 * … + (b + key q % 8192) % 2) * 136 + 272 * p l = (2 * (rcomp r (l * 4096 + key q / 2 % 4096) + p l) + key q % 2) * 136 -/ omega

section
open Lean
set_option hygiene false
/-- A local definition of the program. Recursive ones are constants, applied to what they capture. -/
elab (name := localDef) "local% " s:str : term => do
  let c ← getLCtx
  if let some d := c.findFromUserName? (.mkSimple s.getString) then return d.toExpr
  let some e := c.findDeclRev? (·.value?.bind (·.find? fun e => match e, e.getAppFn with
    | .app f _, .const (.str _ n) _ => n == s.getString && !f.hasLooseBVars
    | _, _ => false))
    | throwError "no {s}"
  return e.appFn!

def named (s : String) (z : ℕ) : Term := ⟨mkNode ``localDef #[mkAtom "local%", Syntax.mkStrLit s!"{s}{z}"]⟩
def nameds (s : String) (z : ℕ) : Array Term := (s.splitOn " ").toArray.map (named · z)

partial def underLets (k : Expr → Expr) : Expr → ℕ × Expr
  | .letE x t v b _ => let (n, e) := underLets k b; (n + 1, .letE x t v e false)
  | .mdata _ e => underLets k e
  | e => (0, k e)

open Meta Elab Tactic in
/-- Turns the goal `f a = 1 → _` into `body = 1 → _`, and moves the body's definitions to the context. -/
elab "enter_body" : tactic => do
  liftMetaTactic1 fun g => do
    let t := (← instantiateMVars (← g.getType)).cleanupAnnotations
    let d := t.bindingDomain!.cleanupAnnotations
    let l := d.appFn!.appArg!
    let some v ← (if l.getAppFn.isFVar then l.getAppFn.fvarId!.getValue? else delta? l.getAppFn : MetaM _) | failure
    let (n, e) := underLets (fun b => t.updateForallE! (mkApp2 d.appFn!.appFn! b d.appArg!) t.bindingBody!) (v.beta l.getAppArgs)
    return some (← (← g.replaceTargetDefEq e).introNP n).2
  evalTactic (← `(tactic| (intro h; replace h := flag.1 h)))

def inputs (z : ℕ) : Array Term := 
  let a := if 1 < z ∧ z < 6 then nameds "n e key mag" z else nameds "m eo ko mo" (z - 1)
  if z < 5 then a.set! 0 (named "na" z) else a

macro "step% " z:num : term =>
  `((⟨⟨by unpad, by unpad, by unpad, by unpad, by unpad⟩, by unpad, by unpad, by unpad, by unpad, by unpad, by unpad, by unpad⟩ :
    Step $(inputs z.getNat ++ nameds "th ns m V big T ko mo pick nf eo off F up A err size E drop" z.getNat)*))

macro "pre_step " z:num : tactic => do
  let n := z.getNat
  `(tactic| replace G : Good f _ (max (5 - rpre r) $(quote (n + 1))) $(nameds "n key mag e" (n + 1))* :=
    G.pre S.le (step% $z)
      (S.pre (b := $(quote (n * 8192))) (by decide) (by unpad)) rfl rfl rfl rfl rfl)

macro "local_step " l:num : tactic => do
  let z := l.getNat + 5
  let a := inputs z
  `(tactic| (
    refine Or.elim (h _ (hp $l (by decide))) (fun h => (hl.1 h).elim) ?_
    enter_body
    replace hl := hl.2
    replace G : Good f _ $(quote (z + 1)) $(nameds "m ko mo eo" z)* :=
      G.step S.le (step% $(quote z))
        (S.loc (l := $l) (b := $(quote (l.getNat * 8192))) (key := $(a[2]!)) (off := $(named "off" z)) (by decide) (by unpad))))

macro "node_step " l:num : tactic => do
  let n := l.getNat
  `(tactic| (
    enter_body
    refine h.elim (Above.quick (W := $(named "w" n)) S.le (h1 $l (by decide)) (by unpad)) fun ⟨a, b, h⟩ => ?_
    revert h
    enter_body
    refine Above.deep (W := $(named "w" n)) (F := $(named "Fb" (n + 1))) (kb' := $(named "kb" (n + 1)))
      S.le (Eq.subst b.symm (hT $l (by decide))) a hF.1 (by unpad)
      $(named "Ab" n) $(named "dl" n) (ec := $(named "ec" n)) (by unpad) (by unpad) (by unpad) fun j hj => ?_
    replace hF := hF.2
    replace h := h j hj
    revert h))
end

theorem run_sound [Fact Facts] (S : Slots r p f) (hn : rpre r < 5) (hp : ∀ l < 5, p l < aP (rax r l))
    (hd : ∀ t < rnt r, ∀ i, VD i + topw r t < 2 ^ 60)
    (hg : ∀ l < 5, ∀ d < 4096, nw (rcomp r (l * 4096 + d)) ≠ 32001 → g l d = nrm (nw (rcomp r (l * 4096 + d))) * f l d)
    (hb : live r (p 0) (p 1) (p 2) (p 3) (p 4) = b) (h0 : b ≠ 0) (ht : t < HL b)
    (hT : ∀ l < 5, Task (f (l + 10)) (SB l (HR b + t))) : run r = 1 → 0 < total r g - reps r := by
  have h1 (l) (_ : l < 5) : word f (l + 10) (5 - l) 0 = 1 := prod_eq_one fun i hi => by
    --> l : ℕ;  x✝ : l < 5;  i : ℕ;  hi : i ∈ range (5 - l)  ⊢ f (l + 10 + i) (0 / 4096 ^ i % 4096) = 1
    obtain ⟨t, e, -⟩ := hT (l + i) (by grind)
    --> ht : t✝ < HL b;  hT : ∀ l < 5, Task (f (l + 10)) (SB l (HR b + t✝));  t : ℝ
    --> e : f (l + i + 10) = cheb t
    simp [add_right_comm l, e, cheb]
  obtain ⟨hl, rfl⟩ := (ite_eq_iff.1 hb).resolve_left (by omega)
  --> hl : ¬(HA (rha r + 1 + p 0 * rstep r 0) = 0 ∨ HA (rha r + 1 + p 0 * rstep r 0 + 1 + p 1 * rstep r 1) = 0 ∨ HA (rha r + 1 + p 0 * rstep r 0 + 1 + p 1 * rstep r 1 + 1 + p 2 * rstep r 2) = 0 ∨ HA (rha r + 1 + p 0 * rstep r 0 + 1 + p 1 * rstep r 1 + 1 + p 2 * rstep r 2 + 1 + p 3 * rstep r 3) = 0 ∨ HA (rha r + 1 + p 0 * rstep r 0 + 1 + p 1 * rstep r 1 + 1 + p 2 * rstep r 2 + 1 + p 3 * rstep r 3 + 1 + p 4 * rstep r 4) = 0)
  --> hb : … = rha r + 1 + p 0 * rstep r 0 + 1 + p 1 * rstep r 1 + 1 + p 2 * rstep r 2 + 1 + p 3 * rstep r 3 + 1 + p 4 * rstep r 4
  --> h0 : rha r + 1 + p 0 * rstep r 0 + 1 + p 1 * rstep r 1 + 1 + p 2 * rstep r 2 + 1 + p 3 * rstep r 3 + 1 + p 4 * rstep r 4 ≠ 0
  --> ht : t < HL (rha r + 1 + p 0 * rstep r 0 + 1 + p 1 * rstep r 1 + 1 + p 2 * rstep r 2 + 1 + p 3 * rstep r 3 + 1 + p 4 * rstep r 4)
  --> hT : ∀ l < 5, Task (f (l + 10)) (SB l (HR (rha r + 1 + p 0 * rstep r 0 + 1 + p 1 * rstep r 1 + 1 + p 2 * rstep r 2 + 1 + p 3 * rstep r 3 + 1 + p 4 * rstep r 4) + t))
  replace hl := And.intro hl trivial
  simp only [not_or, and_assoc] at hl
  --> hl : ¬… ∧ ¬… ∧ ¬… ∧ ¬… ∧ ¬… ∧ True
  enter_body
  --> npre ha0 nt th0 left right : ℕ;  RC RO NW TI size0 loop246 : ℕ → ℕ;  ns0 : ℕ;  V0 K0 : ℕ → ℕ;  nfc : ℕ
  --> KS : ℕ → ℕ;  nfs levs : ℕ;  drop0 big0 loop354 : ℕ → ℕ;  m0 : ℕ
  --> T0 ko0 mo0 pick0 loop380 loop381 : ℕ → ℕ;  eo0 th1 na1 : ℕ;  off1 : ℕ → ℕ;  nf1 : ℕ
  --> up1 A1 err1 size1 loop445 : ℕ → ℕ;  ns1 : ℕ;  V1 drop1 big1 loop504 : ℕ → ℕ;  m1 : ℕ
  --> ko1 mo1 pick1 loop538 loop539 : ℕ → ℕ;  eo1 n2 e2 : ℕ;  key2 mag2 : ℕ → ℕ;  th2 na2 : ℕ;  off2 : ℕ → ℕ
  --> nf2 : ℕ;  up2 A2 err2 size2 loop607 : ℕ → ℕ;  ns2 : ℕ;  V2 drop2 big2 loop666 : ℕ → ℕ;  m2 : ℕ
  --> ko2 mo2 pick2 loop700 loop701 : ℕ → ℕ;  eo2 n3 e3 : ℕ;  key3 mag3 : ℕ → ℕ;  th3 na3 : ℕ;  off3 : ℕ → ℕ
  --> nf3 : ℕ;  up3 A3 err3 size3 loop769 : ℕ → ℕ;  ns3 : ℕ;  V3 drop3 big3 loop828 : ℕ → ℕ;  m3 : ℕ
  --> ko3 mo3 pick3 loop862 loop863 : ℕ → ℕ;  eo3 n4 e4 : ℕ;  key4 mag4 : ℕ → ℕ;  th4 na4 : ℕ;  off4 : ℕ → ℕ
  --> nf4 : ℕ;  up4 A4 err4 size4 loop931 : ℕ → ℕ;  ns4 : ℕ;  V4 drop4 big4 loop990 : ℕ → ℕ;  m4 : ℕ
  --> ko4 mo4 pick4 loop1024 loop1025 : ℕ → ℕ;  eo4 n5 e5 : ℕ;  key5 mag5 local0 : ℕ → ℕ
  --> h : ∀ p < aP (rax r 0), HA (ha0 + 1 + p * rstep r 0) = 0 ∨ local0 p = 1
  have I : Input r TI NW K0 th0 ns0 m0 V0 big0 T0 ko0 mo0 pick0 eo0 size0 (local% "E0") drop0 :=
    ⟨⟨by unpad, by unpad, by unpad, by unpad, by unpad⟩, by unpad, by unpad, by unpad, by unpad, by unpad, by unpad, by unpad⟩
  have G := I.good S.le hn hd S.same hg
  --> G : Good f (total r g - ↑(reps r)) (5 - rpre r) m0 ko0 mo0 eo0
  rw [show 5 - rpre r = max (5 - rpre r) 1 from (Nat.max_eq_left (Nat.sub_pos_of_lt hn)).symm] at G
  --> G : Good f (total r g - ↑(reps r)) (max (5 - rpre r) 1) m0 ko0 mo0 eo0
  pre_step 1
  --> G : Good f (total r g - ↑(reps r)) (max (5 - rpre r) 2) n2 key2 mag2 e2
  pre_step 2
  --> G : Good f (total r g - ↑(reps r)) (max (5 - rpre r) 3) n3 key3 mag3 e3
  pre_step 3
  --> G : Good f (total r g - ↑(reps r)) (max (5 - rpre r) 4) n4 key4 mag4 e4
  pre_step 4
  --> G : Good f (total r g - ↑(reps r)) (max (5 - rpre r) 5) n5 key5 mag5 e5
  rw [max_eq_right (Nat.sub_le ..)] at G
  --> G : Good f (total r g - ↑(reps r)) 5 n5 key5 mag5 e5
  local_step 0
  --> ha1 th5 ch0 : ℕ;  off5 : ℕ → ℕ;  nf5 : ℕ;  up5 A5 err5 size5 loop1096 : ℕ → ℕ;  ns5 : ℕ
  --> V5 drop5 big5 loop1155 : ℕ → ℕ;  m5 : ℕ;  ko5 mo5 pick5 loop1189 loop1190 : ℕ → ℕ;  eo5 : ℕ
  --> local1 : ℕ → ℕ;  h : ∀ p < aP (rax r 1), HA (ha1 + 1 + p * rstep r 1) = 0 ∨ local1 p = 1
  --> hl : ¬HA (rha r + 1 + p 0 * rstep r 0 + 1 + p 1 * rstep r 1) = 0 ∧ ¬HA (rha r + 1 + p 0 * rstep r 0 + 1 + p 1 * rstep r 1 + 1 + p 2 * rstep r 2) = 0 ∧ ¬HA (rha r + 1 + p 0 * rstep r 0 + 1 + p 1 * rstep r 1 + 1 + p 2 * rstep r 2 + 1 + p 3 * rstep r 3) = 0 ∧ ¬HA (rha r + 1 + p 0 * rstep r 0 + 1 + p 1 * rstep r 1 + 1 + p 2 * rstep r 2 + 1 + p 3 * rstep r 3 + 1 + p 4 * rstep r 4) = 0 ∧ True
  --> G : Good f (total r g - ↑(reps r)) 6 m5 ko5 mo5 eo5
  local_step 1
  --> ha2 th6 ch1 : ℕ;  off6 : ℕ → ℕ;  nf6 : ℕ;  up6 A6 err6 size6 loop1257 : ℕ → ℕ;  ns6 : ℕ
  --> V6 drop6 big6 loop1316 : ℕ → ℕ;  m6 : ℕ;  ko6 mo6 pick6 loop1350 loop1351 : ℕ → ℕ;  eo6 : ℕ
  --> local2 : ℕ → ℕ;  h : ∀ p < aP (rax r 2), HA (ha2 + 1 + p * rstep r 2) = 0 ∨ local2 p = 1
  --> hl : ¬HA (rha r + 1 + p 0 * rstep r 0 + 1 + p 1 * rstep r 1 + 1 + p 2 * rstep r 2) = 0 ∧ ¬HA (rha r + 1 + p 0 * rstep r 0 + 1 + p 1 * rstep r 1 + 1 + p 2 * rstep r 2 + 1 + p 3 * rstep r 3) = 0 ∧ ¬HA (rha r + 1 + p 0 * rstep r 0 + 1 + p 1 * rstep r 1 + 1 + p 2 * rstep r 2 + 1 + p 3 * rstep r 3 + 1 + p 4 * rstep r 4) = 0 ∧ True
  --> G : Good f (total r g - ↑(reps r)) 7 m6 ko6 mo6 eo6
  local_step 2
  --> ha3 th7 ch2 : ℕ;  off7 : ℕ → ℕ;  nf7 : ℕ;  up7 A7 err7 size7 loop1418 : ℕ → ℕ;  ns7 : ℕ
  --> V7 drop7 big7 loop1477 : ℕ → ℕ;  m7 : ℕ;  ko7 mo7 pick7 loop1511 loop1512 : ℕ → ℕ;  eo7 : ℕ
  --> local3 : ℕ → ℕ;  h : ∀ p < aP (rax r 3), HA (ha3 + 1 + p * rstep r 3) = 0 ∨ local3 p = 1
  --> hl : ¬HA (rha r + 1 + p 0 * rstep r 0 + 1 + p 1 * rstep r 1 + 1 + p 2 * rstep r 2 + 1 + p 3 * rstep r 3) = 0 ∧ ¬HA (rha r + 1 + p 0 * rstep r 0 + 1 + p 1 * rstep r 1 + 1 + p 2 * rstep r 2 + 1 + p 3 * rstep r 3 + 1 + p 4 * rstep r 4) = 0 ∧ True
  --> G : Good f (total r g - ↑(reps r)) 8 m7 ko7 mo7 eo7
  local_step 3
  --> ha4 th8 ch3 : ℕ;  off8 : ℕ → ℕ;  nf8 : ℕ;  up8 A8 err8 size8 loop1579 : ℕ → ℕ;  ns8 : ℕ
  --> V8 drop8 big8 loop1638 : ℕ → ℕ;  m8 : ℕ;  ko8 mo8 pick8 loop1672 loop1673 : ℕ → ℕ;  eo8 : ℕ
  --> local4 : ℕ → ℕ;  h : ∀ p < aP (rax r 4), HA (ha4 + 1 + p * rstep r 4) = 0 ∨ local4 p = 1
  --> hl : ¬HA (rha r + 1 + p 0 * rstep r 0 + 1 + p 1 * rstep r 1 + 1 + p 2 * rstep r 2 + 1 + p 3 * rstep r 3 + 1 + p 4 * rstep r 4) = 0 ∧ True
  --> G : Good f (total r g - ↑(reps r)) 9 m8 ko8 mo8 eo8
  local_step 4
  --> ha5 th9 ch4 : ℕ;  off9 : ℕ → ℕ;  nf9 : ℕ;  up9 A9 err9 size9 loop1740 : ℕ → ℕ;  ns9 : ℕ
  --> V9 drop9 big9 loop1799 : ℕ → ℕ;  m9 : ℕ;  ko9 mo9 pick9 loop1833 loop1834 : ℕ → ℕ;  eo9 nfb0 dv : ℕ
  --> kb0 : ℕ → ℕ;  nfb1 : ℕ;  kb1 : ℕ → ℕ;  nfb2 : ℕ;  kb2 : ℕ → ℕ;  nfb3 : ℕ;  kb3 : ℕ → ℕ;  nfb4 : ℕ
  --> kb4 : ℕ → ℕ;  nfb5 : ℕ;  kb5 : ℕ → ℕ;  node0 : ℕ → ℕ → ℕ → ℕ;  hl : True
  --> G : Good f (total r g - ↑(reps r)) 10 m9 ko9 mo9 eo9
  have hF := h
  obtain ⟨one, lt, h⟩ := h.2.2.2.2.2
  --> one : nfb5 = 1;  lt : eo9 < 9223372036854775808
  --> h : ∀ t < HL ha5, node0 0 (eo9 / dv + 1 + m9) (HR ha5 + t) = 1
  refine G.pos (d := dv) S.le lt (Nat.succ_pos _) ?_
  --> ⊢ Above f 10 5 m9 (fun x => ko9 x / 2) (fun q => mo9 q / dv * 2 + ko9 q % 2) (eo9 / dv + 1 + m9)
  replace h := h t ht
  --> h : node0 0 (eo9 / dv + 1 + m9) (HR ha5 + t) = 1
  revert h
  --> ⊢ node0 0 (eo9 / dv + 1 + m9) (HR ha5 + t) = 1 → …
  node_step 0
  --> w0 : ℕ → ℕ;  z0 : ℕ;  deep0 : ℕ → ℕ;  sub0 cov0 : ℕ
  --> h : z0 < nfb0 ∧ kb0 z0 = 0 ∧ w0 z0 % 2 = 0 ∧ eo9 / dv + 1 + m9 + ∑ q ∈ range nfb0, w0 q / 128 < 2 * (w0 z0 / 128) ∨ cov0 < NCV ∧ vI cov0 = sub0 ∧ deep0 cov0 = 1
  --> x✝ : cov0 < NCV ∧ vI cov0 = sub0 ∧ deep0 cov0 = 1;  a : cov0 < NCV;  b : vI cov0 = sub0
  --> Ab0 dl0 loop1921 : ℕ → ℕ;  ec0 : ℕ;  node1 : ℕ → ℕ → ℕ → ℕ;  j : ℕ;  hj : j < vM cov0
  --> ⊢ node1 (vB cov0 + j) ec0 (HP (HR ha5 + t) + HB (HR ha5 + t) % 2 * j) = 1 → Above f (10 + 1) 4 nfb1 kb1 (fun i => enc (slice w0 (run.Fb1 nfb0 kb0) (vB cov0 + j) i) (Ab0 i)) ec0
  node_step 1
  --> hj✝ : j✝ < vM cov0;  w1 : ℕ → ℕ;  z1 : ℕ;  deep1 : ℕ → ℕ;  sub1 cov1 : ℕ
  --> h : z1 < nfb1 ∧ kb1 z1 = 0 ∧ w1 z1 % 2 = 0 ∧ ec0 + ∑ q ∈ range nfb1, w1 q / 128 < 2 * (w1 z1 / 128) ∨ cov1 < NCV ∧ vI cov1 = sub1 ∧ deep1 cov1 = 1
  --> x✝ : cov1 < NCV ∧ vI cov1 = sub1 ∧ deep1 cov1 = 1;  a : cov1 < NCV;  b : vI cov1 = sub1
  --> Ab1 dl1 loop1952 : ℕ → ℕ;  ec1 : ℕ;  node2 : ℕ → ℕ → ℕ → ℕ;  hj : j < vM cov1
  --> ⊢ node2 (vB cov1 + j) ec1 (HP (HP (HR ha5 + t) + HB (HR ha5 + t) % 2 * j✝) + HB (HP (HR ha5 + t) + HB (HR ha5 + t) % 2 * j✝) % 2 * j) = 1 → Above f (10 + 1 + 1) 3 nfb2 kb2 (fun i => enc (slice w1 (run.Fb2 nfb1 kb1) (vB cov1 + j) i) (Ab1 i)) ec1
  node_step 2
  --> hj✝¹ : j✝¹ < vM cov0;  hj✝ : j✝ < vM cov1;  w2 : ℕ → ℕ;  z2 : ℕ;  deep2 : ℕ → ℕ;  sub2 cov2 : ℕ
  --> h : z2 < nfb2 ∧ kb2 z2 = 0 ∧ w2 z2 % 2 = 0 ∧ ec1 + ∑ q ∈ range nfb2, w2 q / 128 < 2 * (w2 z2 / 128) ∨ cov2 < NCV ∧ vI cov2 = sub2 ∧ deep2 cov2 = 1
  --> x✝ : cov2 < NCV ∧ vI cov2 = sub2 ∧ deep2 cov2 = 1;  a : cov2 < NCV;  b : vI cov2 = sub2
  --> Ab2 dl2 loop1983 : ℕ → ℕ;  ec2 : ℕ;  node3 : ℕ → ℕ → ℕ → ℕ;  hj : j < vM cov2
  --> ⊢ node3 (vB cov2 + j) ec2 (HP (HP (HP (HR ha5 + t) + HB (HR ha5 + t) % 2 * j✝¹) + HB (HP (HR ha5 + t) + HB (HR ha5 + t) % 2 * j✝¹) % 2 * j✝) + HB (HP (HP (HR ha5 + t) + HB (HR ha5 + t) % 2 * j✝¹) + HB (HP (HR ha5 + t) + HB (HR ha5 + t) % 2 * j✝¹) % 2 * j✝) % 2 * j) = 1 → Above f (10 + 1 + 1 + 1) 2 nfb3 kb3 (fun i => enc (slice w2 (run.Fb3 nfb2 kb2) (vB cov2 + j) i) (Ab2 i)) ec2
  node_step 3
  --> hj✝² : j✝² < vM cov0;  hj✝¹ : j✝¹ < vM cov1;  hj✝ : j✝ < vM cov2;  w3 : ℕ → ℕ;  z3 : ℕ;  deep3 : ℕ → ℕ
  --> sub3 cov3 : ℕ
  --> h : z3 < nfb3 ∧ kb3 z3 = 0 ∧ w3 z3 % 2 = 0 ∧ ec2 + ∑ q ∈ range nfb3, w3 q / 128 < 2 * (w3 z3 / 128) ∨ cov3 < NCV ∧ vI cov3 = sub3 ∧ deep3 cov3 = 1
  --> x✝ : cov3 < NCV ∧ vI cov3 = sub3 ∧ deep3 cov3 = 1;  a : cov3 < NCV;  b : vI cov3 = sub3
  --> Ab3 dl3 loop2014 : ℕ → ℕ;  ec3 : ℕ;  node4 : ℕ → ℕ → ℕ → ℕ;  hj : j < vM cov3
  --> hF : (run.Fb5 nfb4 kb4 0 = nfb4 ∧ run.Fb5 nfb4 kb4 nfb5 = 0 ∧ ∀ f < nfb5, run.Fb5 nfb4 kb4 (f + 1) ≤ run.Fb5 nfb4 kb4 f ∧ ∀ q < run.Fb5 nfb4 kb4 f - run.Fb5 nfb4 kb4 (f + 1), kb4 (run.Fb5 nfb4 kb4 (f + 1) + q) / 4096 = kb5 f) ∧ nfb5 = 1 ∧ eo9 < 9223372036854775808 ∧ ∀ t < HL ha5, node0 0 (eo9 / dv + 1 + m9) (HR ha5 + t) = 1
  --> ⊢ (long)
  node_step 4
  --> hj✝³ : j✝³ < vM cov0;  hj✝² : j✝² < vM cov1;  hj✝¹ : j✝¹ < vM cov2;  hj✝ : j✝ < vM cov3;  w4 : ℕ → ℕ
  --> z4 : ℕ;  deep4 : ℕ → ℕ;  sub4 cov4 : ℕ
  --> h : z4 < nfb4 ∧ kb4 z4 = 0 ∧ w4 z4 % 2 = 0 ∧ ec3 + ∑ q ∈ range nfb4, w4 q / 128 < 2 * (w4 z4 / 128) ∨ cov4 < NCV ∧ vI cov4 = sub4 ∧ deep4 cov4 = 1
  --> x✝ : cov4 < NCV ∧ vI cov4 = sub4 ∧ deep4 cov4 = 1;  a : cov4 < NCV;  b : vI cov4 = sub4
  --> Ab4 dl4 loop2045 : ℕ → ℕ;  ec4 : ℕ;  last : ℕ → ℕ;  lim base : ℕ;  hj : j < vM cov4
  --> hF : nfb5 = 1 ∧ eo9 < 9223372036854775808 ∧ ∀ t < HL ha5, node0 0 (eo9 / dv + 1 + m9) (HR ha5 + t) = 1
  --> ⊢ lim < last (base + j) → Above f (10 + 1 + 1 + 1 + 1 + 1) 0 nfb5 kb5 (fun i => enc (slice w4 (run.Fb5 nfb4 kb4) (vB cov4 + j) i) (Ab4 i)) ec4
  exact fun h => Above.last one (h.trans_eq (by unpad))

end Numerics
end

end

section -- Six.Run



/-! What a successful run says about a point of a box that it covers. -/

noncomputable section
namespace Numerics
open Finset
set_option maxHeartbeats 200000
attribute [local irreducible] XW
variable {a b i k l q r t v : ℕ} {u : Pt}

lemma tri_prod (f : ℕ → ℕ) (n : ℕ) : tri (∏ i ∈ range n, f i) = ∏ i ∈ range n, tri (f i) := by
  refine map_prod (⟨⟨tri, by simp [tri]⟩, fun a b => ?_⟩ : ℕ →* ℝ) ..
  --> a b : ℕ
  --> ⊢ { toFun := tri, map_one' := ⋯ }.toFun (a * b) = { toFun := tri, map_one' := ⋯ }.toFun a * { toFun := tri, map_one' := ⋯ }.toFun b
  have := Nat.mod_lt a three_pos; have := Nat.mod_lt b three_pos
  --> this✝ : a % 3 < 3;  this : b % 3 < 3
  simp only [tri, Nat.mul_mod a]
  --> ⊢ (if a % 3 * (b % 3) % 3 = 0 then 0 else if a % 3 * (b % 3) % 3 = 1 then 1 else -1) = (if a % 3 = 0 then 0 else if a % 3 = 1 then 1 else -1) * if b % 3 = 0 then 0 else if b % 3 = 1 then 1 else -1
  interval_cases a % 3 <;> interval_cases b % 3 <;> simp

lemma covers_spec (h : covers r b t = 1) (hu : In b u) : r < NR ∧ In (rbox r) u :=
  ⟨(flag.1 h).1, hu.mono (flag.1 h).2.1⟩

variable [Fact Facts]

lemma view_sum (hv : v < NVW) (h : ℕ → ℝ) : ∑ i ∈ range (vn v), flt (VX (vb v + i)) * h (VD (vb v + i)) =
    ∑ q ∈ range (ln (vl v)), flt (XW (lb (vl v) + q)) * (h (vdig v q) * tri (wt v q)) := by
  obtain ⟨-, a, b, c⟩ := F.view v hv
  --> a : ∀ k < vn v, VS v k < ln (vl v) ∧ (k = 0 ∨ VR v (k - 1) < VR v k ∨ VR v (k - 1) = VR v k ∧ VS v (k - 1) < VS v k)
  --> b : ∀ i < vn v, VO (vb v + i) = v ∧ vp v ≤ Fv (nfv - VI (vb v + i)) ∧ wt v (VS v i) % 3 ≠ 0
  --> c : (∑ q ∈ range (ln (vl v)), if (if OWN ((vp v + q) / 64) = v then WT (vp v + q) else wt v q) % 3 ≠ 0 then 1 else 0) = vn v
  rw [sum_eq fun i hi => by rw [VX, VD, (b i hi).1, Nat.add_sub_cancel_left],
    sum_picks (wt v · % 3 ≠ 0) (VR v) (VS v) _ a (fun i hi => (b i hi).2.2) _ fun q => flt (vval v q) * h (vdig v q)]
  --> ⊢ (∑ x ∈ range (ln (vl v)), if wt v x % 3 ≠ 0 then flt (vval v x) * h (vdig v x) else 0) = …
  · refine sum_eq fun q _ => ?_
    --> q : ℕ;  x✝ : q < ln (vl v)  ⊢ (if wt v q % 3 ≠ 0 then flt (vval v q) * h (vdig v q) else 0) = …
    unfold vval
    --> ⊢ (if wt v q % 3 ≠ 0 then flt (XW (lb (vl v) + q) / 2 * 2 + (XW (lb (vl v) + q) + wt v q % 3 + 1) % 2) * h (vdig v q) else 0) = …
    generalize XW _ = x, wt v q = w
    --> x w : ℕ
    --> ⊢ (if w % 3 ≠ 0 then flt (x / 2 * 2 + (x + w % 3 + 1) % 2) * h (vdig v q) else 0) = flt x * (h (vdig v q) * tri w)
    rw [flt, flt, show (x / 2 * 2 + (x + w % 3 + 1) % 2) / 512 = x / 512 by omega,
      show (x / 2 * 2 + (x + w % 3 + 1) % 2) / 2 = x / 2 by omega, sgn, sgn, tri]
    --> ⊢ (if w % 3 ≠ 0 then (if (x / 2 * 2 + (x + w % 3 + 1) % 2) % 2 = 0 then 1 else -1) * ↑(x / 512) * 2 ^ (x / 2 % 256) / 2 ^ 192 * h (vdig v q) else 0) = (if x % 2 = 0 then 1 else -1) * ↑(x / 512) * 2 ^ (x / 2 % 256) / 2 ^ 192 * (h (vdig v q) * if w % 3 = 0 then 0 else if w % 3 = 1 then 1 else -1)
    split_ifs <;> first | omega | ring
  --> ⊢ (∑ x ∈ range (ln (vl v)), if wt v x % 3 ≠ 0 then 1 else 0) = vn v
  · refine .trans (sum_congr rfl fun q hq => ?_) c
    --> q : ℕ;  hq : q ∈ range (ln (vl v))
    --> ⊢ (if wt v q % 3 ≠ 0 then 1 else 0) = if (if OWN ((vp v + q) / 64) = v then WT (vp v + q) else wt v q) % 3 ≠ 0 then 1 else 0
    simp +contextual [WT, mem_range.1 hq]
  --> ⊢ ∀ j < vn v, ∀ k < vn v, VS v j = VS v k → VR v j = VR v k
  · intro j hj k hk e
    --> j : ℕ;  hj : j < vn v;  k : ℕ;  hk : k < vn v;  e : VS v j = VS v k
    simp only [VR, VK, (tsub_left_inj (b j hj).2.1 (b k hk).2.1).1 e]

lemma vdig_spec (v q : ℕ) (h : ∀ l < 5, top r t l < 16) : vdig v q + topw r t < 2 ^ 60 ∧
    ∀ l < 5, (vdig v q + topw r t) / 4096 ^ l % 4096 = top r t l * 256 + dig (vl v) q (vco v l) := by
  have this (d : ℕ → ℕ) (n) (h : ∀ l < n, d l < 4096) : ∑ l ∈ range n, d l * 4096 ^ l < 4096 ^ n ∧
      ∀ l < n, (∑ l ∈ range n, d l * 4096 ^ l) / 4096 ^ l % 4096 = d l := by
    induction n generalizing d with
    --> h : ∀ l < 0, d l < 4096
    --> ⊢ ∑ l ∈ range 0, d l * 4096 ^ l < 4096 ^ 0 ∧ ∀ l < 0, (∑ l ∈ range 0, d l * 4096 ^ l) / 4096 ^ l % 4096 = d l
    | zero => simp
    | succ n ih =>
      --> ih : ∀ (d : ℕ → ℕ), (∀ l < n, d l < 4096) → ∑ l ∈ range n, d l * 4096 ^ l < 4096 ^ n ∧ ∀ l < n, (∑ l ∈ range n, d l * 4096 ^ l) / 4096 ^ l % 4096 = d l
      --> h : ∀ l < n + 1, d l < 4096
      --> ⊢ ∑ l ∈ range (n + 1), d l * 4096 ^ l < 4096 ^ (n + 1) ∧ ∀ l < n + 1, (∑ l ∈ range (n + 1), d l * 4096 ^ l) / 4096 ^ l % 4096 = d l
      obtain ⟨a, b⟩ := ih (fun l => d (l + 1)) fun l hl => h _ (by omega)
      --> a : ∑ l ∈ range n, d (l + 1) * 4096 ^ l < 4096 ^ n
      --> b : ∀ l < n, (∑ l ∈ range n, d (l + 1) * 4096 ^ l) / 4096 ^ l % 4096 = d (l + 1)
      have := h 0 (by simp)
      --> this : d 0 < 4096
      simp only [sum_range_succ', pow_succ, ← mul_assoc, ← sum_mul, pow_zero, Nat.forall_lt_succ_left]
      --> ⊢ (∑ i ∈ range n, d (i + 1) * 4096 ^ i) * 4096 + d 0 * 1 < 4096 ^ n * 4096 ∧ ((∑ i ∈ range n, d (i + 1) * 4096 ^ i) * 4096 + d 0 * 1) / 1 % 4096 = d 0 ∧ ∀ m < n, ((∑ i ∈ range n, d (i + 1) * 4096 ^ i) * 4096 + d 0 * 1) / (4096 ^ m * 4096) % 4096 = d (m + 1)
      refine ⟨by omega, by omega, fun l hl => ?_⟩
      --> l : ℕ;  hl : l < n
      --> ⊢ ((∑ i ∈ range n, d (i + 1) * 4096 ^ i) * 4096 + d 0 * 1) / (4096 ^ l * 4096) % 4096 = d (l + 1)
      rw [← b l hl, mul_comm (4096 ^ l), ← Nat.div_div_eq_div_mul]
      --> ⊢ … / 4096 / 4096 ^ l % 4096 = (∑ l ∈ range n, d (l + 1) * 4096 ^ l) / 4096 ^ l % 4096
      exact congrArg (· / _ % _) (by omega)
  rw [vdig, topw, add_comm]
  --> ⊢ ∑ l ∈ range 5, top r t l * 256 * P2 (12 * l) + ∑ l ∈ range 5, dig (vl v) q (vco v l) * P2 (12 * l) < 2 ^ 60 ∧ ∀ l < 5, (∑ l ∈ range 5, top r t l * 256 * P2 (12 * l) + ∑ l ∈ range 5, dig (vl v) q (vco v l) * P2 (12 * l)) / 4096 ^ l % 4096 = …
  simp only [← sum_add_distrib, ← add_mul, P2, pow_mul]
  --> ⊢ ∑ x ∈ range 5, (top r t x * 256 + dig (vl v) q (vco v x)) * (2 ^ 12) ^ x < 2 ^ 60 ∧ ∀ l < 5, (∑ x ∈ range 5, (top r t x * 256 + dig (vl v) q (vco v x)) * (2 ^ 12) ^ x) / 4096 ^ l % 4096 = …
  exact this _ 5 fun l hl => by have := h l hl; have := dig_lt (vl v) q (vco v l); /-> l : ℕ;  hl : l < 5;  this✝ : top r t l < 16;  this : dig (vl v) q (vco v l) < na (fam (vco v l)) ∧ dig (vl v) q (vco v l) < 256  ⊢ top r t l * 256 + dig (vl v) q (vco v l) < 4096 -/ omega

def slot (r : ℕ) (u : Pt) (l d : ℕ) : ℝ := opval (rop r l (d / 256)) (d % 256 % na (ofam (rop r l (d / 256)))) (u (rco r l))

lemma total_eq (hr : r < NR) (hu : In (rbox r) u) (hg : Generic (rbox r) u) :
    total r (slot r u) = ∑ t ∈ range (rnt r), flt (tw r t) * act (gfun r (980 + t)) (vl (tview r t)) u := by
  obtain ⟨hb, -, -, hs⟩ := F.slots r hr
  --> hb : rbox r < NBOX
  --> hs : ∀ l < 5, rco r l < 14 ∧ 0 < UP (rbox r) (rco r l) ∧ afam (rax r l) = fam (rco r l) ∧ (aJ (rax r l) = if 5 ≤ rpre r + l then 3 else 1) ∧ ∀ i < 16, rop r l i < NOP ∧ oax (rop r l i) = rax r l
  refine sum_eq fun t ht => ?_
  --> t : ℕ;  ht : t < rnt r
  --> ⊢ ∑ i ∈ range (vn (tview r t)), flt (tw r t) * flt (VX (vb (tview r t) + i)) * word (slot r u) 0 5 (VD (vb (tview r t) + i) + topw r t) = …
  obtain ⟨hv, -, -, ops, side⟩ := F.terms r hr t ht
  --> hv : tview r t < NVW
  --> ops : ∀ l < 5, top r t l < 16 ∧ ofam (tgo r t l) = fam (vco (tview r t) l) ∧ (oside (tgo r t l) ≠ 2 ∨ vco (tview r t) l = rco r l)
  --> side : ∀ k < 14, tside r t k = 2 ∨ LO (rbox r) k = tside r t k * hi (fam k) ∧ UP (rbox r) k = tside r t k * hi (fam k)
  have perm := (F.view _ hv).1
  --> perm : ∀ k < 14, vinv (tview r t) k < 14 ∧ vco (tview r t) k < 14 ∧ vco (tview r t) (vinv (tview r t) k) = k ∧ vinv (tview r t) (vco (tview r t) k) = k ∧ (vside (tview r t) k = 0 ∨ vside (tview r t) k = 1 ∧ fam k % 4 = 0)
  replace side (k) (hk : k < 14) (h : tside r t k ≠ 2) (a j) : AV (fam k * 256 + dig (vl (tview r t)) a k) j (tside r t k) =
      atom (fam k * 256 + dig (vl (tview r t)) a k) j (u k) := by
    obtain ⟨l, h⟩ := (side k hk).resolve_left h
    --> l : LO (rbox r) k = tside r t k * hi (fam k);  h : UP (rbox r) k = tside r t k * hi (fam k)
    have := dig_lt (vl (tview r t)) a k
    --> this : dig (vl (tview r t)) a k < na (fam k) ∧ dig (vl (tview r t)) a k < 256
    rw [hu.fixed hk (l.trans h.symm), l, AV, show (fam k * 256 + dig (vl (tview r t)) a k) / 256 = fam k by omega]
  have nz (k) := (hu.dom hb).fac_ne (k := k)
  --> nz : ∀ (k : ℕ), fac k 1 1 0 k (u k) ≠ 0
  simp only [mul_assoc, ← mul_sum]
  --> ⊢ flt (tw r t) * ∑ i ∈ range (vn (tview r t)), flt (VX (vb (tview r t) + i)) * … = …
  rw [view_sum hv fun d => word (slot r u) 0 5 (d + topw r t)]
  --> ⊢ flt (tw r t) * ∑ q ∈ range (ln (vl (tview r t))), flt (XW (lb (vl (tview r t)) + q)) * (word (slot r u) 0 5 (vdig (tview r t) q + topw r t) * tri (wt (tview r t) q)) = …
  refine congrArg _ (sum_eq fun q _ => congrArg _ ?_)
  --> q : ℕ;  x✝ : q < ln (vl (tview r t))
  --> ⊢ … * tri (wt (tview r t) q) = ∏ k ∈ range 14, (fun k a => (∑ j ∈ range 3, gfun r (980 + t) k j (u k) * atom a j (u k)) / fac k 1 1 0 k (u k) ^ 2) k (fam k * 256 + dig (vl (tview r t)) q k)
  rw [← prod_nbij' (s := range 14) (t := range 14) (vco (tview r t)) (vinv (tview r t)) _ _ _ _ fun _ _ => rfl]
  rotate_left
  --> ⊢ ∀ a ∈ range 14, vco (tview r t) a ∈ range 14
  iterate 4 simp +contextual [perm]
  --> ⊢ … = ∏ x ∈ range 14, … (vco (tview r t) x) (fam (vco (tview r t) x) * 256 + dig (vl (tview r t)) q (vco (tview r t) x))
  rw [prod_range_add _ 5 9, wt, tri_prod]
  --> ⊢ … * ∏ i ∈ range 9, tri (VE (tview r t) i (RAW (VL (tview r t) i) (lb (vl (tview r t)) + q))) = (∏ x ∈ range 5, …) * ∏ x ∈ range 9, (fun k a => (∑ j ∈ range 3, gfun r (980 + t) k j (u k) * atom a j (u k)) / fac k 1 1 0 k (u k) ^ 2) (vco (tview r t) (5 + x)) (fam (vco (tview r t) (5 + x)) * 256 + dig (vl (tview r t)) q (vco (tview r t) (5 + x)))
  refine congrArg₂ _ (prod_eq fun l hl => ?_) (prod_eq fun l hl => ?_)
  --> l : ℕ;  hl : l < 5
  --> ⊢ slot r u (0 + l) ((vdig (tview r t) q + topw r t) / 4096 ^ l % 4096) = … (vco (tview r t) l) (fam (vco (tview r t) l) * 256 + dig (vl (tview r t)) q (vco (tview r t) l))
  · obtain ⟨-, a, -, b, -⟩ := perm l (by omega)
    --> a : vco (tview r t) l < 14;  b : vinv (tview r t) (vco (tview r t) l) = l
    obtain ⟨-, c, e⟩ := ops l hl
    --> c : ofam (tgo r t l) = fam (vco (tview r t) l)
    --> e : oside (tgo r t l) ≠ 2 ∨ vco (tview r t) l = rco r l
    have d := dig_lt (vl (tview r t)) q (vco (tview r t) l)
    --> d : dig (vl (tview r t)) q (vco (tview r t) l) < na (fam (vco (tview r t) l)) ∧ dig (vl (tview r t)) q (vco (tview r t) l) < 256
    have s := side _ a
    --> s : tside r t (vco (tview r t) l) ≠ 2 → ∀ (a j : ℕ), AV (fam (vco (tview r t) l) * 256 + dig (vl (tview r t)) a (vco (tview r t) l)) j (tside r t (vco (tview r t) l)) = atom (fam (vco (tview r t) l) * 256 + dig (vl (tview r t)) a (vco (tview r t) l)) j (u (vco (tview r t) l))
    simp only [tside, b, if_pos hl] at s
    --> s : oside (tgo r t l) ≠ 2 → ∀ (a j : ℕ), AV … j (oside (tgo r t l)) = …
    rw [(vdig_spec _ q fun l hl => (ops l hl).1).2 l hl, slot, zero_add, Nat.mul_add_mod_of_lt d.2,
      show (top r t l * 256 + dig (vl (tview r t)) q (vco (tview r t) l)) / 256 = top r t l by omega,
      ← tgo, opval, c, Nat.mod_eq_of_lt d.1]
    split_ifs with k
    --> k : oside (tgo r t l) = 2
    --> ⊢ (∑ j ∈ range 3, (∑ i ∈ range 7, oq (tgo r t l) j i * u (rco r l) ^ i) * atom … j (u (rco r l))) / (u (rco r l) * base (fam (vco (tview r t) l)) (u (rco r l))) ^ 2 = (fun k a => (∑ j ∈ range 3, gfun r (980 + t) k j (u k) * atom a j (u k)) / fac k 1 1 0 k (u k) ^ 2) (vco (tview r t) l) (fam (vco (tview r t) l) * 256 + dig (vl (tview r t)) q (vco (tview r t) l))
    · simp [gfun, ofun, b, hl, k]
      --> ⊢ … = (∑ x ∈ range 3, (∑ x_1 ∈ range 7, oq (tgo r t l) x x_1 * u (vco (tview r t) l) ^ x_1) * atom … x (u (vco (tview r t) l))) / fac (vco (tview r t) l) 1 1 0 (vco (tview r t) l) (u (vco (tview r t) l)) ^ 2
      simp [e.neg_resolve_left k, fac, pw3, base, (hg _ (hs l hl).1 (hs l hl).2.1).ne']
    --> k : ¬oside (tgo r t l) = 2
    --> ⊢ ∑ j ∈ range 3, oq (tgo r t l) j 0 * AV … j (oside (tgo r t l)) = (fun k a => (∑ j ∈ range 3, gfun r (980 + t) k j (u k) * atom a j (u k)) / fac k 1 1 0 k (u k) ^ 2) (vco (tview r t) l) (fam (vco (tview r t) l) * 256 + dig (vl (tview r t)) q (vco (tview r t) l))
    · simp [gfun, ofun, b, hl, k, s k, sum_div, mul_div_right_comm _ (atom ..), nz]
  --> l : ℕ;  hl : l < 9
  --> ⊢ tri (VE (tview r t) l (RAW (VL (tview r t) l) (lb (vl (tview r t)) + q))) = … (vco (tview r t) (5 + l)) (fam (vco (tview r t) (5 + l)) * 256 + dig (vl (tview r t)) q (vco (tview r t) (5 + l)))
  · obtain ⟨-, a, -, b, -⟩ := perm (5 + l) (by omega)
    --> a : vco (tview r t) (5 + l) < 14;  b : vinv (tview r t) (vco (tview r t) (5 + l)) = 5 + l
    have s := side _ a
    --> s : tside r t (vco (tview r t) (5 + l)) ≠ 2 → ∀ (a j : ℕ), AV (fam (vco (tview r t) (5 + l)) * 256 + dig (vl (tview r t)) a (vco (tview r t) (5 + l))) j (tside r t (vco (tview r t) (5 + l))) = atom (fam (vco (tview r t) (5 + l)) * 256 + dig (vl (tview r t)) a (vco (tview r t) (5 + l))) j (u (vco (tview r t) (5 + l)))
    have e := (perm _ a).2.2.2.2
    --> e : vside (tview r t) (vco (tview r t) (5 + l)) = 0 ∨ vside (tview r t) (vco (tview r t) (5 + l)) = 1 ∧ fam (vco (tview r t) (5 + l)) % 4 = 0
    change tri (aend (_ + dig _ q _) _) = _
    --> ⊢ tri (aend … (vside (tview r t) (vco (tview r t) (5 + l)))) = (fun k a => (∑ j ∈ range 3, gfun r (980 + t) k j (u k) * atom a j (u k)) / fac k 1 1 0 k (u k) ^ 2) (vco (tview r t) (5 + l)) (fam (vco (tview r t) (5 + l)) * 256 + dig (vl (tview r t)) q (vco (tview r t) (5 + l)))
    generalize vco (tview r t) (5 + l) = k at *
    --> k : ℕ;  a : k < 14;  b : vinv (tview r t) k = 5 + l
    --> s : tside r t k ≠ 2 → ∀ (a j : ℕ), AV (fam k * 256 + dig (vl (tview r t)) a k) j (tside r t k) = atom (fam k * 256 + dig (vl (tview r t)) a k) j (u k)
    --> e : vside (tview r t) k = 0 ∨ vside (tview r t) k = 1 ∧ fam k % 4 = 0
    --> ⊢ tri (aend (fam k * 256 + dig (vl (tview r t)) q k) (vside (tview r t) k)) = … k (fam k * 256 + dig (vl (tview r t)) q k)
    have d := dig_lt (vl (tview r t)) q k
    --> d : dig (vl (tview r t)) q k < na (fam k) ∧ dig (vl (tview r t)) q k < 256
    rw [tside, b, if_neg (by omega)] at s
    --> s : vside (tview r t) k ≠ 2 → ∀ (a j : ℕ), AV … j (vside (tview r t) k) = …
    rw [← (F.ends _ (idx_lt ..) _ (by omega)).resolve_left (by omega), s (by omega)]
    --> ⊢ atom … 0 (u k) = …
    simp [gfun, b, nz]

lemma exists_part (h : covers r b t = 1) (hu : In b u) (hl : l < 5) : ∃ p < aP (rax r l), skip r b l p ≠ 1 ∧
    cut (rax r l) p ≤ 4096 * u (rco r l) ∧ 4096 * u (rco r l) ≤ cut (rax r l) (p + 1) := by
  obtain ⟨hr, -, h, -⟩ := flag.1 h
  --> hr : r < NR
  --> h : ∀ l < 5, cut (rax r l) 0 ≤ LO b (rco r l) ∧ UP b (rco r l) ≤ cut (rax r l) (aP (rax r l))
  obtain ⟨hk, -, -, -, o⟩ := (F.slots r hr).2.2.2 l hl
  --> hk : rco r l < 14;  o : ∀ i < 16, rop r l i < NOP ∧ oax (rop r l i) = rax r l
  have h := h l hl
  --> h : cut (rax r l) 0 ≤ LO b (rco r l) ∧ UP b (rco r l) ≤ cut (rax r l) (aP (rax r l))
  have hu := hu _ hk
  --> hu : ↑(LO b (rco r l)) / 4096 ≤ u (rco r l) ∧ u (rco r l) ≤ ↑(UP b (rco r l)) / 4096
  have o := o 0 (by simp)
  --> o : rop r l 0 < NOP ∧ oax (rop r l 0) = rax r l
  have pos := (F.axis _ (o.2 ▸ (F.op _ o.1).1)).2.1
  --> pos : 0 < aP (rax r l)
  simp only [skip, ne_eq, flag, ← Nat.cast_le (α := ℝ), ← Nat.cast_lt (α := ℝ) (m := LO ..)] at h ⊢
  --> h : ↑(cut (rax r l) 0) ≤ ↑(LO b (rco r l)) ∧ ↑(UP b (rco r l)) ≤ ↑(cut (rax r l) (aP (rax r l)))
  --> ⊢ ∃ p < aP (rax r l), ¬(↑(LO b (rco r l)) < ↑(UP b (rco r l)) ∧ (↑(UP b (rco r l)) ≤ ↑(cut (rax r l) p) ∨ ↑(cut (rax r l) (p + 1)) ≤ ↑(LO b (rco r l)))) ∧ …
  generalize (LO b _ : ℝ) = lo, (UP b _ : ℝ) = up, u (rco r l) = x, rax r l = X at *
  --> lo up x : ℝ;  X : ℕ;  o✝ : ∀ i < 16, rop r l i < NOP ∧ oax (rop r l i) = X
  --> hu : lo / 4096 ≤ x ∧ x ≤ up / 4096;  o : rop r l 0 < NOP ∧ oax (rop r l 0) = X;  pos : 0 < aP X
  --> h : ↑(cut X 0) ≤ lo ∧ up ≤ ↑(cut X (aP X))
  --> ⊢ ∃ p < aP X, ¬(lo < up ∧ (up ≤ ↑(cut X p) ∨ ↑(cut X (p + 1)) ≤ lo)) ∧ ↑(cut X p) ≤ 4096 * x ∧ 4096 * x ≤ ↑(cut X (p + 1))
  clear * - h hu pos
  obtain ⟨p, a, b⟩ := locate (fun p => cut X p ≤ 4096 * x ∧ (lo < up → cut X p < up))
    (fun p => 4096 * x ≤ cut X p ∧ (lo < up → lo < cut X p)) pos (by grind) (by grind) (by grind)
  --> p : ℕ;  a : p < aP X
  --> b : (↑(cut X p) ≤ 4096 * x ∧ (lo < up → ↑(cut X p) < up)) ∧ 4096 * x ≤ ↑(cut X (p + 1)) ∧ (lo < up → lo < ↑(cut X (p + 1)))
  exact ⟨p, a, by grind⟩

lemma fits_spec {p c : ℕ} (h : fits r b l p c = 1) (hu : In b u) (hk : rco r l < 14)
    (h0 : cut (rax r l) p ≤ 4096 * u (rco r l)) (h1 : 4096 * u (rco r l) ≤ cut (rax r l) (p + 1)) :
    ∃ x, |x| ≤ 1 ∧ (ilo c ≤ x ∧ x ≤ iup c) ∧ point (rax r l) p x = 4096 * u (rco r l) := by
  have h := flag.1 h
  --> h : -1 ≤ ilo c ∧ ilo c ≤ iup c ∧ iup c ≤ 1 ∧ (ilo c = -1 ∨ point (rax r l) p (ilo c) ≤ ↑(LO b (rco r l))) ∧ (iup c = 1 ∨ ↑(UP b (rco r l)) ≤ point (rax r l) p (iup c))
  have := hu _ hk
  --> this : ↑(LO b (rco r l)) / 4096 ≤ u (rco r l) ∧ u (rco r l) ≤ ↑(UP b (rco r l)) / 4096
  obtain ⟨x, a, b⟩ := intermediate_value_Icc (f := point (rax r l) p) h.2.1 (by unfold point; /-> ⊢ ContinuousOn (fun t => (↑(cut (rax r l) p) * (1 - t) + ↑(cut (rax r l) (p + 1)) * (1 + t)) / 2) (Set.Icc (ilo c) (iup c)) -/ fun_prop)
    (show 4096 * u (rco r l) ∈ _ by grind [point])
  --> h✝ : fits r b✝ l p c = 1;  hu : In b✝ u
  --> h : -1 ≤ ilo c ∧ ilo c ≤ iup c ∧ iup c ≤ 1 ∧ (ilo c = -1 ∨ point (rax r l) p (ilo c) ≤ ↑(LO b✝ (rco r l))) ∧ (iup c = 1 ∨ ↑(UP b✝ (rco r l)) ≤ point (rax r l) p (iup c))
  --> this : ↑(LO b✝ (rco r l)) / 4096 ≤ u (rco r l) ∧ u (rco r l) ≤ ↑(UP b✝ (rco r l)) / 4096;  x : ℝ
  --> a : x ∈ Set.Icc (ilo c) (iup c);  b : point (rax r l) p x = 4096 * u (rco r l)
  exact ⟨x, by grind, a, b⟩

theorem run_spec (h : covers r b t = 1) (hu : In b u) (hg : Generic (rbox r) u) :
    reps r < oper r (rlist r 0) u + D u (rJ r) * ∑ i ∈ range 5, rc r i * jet (rlist r (i + 1)) [] u := by
  obtain ⟨hr, hb⟩ := covers_spec h hu
  --> hr : r < NR;  hb : In (rbox r) u
  obtain ⟨box, hn, -, hs⟩ := F.slots r hr
  --> box : rbox r < NBOX;  hn : rpre r < 5
  --> hs : ∀ l < 5, rco r l < 14 ∧ 0 < UP (rbox r) (rco r l) ∧ afam (rax r l) = fam (rco r l) ∧ (aJ (rax r l) = if 5 ≤ rpre r + l then 3 else 1) ∧ ∀ i < 16, rop r l i < NOP ∧ oax (rop r l i) = rax r l
  choose hk pos hf hJ ho hX using hs
  --> hk : ∀ l < 5, rco r l < 14;  pos : ∀ l < 5, 0 < UP (rbox r) (rco r l)
  --> hf : ∀ l < 5, afam (rax r l) = fam (rco r l)
  --> hJ : ∀ l < 5, aJ (rax r l) = if 5 ≤ rpre r + l then 3 else 1;  ho : ∀ l < 5, ∀ i < 16, rop r l i < NOP
  --> hX : ∀ l < 5, ∀ i < 16, oax (rop r l i) = rax r l
  have ax (l) (hl : l < 5) : rax r l < NAX := hX l hl 0 (by simp) ▸ (F.op _ (ho l hl 0 (by simp))).1
  choose! p hp p1 p2 p3 using fun l => exists_part (l := l) h hu
  --> p : ℕ → ℕ;  hp : ∀ l < 5, p l < aP (rax r l);  p1 : ∀ l < 5, skip r b l (p l) ≠ 1
  --> p2 : ∀ l < 5, ↑(cut (rax r l) (p l)) ≤ 4096 * u (rco r l)
  --> p3 : ∀ l < 5, 4096 * u (rco r l) ≤ ↑(cut (rax r l) (p l + 1))
  have next (l) (hl : l < 5) {f : ℕ → ℕ} (h : ∑ p ∈ range (aP (rax r l)), (if skip r b l p = 1 then 0 else f p) = 0) :
      f (p l) = 0 := by simpa [p1 l hl] using sum_eq_zero_iff.1 h _ (mem_range.2 (hp l hl))
  have m := next 0 (by simp) (flag.1 h).2.2.2
  --> m : (∑ p1 ∈ range (aP (rax r 1)), if skip r b 1 p1 = 1 then 0 else ∑ p2 ∈ range (aP (rax r 2)), if skip r b 2 p2 = 1 then 0 else ∑ p3 ∈ range (aP (rax r 3)), if skip r b 3 p3 = 1 then 0 else ∑ p4 ∈ range (aP (rax r 4)), if skip r b 4 p4 = 1 then 0 else miss r b t (p 0) p1 p2 p3 p4) = 0
  have m := next 1 (by simp) m; have m := next 2 (by simp) m
  --> m✝ : (∑ p2 ∈ range (aP (rax r 2)), if skip r b 2 p2 = 1 then 0 else ∑ p3 ∈ range (aP (rax r 3)), if skip r b 3 p3 = 1 then 0 else ∑ p4 ∈ range (aP (rax r 4)), if skip r b 4 p4 = 1 then 0 else miss r b t (p 0) (p 1) p2 p3 p4) = 0
  --> m : (∑ p3 ∈ range (aP (rax r 3)), if skip r b 3 p3 = 1 then 0 else ∑ p4 ∈ range (aP (rax r 4)), if skip r b 4 p4 = 1 then 0 else miss r b t (p 0) (p 1) (p 2) p3 p4) = 0
  have m := next 3 (by simp) m; have m := next 4 (by simp) m
  --> m✝ : (∑ p4 ∈ range (aP (rax r 4)), if skip r b 4 p4 = 1 then 0 else miss r b t (p 0) (p 1) (p 2) (p 3) p4) = 0
  --> m : miss r b t (p 0) (p 1) (p 2) (p 3) (p 4) = 0
  obtain ⟨⟨h0, ht, fit⟩, -⟩ := (ite_eq_iff.1 m).resolve_right (by simp)
  --> h0 : live r (p 0) (p 1) (p 2) (p 3) (p 4) ≠ 0;  ht : t < HL (live r (p 0) (p 1) (p 2) (p 3) (p 4))
  --> fit : fits r b 0 (p 0) (SB 0 (HR (live r (p 0) (p 1) (p 2) (p 3) (p 4)) + t)) = 1 ∧ fits r b 1 (p 1) (SB 1 (HR (live r (p 0) (p 1) (p 2) (p 3) (p 4)) + t)) = 1 ∧ fits r b 2 (p 2) (SB 2 (HR (live r (p 0) (p 1) (p 2) (p 3) (p 4)) + t)) = 1 ∧ fits r b 3 (p 3) (SB 3 (HR (live r (p 0) (p 1) (p 2) (p 3) (p 4)) + t)) = 1 ∧ fits r b 4 (p 4) (SB 4 (HR (live r (p 0) (p 1) (p 2) (p 3) (p 4)) + t)) = 1
  choose! x x1 x2 x3 using fun l (hl : l < 5) => fits_spec (c := SB l (HR (live r (p 0) (p 1) (p 2) (p 3) (p 4)) + t))
    (by interval_cases l <;> simp only [fit]) hu (hk l hl) (p2 l hl) (p3 l hl)
  --> x : ℕ → ℝ;  x1 : ∀ l < 5, |x l| ≤ 1
  --> x2 : ∀ l < 5, ilo (SB l (HR (live r (p 0) (p 1) (p 2) (p 3) (p 4)) + t)) ≤ x l ∧ x l ≤ iup (SB l (HR (live r (p 0) (p 1) (p 2) (p 3) (p 4)) + t))
  --> x3 : ∀ l < 5, point (rax r l) (p l) (x l) = 4096 * u (rco r l)
  choose! y y1 y2 y3 using fun l (hl : l < 5) d (hd : d < 4096) => axis_rec (ho l hl (d / 256) (by omega))
    (hX l hl _ (by omega)) (hp l hl) (x1 l hl) (x3 l hl) (p2 l hl) (p3 l hl)
    (by simpa [fac, pw3, base, hf l hl, (hg _ (hk l hl) (pos l hl)).ne'] using (hb.dom box).fac_ne (k := rco r l))
    (Nat.mod_lt (d % 256) (F.na _ (F.op _ (ho l hl (d / 256) (by omega))).2.1).1)
  --> y : ℕ → ℕ → ℝ;  y1 : ∀ l < 5, ∀ d < 4096, |y l d| ≤ 1
  --> y2 : ∀ l < 5, ∀ d < 4096, Rec (rowc (rop r l (d / 256)) (d % 256 % na (ofam (rop r l (d / 256)))) + first (rax r l) (p l)) (y l d) (basis (rax r l) (p l) (x l))
  --> y3 : ∀ l < 5, ∀ d < 4096, nw (rowc (rop r l (d / 256)) (d % 256 % na (ofam (rop r l (d / 256))))) ≠ 32001 → opval (rop r l (d / 256)) (d % 256 % na (ofam (rop r l (d / 256)))) (u (rco r l)) = nrm (nw (rowc (rop r l (d / 256)) (d % 256 % na (ofam (rop r l (d / 256)))))) * y l d
  have rc (l d) (hd : d < 4096) : rcomp r (l * 4096 + d) = rowc (rop r l (d / 256)) (d % 256 % na (ofam (rop r l (d / 256)))) := by
    rw [rowc, Nat.mod_mod]; /-> ⊢ rcomp r (l * 4096 + d) = obase (rop r l (d / 256)) + d % 256 % na (ofam (rop r l (d / 256))) * chains (oax (rop r l (d / 256))) -/ refine congrArg₂ rowc (congrArg₂ _ ?_ ?_) ?_ <;> omega
  let raw (l d : ℕ) := if l < 5 ∧ d < 4096 then y l d else 0
  let f (z : ℕ) := if z < 5 then raw z else if 10 ≤ z then cheb (x (z - 10)) else
    if rpre r + (z - 5) < 5 then raw (z - 5) else fun d => basis (rax r (z - 5)) (p (z - 5)) (x (z - 5)) (d % 128)
  have f0 (l) (hl : l < 5) (d) (hd : d < 4096) : f l d = y l d := by simp [f, raw, hl, hd]
  have f1 (l) (hl : l < 5) (c : 5 ≤ rpre r + l) (d) : f (l + 5) d = basis (rax r l) (p l) (x l) (d % 128) := by
    simp [f, hl.not_ge, c.not_gt]
  have f2 (l) : f (l + 10) = cheb (x l) := by simp [f]
  rw [← sum_terms hr hb hg, ← total_eq hr hb hg, ← sub_pos]
  --> ⊢ 0 < total r (slot r u) - ↑(reps r)
  refine run_sound (f := f) ⟨fun z d => ?_, fun l c => ?_, fun l hl c d hd => ?_, fun l c d hd => ?_⟩ hn hp
    (fun t ht i => (vdig_spec _ _ fun l hl => ((F.terms r hr t ht).2.2.2.1 l hl).1).1) (fun l hl d hd => ?_) rfl h0 ht
    (fun l hl => ⟨_, f2 l, x1 l hl, x2 l hl⟩) ((F.queue r hr).2 ▸ F.run _ (F.queue r hr).1)
  --> z d : ℕ  ⊢ |f z d| ≤ 1
  · have r (l) : |raw l d| ≤ 1 := by unfold raw; split_ifs with c; /-> c : l < 5 ∧ d < 4096  ⊢ |y l d| ≤ 1 -/ exacts [y1 l c.1 d c.2, by simp]
    unfold f; split_ifs
    --> h✝ : z < 5  ⊢ |raw z d| ≤ 1
    exacts [r _, Real.abs_cos_le_one _, r _, basis_le (ax _ (by omega)) (hp _ (by omega)) _]
  --> l : ℕ;  c : rpre r + l < 5  ⊢ f (l + 5) = f l
  · have hl : l < 5 := by omega
    simp [f, hl, hl.not_ge, c]
  --> l : ℕ;  hl : l < 5;  c : 5 ≤ rpre r + l;  d : ℕ;  hd : d < 4096
  --> ⊢ Rec (rcomp r (l * 4096 + d)) (f l d) (f (l + 5)) ∧ Rec (bcomp (rax r l * 8 + p l) (d % 128)) (f (l + 5) d) (f (l + 10))
  · have J := (hJ l hl).trans (if_pos c)
    --> J : aJ (rax r l) = 3
    rw [f2, f1 l hl c, f0 l hl d hd, rc l d hd, Rec, sum_eq fun i hi => by rw [f1 l hl c, Nat.mod_eq_of_lt (hi.trans (by simp))]]
    --> ⊢ |y l d - ∑ i ∈ range 127, (↑(MI (rowc (rop r l (d / 256)) (d % 256 % na (ofam (rop r l (d / 256))))) i) / 2 ^ 60 - 2) * basis (rax r l) (p l) (x l) i| ≤ ↑(TL (rowc (rop r l (d / 256)) (d % 256 % na (ofam (rop r l (d / 256))))) 0) / 2 ^ 60 ∧ Rec … (basis (rax r l) (p l) (x l) (d % 128)) (cheb (x l))
    exact ⟨by simpa [first, J, Rec] using y2 l hl d hd, basis_rec (ax l hl) (hp l hl) J (x1 l hl) _⟩
  --> l : ℕ;  c : rpre r + l < 5;  d : ℕ;  hd : d < 4096
  --> ⊢ Rec (rcomp r (l * 4096 + d) + p l) (f l d) (f (l + 10))
  · have hl : l < 5 := by omega
    have J := (hJ l hl).trans (if_neg c.not_ge)
    --> J : aJ (rax r l) = 1
    simpa [first, J, basis_one (ax l hl) (hp l hl) J, f2, f0 l hl d hd, rc l d hd] using y2 l hl d hd
  --> l : ℕ;  hl : l < 5;  d : ℕ;  hd : d < 4096
  --> ⊢ nw (rcomp r (l * 4096 + d)) ≠ 32001 → slot r u l d = nrm (nw (rcomp r (l * 4096 + d))) * f l d
  · rw [f0 l hl d hd, rc l d hd]; /-> ⊢ nw (rowc (rop r l (d / 256)) (d % 256 % na (ofam (rop r l (d / 256))))) ≠ 32001 → slot r u l d = nrm (nw (rowc (rop r l (d / 256)) (d % 256 % na (ofam (rop r l (d / 256)))))) * y l d -/ exact y3 l hl d hd

end Numerics
end

end

section -- Six.Ridge



/-! The auxiliary lists bound the Gaussian density and tail of the ridges. -/

noncomputable section
namespace Numerics
open Finset Real Function
set_option maxHeartbeats 200000
variable {b k r t x L : ℕ} {u : Pt}

def excess (x : ℕ) (u : Pt) : ℝ := jet (xlist x) [] u - gauss (xkind x) (dot (RG (xridge x)) (Y u))
def Bounds (n : ℕ) : Prop := ∀ x < NAUX, xlev x < n → ∀ u, In (xbox x) u → 0 ≤ xs x * excess x u

lemma rate_eq (hk : k < 14) (h0 : k = 1 → u 0 = x0 x 0) (h : k < 2 → ∀ n < 14, 2 ≤ n → u n = x0 x n) :
    dot (RG (xridge x)) (dY u (Pi.single k 1)) = D u k * rate x k := by
  unfold rate pull
  --> ⊢ … = D u k * ((RG (xridge x) k + ∑ n ∈ range 14, if dc n = k + 2 then RG (xridge x) n * x0 x n else 0) + if k = 1 then B1 * x0 x 0 * (RG (xridge x) 0 + ∑ n ∈ range 14, if dc n = 0 + 2 then RG (xridge x) n * x0 x n else 0) else 0)
  generalize RG _ = w
  --> w : ℕ → ℝ
  --> ⊢ dot w (dY u (Pi.single k 1)) = D u k * ((w k + ∑ n ∈ range 14, if dc n = k + 2 then w n * x0 x n else 0) + if k = 1 then B1 * x0 x 0 * (w 0 + ∑ n ∈ range 14, if dc n = 0 + 2 then w n * x0 x n else 0) else 0)
  by_cases c : k < 2
  --> c : k < 2
  · have h := h c
    --> h : ∀ n < 14, 2 ≤ n → u n = x0 x n
    interval_cases k <;> simp [dot, sum_range_succ, dY, D, dD, denu, dc, h] <;> grind
  --> c : ¬k < 2
  have := dc_lt
  --> this : ∀ (k : ℕ), dc k < 4
  rw [sum_zero fun n _ => if_neg (by grind)]
  --> ⊢ dot w (dY u (Pi.single k 1)) = D u k * (w k + 0 + …)
  simp [dot, dY, dD, Pi.single_apply, hk, show 0 ≠ k ∧ 1 ≠ k ∧ k ≠ 1 by omega, mul_comm]

variable [Fact Facts]

lemma corner_eq (h : Agree u (x0 x)) : corner L x = jet L [] u :=
  sum_eq fun q _ => congrArg _ <| prod_eq fun k hk => by
    --> ⊢ AV (fam k * 256 + dig L q k) 0 (xside x k) = (fun k a => atom a (List.count k []) (u k)) k (fam k * 256 + dig L q k)
    have := dig_lt L q k
    --> this : dig L q k < na (fam k) ∧ dig L q k < 256
    simp only [AV, show (fam k * 256 + dig L q k) / 256 = fam k by omega, h k hk, x0, List.count_nil]

lemma Bounds.run (B : Bounds (rlev r)) (h : covers r b t = 1) (hu : In b u) (hg : Generic (rbox r) u) :
    reps r < oper r (rlist r 0) u + D u (rJ r) * ∑ i ∈ range 5, rc r i * gauss (rkind r) (dot (RG i) (Y u)) := by
  obtain ⟨hr, hb⟩ := covers_spec h hu
  --> hr : r < NR;  hb : In (rbox r) u
  refine (run_spec h hu hg).trans_le (add_le_add le_rfl (mul_le_mul_of_nonneg_left (sum_le fun i hi => ?_)
    ((hb.dom (F.slots r hr).1).D_nonneg _)))
  --> i : ℕ;  hi : i < 5
  --> ⊢ rc r i * jet (rlist r (i + 1)) [] u ≤ rc r i * gauss (rkind r) (dot (RG i) (Y u))
  rcases F.uses r hr i hi with e | ⟨a, b, c, d, e, f, g⟩
  --> e : rc r i = 0
  · simp [e]
  --> h : covers r b✝ t = 1;  hu : In b✝ u;  a : raux r i < NAUX;  b : xlev (raux r i) < rlev r
  --> c : xridge (raux r i) = i;  d : xkind (raux r i) = rkind r;  e : xlist (raux r i) = rlist r (i + 1)
  --> f : rc r i * xs (raux r i) < 0
  --> g : ∀ k < 14, LO (xbox (raux r i)) k ≤ LO (rbox r) k ∧ UP (rbox r) k ≤ UP (xbox (raux r i)) k
  have := B _ a b u (hb.mono g)
  --> this : 0 ≤ xs (raux r i) * excess (raux r i) u
  rw [excess, c, d, e] at this
  --> this : 0 ≤ xs (raux r i) * (jet (rlist r (i + 1)) [] u - gauss (rkind r) (dot (RG i) (Y u)))
  by_contra! k
  --> k : rc r i * gauss (rkind r) (dot (RG i) (Y u)) < rc r i * jet (rlist r (i + 1)) [] u  ⊢ False
  nlinarith [mul_neg_of_neg_of_pos f (sub_pos.2 k), mul_nonneg this (sq_nonneg (rc r i))]

attribute [local irreducible] jet in
lemma Bounds.link (B : Bounds (xlev x)) (hx : x < NAUX) (hk : k < 14) (hu : In (xbox x) u)
    (hs : ∀ n < 14, turn x k < turn x n → u n = x0 x n)
    (h : In (xbox x) (update u k (x0 x k)) → 0 ≤ xs x * excess x (update u k (x0 x k))) : 0 ≤ xs x * excess x u := by
  obtain ⟨hi, t1, t0, ne, l⟩ := F.chain x hx
  --> hi : xridge x < 5;  t1 : turn x 1 = 0;  t0 : turn x 0 = 1
  --> ne : ∀ k < 14, turn x k < 14 ∧ ∀ n < 14, n = k ∨ turn x n ≠ turn x k
  --> l : ∀ k < 14, LO (xbox x) k = xside x k * Numerics.hi (fam k) ∧ UP (xbox x) k = xside x k * Numerics.hi (fam k) ∨ Numerics.link x k (xrun x k) = 1
  rcases l k hk with ⟨a, b⟩ | l
  --> a : LO (xbox x) k = xside x k * Numerics.hi (fam k)
  --> b : UP (xbox x) k = xside x k * Numerics.hi (fam k)
  · rw [x0, ← a, ← hu.fixed hk (a.trans b.symm), update_eq_self] at h; /-> h : In (xbox x) u → 0 ≤ xs x * excess x u -/ exact h hu
  --> l : Numerics.link x k (xrun x k) = 1
  generalize xrun x k = r at l
  --> r : ℕ;  l : Numerics.link x k r = 1
  obtain ⟨cov, lev, J, L, kind, c2, side, lin, rc, box⟩ := flag.1 l
  --> cov : covers r (rbox r) 0 = 1;  lev : rlev r ≤ xlev x;  J : rJ r = k;  L : rlist r 0 = xlist x
  --> kind : rkind r = 0;  c2 : rc2 r = 0
  --> side : xside x k = 0 ∧ LO (xbox x) k = 0 ∧ 0 < rc3 r * xs x ∨ xside x k = 1 ∧ UP (xbox x) k = Numerics.hi (fam k) ∧ rc3 r * xs x < 0
  --> lin : ∀ n < 14, ra r n = 0 ∧ rl r n = (if xkind x = 0 then rc3 r * rate x k else 0) * RG (xridge x) n
  --> rc : ∀ i < 5, Numerics.rc r i = (if xkind x = 0 then 0 else rc3 r * rate x k) * one (xridge x) i
  --> box : ∀ n < 14, (LO (rbox r) n = if turn x n ≤ turn x k then LO (xbox x) n else xside x n * Numerics.hi (fam n)) ∧ UP (rbox r) n = if turn x n ≤ turn x k then UP (xbox x) n else xside x n * Numerics.hi (fam n)
  have mem {t} (ht : t ∈ Set.Icc (LO (xbox x) k / 4096 : ℝ) (UP (xbox x) k / 4096)) : In (xbox x) (update u k t) :=
    fun n hn => by rw [update_apply]; split_ifs with e; /-> t : ℝ;  ht : t ∈ Set.Icc (↑(LO (xbox x) k) / 4096) (↑(UP (xbox x) k) / 4096);  n : ℕ;  hn : n < 14;  e : n = k  ⊢ ↑(LO (xbox x) n) / 4096 ≤ t ∧ t ≤ ↑(UP (xbox x) n) / 4096 -/ exacts [e ▸ ht, hu n hn]
  let R (u) := dot (RG (xridge x)) (Y u)
  have pos {v} (hv : In (rbox r) v) := hv.dense (f := fun u => rc3 r * (jet (xlist x) [k] u +
    D u k * rate x k * if xkind x = 0 then R u * jet (xlist x) [] u else gauss 0 (R u))) (isClosed_Ici (a := 0))
    (Continuous.continuousAt (by unfold R; split_ifs <;> fun_prop)) fun u hu hg => by
      --> hu✝ : In (xbox x) u✝;  hs : ∀ n < 14, turn x k < turn x n → u✝ n = x0 x n
      --> h : In (xbox x) (update u✝ k (x0 x k)) → 0 ≤ xs x * excess x (update u✝ k (x0 x k))
      --> mem : ∀ {t : ℝ}, t ∈ Set.Icc (↑(LO (xbox x) k) / 4096) (↑(UP (xbox x) k) / 4096) → In (xbox x) (update u✝ k t)
      --> v : Pt;  hv : In (rbox r) v;  hu : In (rbox r) u;  hg : Generic (rbox r) u
      --> ⊢ rc3 r * (jet (xlist x) [k] u + D u k * rate x k * if xkind x = 0 then R u * jet (xlist x) [] u else gauss 0 (R u)) ∈ Set.Ici 0
      refine (Nat.cast_nonneg _).trans ((Bounds.run (fun y a b => B y a (b.trans_le lev)) cov hu hg).le.trans_eq ?_)
      --> ⊢ oper r (rlist r 0) u + D u (rJ r) * ∑ i ∈ range 5, Numerics.rc r i * gauss (rkind r) (dot (RG i) (Y u)) = …
      rw [oper, J, L, kind, c2, sum_eq fun i hi => by rw [rc i hi], dot, sum_eq fun n hn => by rw [(lin n hn).2, mul_assoc],
        ← mul_sum, ← dot, show dot (vel u (ra r)) _ = 0 from sum_zero fun n hn => by simp [vel, dn_eq, lin, hn]]
      --> ⊢ D u k * ((if xkind x = 0 then rc3 r * rate x k else 0) * dot (RG (xridge x)) (Y u)) * jet (xlist x) [] u + rc3 r * jet (xlist x) [k] u + 0 + 0 * second (xlist x) u (rw r) + D u k * ∑ i ∈ range 5, (if xkind x = 0 then 0 else rc3 r * rate x k) * one (xridge x) i * gauss 0 (dot (RG i) (Y u)) = …
      split_ifs <;> simp [hi, R] <;> ring
  --> pos : ∀ {v : Pt}, In (rbox r) v → rc3 r * (jet (xlist x) [k] v + D v k * rate x k * if xkind x = 0 then R v * jet (xlist x) [] v else gauss 0 (R v)) ∈ Set.Ici 0
  have d (t : ℝ) (n) (_ : n < 14) := hasDerivAt_pi.1 (hasDerivAt_update u k t) n
  --> d : ∀ (t : ℝ), ∀ n < 14, HasDerivAt (fun x => update u k x n) (Pi.single k 1 n) t
  have dR (t) := Y_deriv (RG (xridge x)) (d t)
  --> dR : ∀ (t : ℝ), HasDerivAt (fun t => dot (RG (xridge x)) (Y (update u k t))) (dot (RG (xridge x)) (dY (update u k t) (Pi.single k 1))) t
  have dF (t) := (((jet_deriv (xlist x) [] (by simp) (d t)).sub ((gauss_deriv (xkind x) _).comp t (dR t))).const_mul (rc3 r)).mul
    (((dR t).fun_pow 2).mul_const (one (xkind x) 0 / 2)).exp
  have mono : MonotoneOn (fun t => rc3 r * excess x (update u k t) * exp (R (update u k t) ^ 2 * (one (xkind x) 0 / 2)))
      (.Icc (LO (xbox x) k / 4096) (UP (xbox x) k / 4096)) := by
    refine monotoneOn_of_hasDerivWithinAt_nonneg (convex_Icc ..) (HasDerivAt.continuousOn fun t _ => dF t)
      (fun t _ => (dF t).hasDerivWithinAt) fun t ht => ?_
    --> t : ℝ;  ht : t ∈ interior (Set.Icc (↑(LO (xbox x) k) / 4096) (↑(UP (xbox x) k) / 4096))  ⊢ (long)
    have s (n) (hn : n < 14) (h : turn x k < turn x n) : update u k t n = x0 x n := by
      rw [update_of_ne (by rintro rfl; omega), hs n hn h]
    have m := mem (interior_subset ht)
    --> m : In (xbox x) (update u k t)  ⊢ (long)
    dsimp only [Pi.sub_apply, comp]
    generalize update u k t = v at s m
    --> v : ℕ → ℝ;  s : ∀ n < 14, turn x k < turn x n → v n = x0 x n;  m : In (xbox x) v  ⊢ (long)
    refine (mul_nonneg (pos (v := v) fun n hn => ?_) (exp_nonneg (R v ^ 2 * (one (xkind x) 0 / 2)))).trans_eq ?_
    --> n : ℕ;  hn : n < 14  ⊢ ↑(LO (rbox r) n) / 4096 ≤ v n ∧ v n ≤ ↑(UP (rbox r) n) / 4096
    · rw [(box n hn).1, (box n hn).2]; split_ifs with c
      --> c : turn x n ≤ turn x k  ⊢ ↑(LO (xbox x) n) / 4096 ≤ v n ∧ v n ≤ ↑(UP (xbox x) n) / 4096
      exacts [m n hn, ⟨(s n hn (not_le.1 c)).ge, (s n hn (not_le.1 c)).le⟩]
    rw [rate_eq hk (fun e => s 0 (by simp) (by simp [e, t0, t1])) fun c n hn _ => s n hn (by
      --> c : k < 2;  n : ℕ;  hn : n < 14;  x✝ : 2 ≤ n  ⊢ turn x k < turn x n
      have := (ne n hn).2 0; have := (ne n hn).2 1; /-> this✝ : 0 < 14 → 0 = n ∨ turn x 0 ≠ turn x n;  this : 1 < 14 → 1 = n ∨ turn x 1 ≠ turn x n -/ interval_cases k <;> omega)]
    have this (f) : dot (Pi.single k 1) f = f k := by simp [dot, Pi.single_apply, hk]
    split_ifs with c <;> simp [c, R, this, -mul_eq_mul_left_iff] <;> ring
  have m := hu k hk
  --> m : ↑(LO (xbox x) k) / 4096 ≤ u k ∧ u k ≤ ↑(UP (xbox x) k) / 4096
  obtain ⟨a, b⟩ : x0 x k ∈ Set.Icc (LO (xbox x) k / 4096 : ℝ) (UP (xbox x) k / 4096) ∧
      (x0 x k ≤ u k ∧ 0 < rc3 r * xs x ∨ u k ≤ x0 x k ∧ rc3 r * xs x < 0) := by
    clear * - m side
    rcases side with ⟨a, b, c⟩ | ⟨a, b, c⟩ <;> simp only [x0, a, b, one_mul, zero_mul] at m ⊢ <;> grind
  have h := mul_nonneg (h (mem a)) (exp_nonneg (R (update u k (x0 x k)) ^ 2 * (one (xkind x) 0 / 2)))
  --> h : 0 ≤ xs x * excess x (update u k (x0 x k)) * rexp (R (update u k (x0 x k)) ^ 2 * (one (xkind x) 0 / 2))
  refine nonneg_of_mul_nonneg_left (h.trans ?_) (exp_pos (R u ^ 2 * (one (xkind x) 0 / 2)))
  --> ⊢ xs x * excess x (update u k (x0 x k)) * rexp (R (update u k (x0 x k)) ^ 2 * (one (xkind x) 0 / 2)) ≤ xs x * excess x u * rexp (R u ^ 2 * (one (xkind x) 0 / 2))
  refine le_of_mul_le_mul_left ?_ (mul_self_pos.2 fun e : rc3 r = 0 => by simp [e] at b)
  --> ⊢ rc3 r * rc3 r * (… * …) ≤ rc3 r * rc3 r * (xs x * excess x u * …)
  have p := mono a m; have q := mono m a
  --> p : x0 x k ≤ u k → (fun t => rc3 r * excess x (update u k t) * rexp (R (update u k t) ^ 2 * (one (xkind x) 0 / 2))) (x0 x k) ≤ (fun t => rc3 r * excess x (update u k t) * rexp (R (update u k t) ^ 2 * (one (xkind x) 0 / 2))) (u k)
  --> q : u k ≤ x0 x k → (fun t => rc3 r * excess x (update u k t) * rexp (R (update u k t) ^ 2 * (one (xkind x) 0 / 2))) (u k) ≤ (fun t => rc3 r * excess x (update u k t) * rexp (R (update u k t) ^ 2 * (one (xkind x) 0 / 2))) (x0 x k)
  simp only [update_eq_self] at p q
  --> p : x0 x k ≤ u k → rc3 r * excess x (update u k (x0 x k)) * rexp (R (update u k (x0 x k)) ^ 2 * (one (xkind x) 0 / 2)) ≤ rc3 r * excess x u * rexp (R u ^ 2 * (one (xkind x) 0 / 2))
  --> q : u k ≤ x0 x k → rc3 r * excess x u * rexp (R u ^ 2 * (one (xkind x) 0 / 2)) ≤ rc3 r * excess x (update u k (x0 x k)) * rexp (R (update u k (x0 x k)) ^ 2 * (one (xkind x) 0 / 2))
  rcases b with ⟨b, c⟩ | ⟨b, c⟩
  --> b : x0 x k ≤ u k;  c : 0 < rc3 r * xs x
  · nlinarith only [p b, c]
  --> b : u k ≤ x0 x k;  c : rc3 r * xs x < 0
  · nlinarith only [q b, c]

theorem bounds (n : ℕ) : Bounds n := by
  induction n with
  --> ⊢ Bounds 0
  | zero => exact fun _ _ h => absurd h (by simp)
  | succ n B =>
    --> B : Bounds n  ⊢ Bounds (n + 1)
    intro x hx lt
    --> x : ℕ;  hx : x < NAUX;  lt : xlev x < n + 1  ⊢ ∀ (u : Pt), In (xbox x) u → 0 ≤ xs x * excess x u
    have ne := (F.chain x hx).2.2.2.1
    --> ne : ∀ k < 14, turn x k < 14 ∧ ∀ n < 14, n = k ∨ turn x n ≠ turn x k
    suffices ∀ m u, In (xbox x) u → (∀ k < 14, m ≤ turn x k → u k = x0 x k) → 0 ≤ xs x * excess x u from
      fun u hu => this 14 u hu fun k hk h => absurd (ne k hk).1 (by omega)
    intro m
    --> m : ℕ  ⊢ ∀ (u : Pt), In (xbox x) u → (∀ k < 14, m ≤ turn x k → u k = x0 x k) → 0 ≤ xs x * excess x u
    induction m with
    | zero =>
      --> ⊢ ∀ (u : Pt), In (xbox x) u → (∀ k < 14, 0 ≤ turn x k → u k = x0 x k) → 0 ≤ xs x * excess x u
      intro u _ h
      --> u : Pt;  a✝ : In (xbox x) u;  h : ∀ k < 14, 0 ≤ turn x k → u k = x0 x k
      have a : Agree u (x0 x) := fun k hk => h k hk (by simp)
      rw [excess, ← corner_eq a, a.Y.dot]; /-> ⊢ 0 ≤ xs x * (corner (xlist x) x - gauss (xkind x) (dot (RG (xridge x)) (Y (x0 x)))) -/ exact (F.start x hx).2
    | succ m ih =>
      --> ih : ∀ (u : Pt), In (xbox x) u → (∀ k < 14, m ≤ turn x k → u k = x0 x k) → 0 ≤ xs x * excess x u
      --> ⊢ ∀ (u : Pt), In (xbox x) u → (∀ k < 14, m + 1 ≤ turn x k → u k = x0 x k) → 0 ≤ xs x * excess x u
      intro u hu h
      --> u : Pt;  hu : In (xbox x) u;  h : ∀ k < 14, m + 1 ≤ turn x k → u k = x0 x k
      by_cases! c : ∀ k < 14, turn x k ≠ m
      --> c : ∀ k < 14, turn x k ≠ m
      · exact ih u hu fun k hk _ => h k hk (by have := c k hk; /-> k : ℕ;  hk : k < 14;  x✝ : m ≤ turn x k;  this : turn x k ≠ m  ⊢ m + 1 ≤ turn x k -/ omega)
      --> c : ∃ k < 14, turn x k = m
      obtain ⟨k, hk, rfl⟩ := c
      --> k : ℕ;  hk : k < 14
      --> ih : ∀ (u : Pt), In (xbox x) u → (∀ k_1 < 14, turn x k ≤ turn x k_1 → u k_1 = x0 x k_1) → 0 ≤ xs x * excess x u
      --> h : ∀ k_1 < 14, turn x k + 1 ≤ turn x k_1 → u k_1 = x0 x k_1
      refine Bounds.link (fun y a b => B y a (by omega)) hx hk hu h fun hv => ih _ hv fun j hj _ => ?_
      --> hv : In (xbox x) (update u k (x0 x k));  j : ℕ;  hj : j < 14;  x✝ : turn x k ≤ turn x j
      --> ⊢ update u k (x0 x k) j = x0 x j
      rcases (ne k hk).2 j hj with rfl | c
      --> hk : j < 14
      --> ih : ∀ (u : Pt), In (xbox x) u → (∀ k < 14, turn x j ≤ turn x k → u k = x0 x k) → 0 ≤ xs x * excess x u
      --> h : ∀ k < 14, turn x j + 1 ≤ turn x k → u k = x0 x k;  hv : In (xbox x) (update u j (x0 x j))
      --> x✝ : turn x j ≤ turn x j  ⊢ update u j (x0 x j) j = x0 x j
      · simp
      --> c : turn x j ≠ turn x k
      · rw [update_of_ne (by rintro rfl; omega), h j hj (by omega)]

end Numerics
end

end

section -- Six.Mirror



/-! The reflections of a cell, and the tree that covers its interior by runs. -/

noncomputable section
namespace Numerics
open Finset Filter Topology Six
set_option maxHeartbeats 200000
variable {a b c g i k : ℕ} {t : ℝ} {u w : Pt} {v : E}

def refl (g : ℕ) (u : Pt) : Pt := fun k => if gf g k = 1 then 1 - u (gp g k) else u (gp g k)
def perm (g : ℕ) : Equiv.Perm (Fin 6) := .swap (.ofNat 6 (gi g)) (.ofNat 6 (gi g + 1))
def height (g : ℕ) (w : Pt) : ℝ := if g = 3 then w 0 - w 5 - w 7 else w (ga g) - w (gb g)

lemma gen_spec : ∀ g < 8, 4 ≤ ga g ∧ ga g < gb g ∧ gb g < 14 ∧ dc (gb g) = dc (ga g) := by decide
lemma gp_spec : ∀ g < 8, ∀ k < 14, gp g k < 14 ∧ gp g (gp g k) = k ∧ gf g (gp g k) = gf g k ∧
    fam (gp g k) = fam k ∧ (gf g k = 1 → fam k = 4) := by decide
lemma perm_val : ∀ g < 8, ∀ i, perm g i = swap (gi g) (gi g + 1) i := by decide
lemma perm_sym : ∀ g < 8, Sym (perm g) := by unfold Sym; /-> ⊢ ∀ g < 8, perm g = 1 ∨ perm g = Equiv.swap 0 1 ∨ perm g = Equiv.swap 2 3 ∨ perm g = Equiv.swap 3 4 ∨ perm g = Equiv.swap 4 5 -/ decide
@[simp] lemma gen_three : ga 3 = 5 ∧ gb 3 = 7 := by decide

lemma ell_sym (hg : g < 8) : dot (ell c (28 + g)) w = height g w := by
  obtain ⟨-, a, b, -⟩ := gen_spec g hg
  --> a : ga g < gb g;  b : gb g < 14
  by_cases e : g = 3 <;> simp [dot, ell, height, e, sub_mul, b, a.trans b, add_comm 28]

lemma jump_sym : jump c (28 + g) = one (gb g) + (if g = 3 then 1 else -1 : ℝ) • one (ga g) := by
  ext; /-> ⊢ jump c (28 + g) x✝ = (one (gb g) + (if g = 3 then 1 else -1) • one (ga g)) x✝ -/ by_cases e : g = 3 <;> simp [jump, e, add_comm 28, neg_ite]

lemma dot_jump (hg : g < 8) : dot w (jump c (28 + g)) = w (gb g) + (if g = 3 then 1 else -1) * w (ga g) := by
  obtain ⟨-, a, b, -⟩ := gen_spec g hg
  --> a : ga g < gb g;  b : gb g < 14
  rw [jump_sym, dot_add, dot_smul, dot_comm, dot_comm w, dot_one b, dot_one (a.trans b)]

lemma height_Y (hg : g < 8) : height g (Y u) = ((if g = 3 then 1 - u (ga g) else u (ga g)) - u (gb g)) * D u (ga g) := by
  unfold height; split_ifs with e
  --> e : g = 3  ⊢ Y u 0 - Y u 5 - Y u 7 = (1 - u (ga g) - u (gb g)) * D u (ga g)
  · simp [e, Y, D, denu, dc]; /-> ⊢ u 0 * (B0 + B1 * u 1) - u 5 * (u 0 * (B0 + B1 * u 1)) - u 7 * (u 0 * (B0 + B1 * u 1)) = (1 - u 5 - u 7) * (u 0 * (B0 + B1 * u 1)) -/ ring
  --> e : ¬g = 3  ⊢ Y u (ga g) - Y u (gb g) = (u (ga g) - u (gb g)) * D u (ga g)
  · simp only [Y, D, denu, gen_spec g hg, sub_mul]

lemma refl_eq (hg : g < 8) : refl g u = u + ((if g = 3 then 1 - u (ga g) else u (ga g)) - u (gb g)) • jump c (28 + g) := by
  have := (gen_spec g hg).2.1; have := gen_three
  --> this✝ : ga g < gb g;  this : ga 3 = 5 ∧ gb 3 = 7
  ext k; simp only [jump_sym, refl, gf, gp, swap, Pi.add_apply, Pi.smul_apply, smul_eq_mul, one_eq]; /-> k : ℕ  ⊢ (if (if g = 3 ∧ (k = 5 ∨ k = 7) then 1 else 0) = 1 then 1 - u (if k = ga g then gb g else if k = gb g then ga g else k) else u (if k = ga g then gb g else if k = gb g then ga g else k)) = u k + … * ((if gb g = k then 1 else 0) + (if g = 3 then 1 else -1) * if ga g = k then 1 else 0) -/ grind

lemma jump_D (hg : g < 8) : jump c (28 + g) 0 = 0 ∧ jump c (28 + g) 1 = 0 ∧
    ∀ u k, jump c (28 + g) k * D u k = D u (ga g) * jump c (28 + g) k := by
  have h := gen_spec g hg
  --> h : 4 ≤ ga g ∧ ga g < gb g ∧ gb g < 14 ∧ dc (gb g) = dc (ga g)
  have this (u) : D u (gb g) = D u (ga g) := by simp only [D, denu, h]
  simp only [jump_sym, Pi.add_apply, Pi.smul_apply, smul_eq_mul, one_eq]; /-> ⊢ ((if gb g = 0 then 1 else 0) + (if g = 3 then 1 else -1) * if ga g = 0 then 1 else 0) = 0 ∧ ((if gb g = 1 then 1 else 0) + (if g = 3 then 1 else -1) * if ga g = 1 then 1 else 0) = 0 ∧ ∀ (u : Pt) (k : ℕ), ((if gb g = k then 1 else 0) + (if g = 3 then 1 else -1) * if ga g = k then 1 else 0) * D u k = D u (ga g) * ((if gb g = k then 1 else 0) + (if g = 3 then 1 else -1) * if ga g = k then 1 else 0) -/ grind

lemma Y_refl (hg : g < 8) : Y (refl g u) = Y u + height g (Y u) • jump 0 (28 + g) := by
  have h := jump_D (c := 0) hg
  --> h : jump 0 (28 + g) 0 = 0 ∧ jump 0 (28 + g) 1 = 0 ∧ ∀ (u : Pt) (k : ℕ), jump 0 (28 + g) k * D u k = D u (ga g) * jump 0 (28 + g) k
  have this (t : ℝ) (k) : D (u + t • jump 0 (28 + g)) k = D u k := by simp [D, h.1, h.2.1]
  ext k; /-> k : ℕ  ⊢ Y (refl g u) k = (Y u + height g (Y u) • jump 0 (28 + g)) k -/ simp [refl_eq (c := 0) hg, height_Y hg, Y, this, add_mul, mul_assoc, h]

lemma In.refl (h : In a u) (hg : g < 8) (e : image g a b = 1) : In b (refl g u) := fun k hk => by
  --> ⊢ ↑(LO b k) / 4096 ≤ Numerics.refl g u k ∧ Numerics.refl g u k ≤ ↑(UP b k) / 4096
  obtain ⟨a, b, c, -⟩ := gp_spec g hg k hk
  --> h : In a✝ u;  e : image g a✝ b✝ = 1;  a : gp g k < 14;  b : gp g (gp g k) = k
  --> c : gf g (gp g k) = gf g k
  --> ⊢ ↑(LO b✝ k) / 4096 ≤ Numerics.refl g u k ∧ Numerics.refl g u k ≤ ↑(UP b✝ k) / 4096
  have e := flag.1 e _ a; have := h _ a
  --> e : if gf g (gp g k) = 1 then LO b✝ (gp g (gp g k)) + UP a✝ (gp g k) ≤ 4096 ∧ 4096 ≤ UP b✝ (gp g (gp g k)) + LO a✝ (gp g k) else LO b✝ (gp g (gp g k)) ≤ LO a✝ (gp g k) ∧ UP a✝ (gp g k) ≤ UP b✝ (gp g (gp g k))
  --> this : ↑(LO a✝ (gp g k)) / 4096 ≤ u (gp g k) ∧ u (gp g k) ≤ ↑(UP a✝ (gp g k)) / 4096
  rw [b, c] at e
  --> e : if gf g k = 1 then LO b✝ k + UP a✝ (gp g k) ≤ 4096 ∧ 4096 ≤ UP b✝ k + LO a✝ (gp g k) else LO b✝ k ≤ LO a✝ (gp g k) ∧ UP a✝ (gp g k) ≤ UP b✝ k
  unfold Numerics.refl
  --> ⊢ (↑(LO b✝ k) / 4096 ≤ if gf g k = 1 then 1 - u (gp g k) else u (gp g k)) ∧ (if gf g k = 1 then 1 - u (gp g k) else u (gp g k)) ≤ ↑(UP b✝ k) / 4096
  split_ifs at e ⊢ <;> rify at e <;> constructor <;> linarith

variable [Fact Facts]

structure Mirror (c g : ℕ) : Prop where
  cell : c < 21
  gen : g < 8
  sym : sym c g = 1

namespace Mirror
variable (s : Mirror c g)
include s

lemma spec : image g c c = 1 ∧ ∀ w, Tan c w → dot (Z (gi g)) w - dot (Z (gi g + 1)) w = height g w :=
  ((F.sym c s.1 g s.2).resolve_right (·.1 s.3)).2.imp_right fun e _ h => (h.wall e).trans (ell_sym s.2)

lemma box (hk : k < 14) : (LO c k = UP c k ↔ LO c (gp g k) = UP c (gp g k)) ∧ if gf g k = 1 then
    LO c k + UP c (gp g k) = 4096 ∧ UP c k + LO c (gp g k) = 4096 else LO c k = LO c (gp g k) ∧ UP c k = UP c (gp g k) := by
  obtain ⟨a, b, c, -⟩ := gp_spec g s.2 k hk
  --> s : Mirror c✝ g;  a : gp g k < 14;  b : gp g (gp g k) = k;  c : gf g (gp g k) = gf g k
  --> ⊢ (LO c✝ k = UP c✝ k ↔ LO c✝ (gp g k) = UP c✝ (gp g k)) ∧ if gf g k = 1 then LO c✝ k + UP c✝ (gp g k) = 4096 ∧ UP c✝ k + LO c✝ (gp g k) = 4096 else LO c✝ k = LO c✝ (gp g k) ∧ UP c✝ k = UP c✝ (gp g k)
  have e := flag.1 s.spec.1 _ a; have := flag.1 s.spec.1 _ hk
  --> e : if gf g (gp g k) = 1 then LO c✝ (gp g (gp g k)) + UP c✝ (gp g k) ≤ 4096 ∧ 4096 ≤ UP c✝ (gp g (gp g k)) + LO c✝ (gp g k) else LO c✝ (gp g (gp g k)) ≤ LO c✝ (gp g k) ∧ UP c✝ (gp g k) ≤ UP c✝ (gp g (gp g k))
  --> this : if gf g k = 1 then LO c✝ (gp g k) + UP c✝ k ≤ 4096 ∧ 4096 ≤ UP c✝ (gp g k) + LO c✝ k else LO c✝ (gp g k) ≤ LO c✝ k ∧ UP c✝ k ≤ UP c✝ (gp g k)
  rw [b, c] at e
  --> e : if gf g k = 1 then LO c✝ k + UP c✝ (gp g k) ≤ 4096 ∧ 4096 ≤ UP c✝ k + LO c✝ (gp g k) else LO c✝ k ≤ LO c✝ (gp g k) ∧ UP c✝ (gp g k) ≤ UP c✝ k
  split_ifs at e this ⊢ <;> omega

lemma flat (h : Flat c u) : Flat c (refl g u) := fun k hk e => by
  --> ⊢ refl g u k = ↑(LO c k) / 4096
  obtain ⟨a, b⟩ := s.box hk
  --> a : LO c k = UP c k ↔ LO c (gp g k) = UP c (gp g k)
  --> b : if gf g k = 1 then LO c k + UP c (gp g k) = 4096 ∧ UP c k + LO c (gp g k) = 4096 else LO c k = LO c (gp g k) ∧ UP c k = UP c (gp g k)
  have a := a.1 e
  --> a : LO c (gp g k) = UP c (gp g k)
  rw [refl, h _ (gp_spec g s.2 k hk).1 a]
  --> ⊢ (if gf g k = 1 then 1 - ↑(LO c (gp g k)) / 4096 else ↑(LO c (gp g k)) / 4096) = ↑(LO c k) / 4096
  split_ifs at b ⊢ <;> rify at a b <;> linarith

lemma inside (h : Inside c u) : Inside c (refl g u) := ⟨h.1, h.2.refl s.2 s.spec.1, fun k hk e => by
  --> ⊢ ↑(LO c k) / 4096 < refl g u k ∧ refl g u k < ↑(UP c k) / 4096
  obtain ⟨a, b⟩ := s.box hk
  --> a : LO c k = UP c k ↔ LO c (gp g k) = UP c (gp g k)
  --> b : if gf g k = 1 then LO c k + UP c (gp g k) = 4096 ∧ UP c k + LO c (gp g k) = 4096 else LO c k = LO c (gp g k) ∧ UP c k = UP c (gp g k)
  have := h.3 _ (gp_spec g s.2 k hk).1 (mt a.2 e)
  --> this : ↑(LO c (gp g k)) / 4096 < u (gp g k) ∧ u (gp g k) < ↑(UP c (gp g k)) / 4096
  rw [refl]
  --> ⊢ (↑(LO c k) / 4096 < if gf g k = 1 then 1 - u (gp g k) else u (gp g k)) ∧ (if gf g k = 1 then 1 - u (gp g k) else u (gp g k)) < ↑(UP c k) / 4096
  split_ifs at b ⊢ <;> rify at b <;> constructor <;> linarith⟩

lemma X_eq (h : Flat c u) : ∃ a, X (refl g u) = fun i => X u (perm g i) + a := by
  have hg := s.2
  --> hg : g < 8
  have this (i : Fin 6) : dot (Z i) (jump 0 (28 + g)) = one (gi g + 1) i - one (gi g) i + one 3 g := by
    rw [dot_jump hg]
    --> ⊢ Z (↑i) (gb g) + (if g = 3 then 1 else -1) * Z (↑i) (ga g) = one (gi g + 1) ↑i - one (gi g) ↑i + one 3 g
    interval_cases g <;> fin_cases i <;> norm_num [Z, ga, gb, gi]
  refine ⟨height g (Y u) * one 3 g, funext fun i => ?_⟩
  --> i : Fin 6  ⊢ X (refl g u) i = X u ((perm g) i) + height g (Y u) * one 3 g
  simp only [X, scores, Y_refl hg, dot_add, dot_smul, this, perm_val g hg, ← s.spec.2 _ (h.tan s.1), swap, one_eq]
  --> ⊢ dot (Z ↑i) (Y u) + (dot (Z (gi g)) (Y u) - dot (Z (gi g + 1)) (Y u)) * (((if gi g + 1 = ↑i then 1 else 0) - if gi g = ↑i then 1 else 0) + if 3 = g then 1 else 0) = dot (Z (if ↑i = gi g then gi g + 1 else if ↑i = gi g + 1 then gi g else ↑i)) (Y u) + (dot (Z (gi g)) (Y u) - dot (Z (gi g + 1)) (Y u)) * if 3 = g then 1 else 0
  clear this; grind

lemma jet_eq (h : Flat c u) : jet 0 [] (refl g u) = jet 0 [] u := by
  have m := (F.mates c s.1 g s.2).neg_resolve_left s.3
  --> m : ∀ q < ln 0, mate g q < ln 0 ∧ mate g (mate g q) = q ∧ (seen c q = 0 ∧ seen c (mate g q) = 0 ∨ (∀ k < 14, dig 0 (mate g q) (gp g k) = if gf g k = 1 then aflip (dig 0 q k) else dig 0 q k) ∧ XW (lb 0 + mate g q) / 2 = XW (lb 0 + q) / 2 ∧ (XW (lb 0 + mate g q) + ∑ k ∈ range 14, if gf g k = 1 then aodd (dig 0 q k) else 0) % 2 = XW (lb 0 + q) % 2)
  have p := gp_spec g s.2
  --> p : ∀ k < 14, gp g k < 14 ∧ gp g (gp g k) = k ∧ gf g (gp g k) = gf g k ∧ fam (gp g k) = fam k ∧ (gf g k = 1 → fam k = 4)
  have z {u q} (h : Flat c u) (e : seen c q = 0) : ∏ k ∈ range 14, atom (fam k * 256 + dig 0 q k) 0 (u k) = 0 := by
    obtain ⟨k, hk, e⟩ := prod_eq_zero_iff.1 e
    --> k : ℕ;  hk : k ∈ range 14;  e : alive c k (dig 0 q k) = 0
    obtain ⟨⟨a, b, e⟩, -⟩ := (ite_eq_iff.1 e).resolve_right (by simp)
    --> a : LO c k = UP c k;  b : LO c k = LO c k / 4096 * hi (fam k)
    --> e : AV (fam k * 256 + dig 0 q k) 0 (LO c k / 4096) = 0
    have := dig_lt 0 q k
    --> this : dig 0 q k < na (fam k) ∧ dig 0 q k < 256
    rw [AV, show (fam k * 256 + dig 0 q k) / 256 = fam k by omega, ← b, ← h k (mem_range.1 hk) a] at e
    --> e : atom (fam k * 256 + dig 0 q k) 0 (u k) = 0
    exact prod_eq_zero hk e
  unfold jet tensor
  --> ⊢ ∑ q ∈ range (ln 0), flt (XW (lb 0 + q)) * ∏ k ∈ range 14, (fun k a => atom a (List.count k []) (refl g u k)) k (fam k * 256 + dig 0 q k) = ∑ q ∈ range (ln 0), flt (XW (lb 0 + q)) * ∏ k ∈ range 14, (fun k a => atom a (List.count k []) (u k)) k (fam k * 256 + dig 0 q k)
  refine .symm (sum_nbij' (mate g) (mate g) ?_ ?_ ?_ ?_ fun q hq => ?_)
  --> ⊢ ∀ a ∈ range (ln 0), mate g a ∈ range (ln 0)
  iterate 4 simp +contextual [m]
  --> q : ℕ;  hq : q ∈ range (ln 0)
  --> ⊢ … = flt (XW (lb 0 + mate g q)) * ∏ k ∈ range 14, (fun k a => atom a (List.count k []) (refl g u k)) k (fam k * 256 + dig 0 (mate g q) k)
  simp only [List.count_nil]
  --> ⊢ flt (XW (lb 0 + q)) * ∏ k ∈ range 14, atom (fam k * 256 + dig 0 q k) 0 (u k) = flt (XW (lb 0 + mate g q)) * ∏ k ∈ range 14, atom (fam k * 256 + dig 0 (mate g q) k) 0 (refl g u k)
  rcases (m q (mem_range.1 hq)).2.2 with ⟨a, b⟩ | ⟨a, b, e⟩
  --> a : seen c q = 0;  b : seen c (mate g q) = 0
  · simp [z h a, z (s.flat h) b]
  --> a : ∀ k < 14, dig 0 (mate g q) (gp g k) = if gf g k = 1 then aflip (dig 0 q k) else dig 0 q k
  --> b : XW (lb 0 + mate g q) / 2 = XW (lb 0 + q) / 2
  --> e : (XW (lb 0 + mate g q) + ∑ k ∈ range 14, if gf g k = 1 then aodd (dig 0 q k) else 0) % 2 = XW (lb 0 + q) % 2
  have f {x y n : ℕ} (b : y / 2 = x / 2) (e : (y + n) % 2 = x % 2) : flt x = flt y * (-1) ^ n := by
    rw [flt, flt, ← sgn_congr e, sgn_add, b, show y / 512 = x / 512 by omega, sgn_eq n]; /-> ⊢ sgn y * (-1) ^ n * ↑(x / 512) * 2 ^ (x / 2 % 256) / 2 ^ 192 = sgn y * ↑(x / 512) * 2 ^ (x / 2 % 256) / 2 ^ 192 * (-1) ^ n -/ ring
  rw [f b e, ← prod_pow_eq_pow_sum, mul_assoc, ← prod_mul_distrib]
  --> ⊢ flt (XW (lb 0 + mate g q)) * ∏ x ∈ range 14, ((-1) ^ if gf g x = 1 then aodd (dig 0 q x) else 0) * atom (fam x * 256 + dig 0 q x) 0 (u x) = …
  refine congrArg _ (prod_nbij' (gp g) (gp g) ?_ ?_ ?_ ?_ fun k hk => ?_)
  --> ⊢ ∀ a ∈ range 14, gp g a ∈ range 14
  iterate 4 simp +contextual [p]
  --> k : ℕ;  hk : k ∈ range 14
  --> ⊢ ((-1) ^ if gf g k = 1 then aodd (dig 0 q k) else 0) * atom (fam k * 256 + dig 0 q k) 0 (u k) = atom (fam (gp g k) * 256 + dig 0 (mate g q) (gp g k)) 0 (refl g u (gp g k))
  rw [mem_range] at hk
  --> hk : k < 14
  obtain ⟨-, b, c, d, e⟩ := p k hk
  --> s : Mirror c✝ g;  h : Flat c✝ u
  --> m : ∀ q < ln 0, mate g q < ln 0 ∧ mate g (mate g q) = q ∧ (seen c✝ q = 0 ∧ seen c✝ (mate g q) = 0 ∨ …)
  --> z : ∀ {u : Pt} {q : ℕ}, Flat c✝ u → seen c✝ q = 0 → ∏ k ∈ range 14, atom (fam k * 256 + dig 0 q k) 0 (u k) = 0
  --> b : gp g (gp g k) = k;  c : gf g (gp g k) = gf g k;  d : fam (gp g k) = fam k
  --> e : gf g k = 1 → fam k = 4
  rw [a k hk, refl, b, c, d]
  --> ⊢ … = atom (fam k * 256 + if gf g k = 1 then aflip (dig 0 q k) else dig 0 q k) 0 (if gf g k = 1 then 1 - u k else u k)
  split_ifs with c
  --> s : Mirror c✝¹ g;  h : Flat c✝¹ u
  --> m : ∀ q < ln 0, mate g q < ln 0 ∧ mate g (mate g q) = q ∧ (seen c✝¹ q = 0 ∧ seen c✝¹ (mate g q) = 0 ∨ …)
  --> z : ∀ {u : Pt} {q : ℕ}, Flat c✝¹ u → seen c✝¹ q = 0 → ∏ k ∈ range 14, atom (fam k * 256 + dig 0 q k) 0 (u k) = 0
  --> c : gf g k = 1  ⊢ (-1) ^ aodd (dig 0 q k) * … = atom (fam k * 256 + aflip (dig 0 q k)) 0 (1 - u k)
  · rw [e c, atom_flip (dig_lt ..).2, sgn_eq]
  --> s : Mirror c✝¹ g;  h : Flat c✝¹ u
  --> m : ∀ q < ln 0, mate g q < ln 0 ∧ mate g (mate g q) = q ∧ (seen c✝¹ q = 0 ∧ seen c✝¹ (mate g q) = 0 ∨ …)
  --> z : ∀ {u : Pt} {q : ℕ}, Flat c✝¹ u → seen c✝¹ q = 0 → ∏ k ∈ range 14, atom (fam k * 256 + dig 0 q k) 0 (u k) = 0
  --> c : ¬gf g k = 1
  --> ⊢ (-1) ^ 0 * atom (fam k * 256 + dig 0 q k) 0 (u k) = atom (fam k * 256 + dig 0 q k) 0 (u k)
  · simp

lemma Ψ_eq (h : Flat c u) : Ψ (refl g u) = Ψ u := by
  obtain ⟨a, e⟩ := s.X_eq h
  --> a : ℝ;  e : X (refl g u) = fun i => X u ((perm g) i) + a
  rw [Ψ, s.jet_eq h, e, diff_perm (perm_sym g s.2), Ψ]

lemma wall (h : In c u) (a : LO c (ga g) < UP c (ga g)) (b : LO c (gb g) < UP c (gb g)) (e : height g (Y u) = 0) :
    dot (μ u) (jump c (28 + g)) = 0 := by
  have hc := cell_lt s.1
  --> hc : c < NBOX
  obtain ⟨-, g1, g2, -⟩ := gen_spec g s.2
  --> g1 : ga g < gb g;  g2 : gb g < 14
  suffices dot (μ u) (jump c (28 + g)) + dot (μ (refl g u)) (jump c (28 + g)) = 0 by
    --> this : dot (μ u) (jump c (28 + g)) + dot (μ (refl g u)) (jump c (28 + g)) = 0
    rw [← ((h.dom hc).congr (v := refl g u) (by simp [Agree, Y_refl s.2, e])).2.2] at this; /-> this : dot (μ u) (jump c (28 + g)) + dot (μ u) (jump c (28 + g)) = 0 -/ linarith
  refine h.dense isClosed_singleton (((h.dom hc).μ_cont _).add ((((h.refl s.2 s.spec.1).dom hc).μ_cont _).comp
    (continuous_pi fun k => .if_const _ (by fun_prop) (by fun_prop)).continuousAt)) fun u h G => ?_
  --> h✝ : In c u✝;  e : height g (Y u✝) = 0;  G : Generic c u
  --> ⊢ ((fun u => dot (μ u) (jump c (28 + g))) + (fun u => dot (μ u) (jump c (28 + g))) ∘ refl g) u ∈ {0}
  have d {u} (h : In c u) (w : Pt) := (h.dom hc).Ψ_deriv (γ := fun t => u + t • w) (by simp)
    fun k _ => (hasDerivAt_mul_const (w k)).const_add (u k)
  --> d : ∀ {u : Pt}, In c u → ∀ (w : Pt), HasDerivAt (fun t => Ψ (u + t • w)) (dot (μ u) (dY u w)) 0
  have y (u) (t : ℝ) : dY u (t • jump c (28 + g)) = (t * D u (ga g)) • jump c (28 + g) := by
    ext k; /-> k : ℕ  ⊢ dY u (t • jump c (28 + g)) k = ((t * D u (ga g)) • jump c (28 + g)) k -/ simp [dY, dD, mul_assoc, jump_D s.2]
  have := (d h ((1 : ℝ) • jump c (28 + g))).unique <| (d (h.refl s.2 s.spec.1) ((-1 : ℝ) • jump c (28 + g))).congr_of_eventuallyEq <|
    .of_forall fun t => (s.Ψ_eq fun k hk e => by
      --> t : ℝ;  k : ℕ;  hk : k < 14;  e : LO c k = UP c k
      --> ⊢ (u + t • 1 • jump c (28 + g)) k = ↑(LO c k) / 4096
      simp [jump_sym, h.fixed hk e, show ga g ≠ k ∧ gb g ≠ k by constructor <;> rintro rfl <;> omega, -ite_smul]).symm.trans <| congrArg Ψ <| by
      --> t : ℝ  ⊢ refl g (u + t • 1 • jump c (28 + g)) = refl g u + t • -1 • jump c (28 + g)
      simp only [refl_eq (c := c) s.2, jump_sym]
      generalize ga g = a, gb g = b at g1
      --> a b : ℕ;  g1 : a < b  ⊢ (long)
      split_ifs <;> simp [g1.ne, g1.ne'] <;> module
  --> this : dot (μ u) (dY u (1 • jump c (28 + g))) = dot (μ (refl g u)) (dY (refl g u) (-1 • jump c (28 + g)))
  rw [y, y, dot_smul, dot_smul, show D (refl g u) _ = D u (ga g) by simp [D, refl_eq (c := c) s.2, jump_D s.2]] at this
  --> this : 1 * D u (ga g) * dot (μ u) (jump c (28 + g)) = -1 * D u (ga g) * dot (μ (refl g u)) (jump c (28 + g))
  refine mul_left_cancel₀ (mt (G.collapsed h s.1 (g1.trans g2)) a.ne) ?_
  --> ⊢ D u (ga g) * … = D u (ga g) * 0
  simp only [Pi.add_apply, Function.comp]; /-> ⊢ D u (ga g) * (dot (μ u) (jump c (28 + g)) + dot (μ (refl g u)) (jump c (28 + g))) = D u (ga g) * 0 -/ linarith

end Mirror

lemma Inside.pos_iff (h : Inside c u) {p} (hp : Sym p) (R : Pt → Pt)
    (hR : ∀ u, In c u → Over c (fun i => X u (p i)) (R u) ∧ jet 0 [] (R u) = jet 0 [] u) (ht : t = 1 ∨ t = -1) (d : ℝ) :
    Pos c (R u) (fun i => t * v (p i) + d) ↔ Pos c u v := by
  obtain ⟨a, e⟩ := (hR u h.2).1.2
  --> a : ℝ;  e : X (R u) = fun i => (fun i => X u (p i)) i + a
  rw [Pos, Pos, e, hp.resbg _ _ _ _ ht, res_perm (h.eventually.mono fun y o a => ?_) _ _ ht]
  --> e : X (R u) = fun i => (fun i => X u (p i)) i + a✝;  y : E;  o : Over c y (mv u (lin c (y - X u)))
  --> ⊢ (sol c fun i => y (p i) + a) = sol c y
  obtain ⟨⟨k, b, e⟩, j⟩ := hR _ o.1
  --> j : jet 0 [] (R (mv u (lin c (y - X u)))) = jet 0 [] (mv u (lin c (y - X u)))
  --> k : In c (R (mv u (lin c (y - X u))));  b : ℝ
  --> e : X (R (mv u (lin c (y - X u)))) = fun i => (fun i => X (mv u (lin c (y - X u))) (p i)) i + b
  obtain ⟨d, f⟩ := o.2
  --> f : X (mv u (lin c (y - X u))) = fun i => y i + d
  rw [o.sol_eq h.1, ← j]
  --> ⊢ (sol c fun i => y (p i) + a) = jet 0 [] (R (mv u (lin c (y - X u))))
  exact Over.sol_eq ⟨k, d + b - a, by ext; simp only [e, f]; ring⟩ h.1

lemma tree (b) (hb : b < NBOX) (e : ncell b = c) (m : In b u) (h : Inside c u) :
    ∃ s, Pos c u (vec s) ∧ (nctl b ≠ 64 → ∀ i, s i = (bit (nctl b) i == 1)) := by
  induction b using Nat.strong_induction_on generalizing u with | _ b ih
  --> ih : ∀ m < b, ∀ {u : Pt}, m < NBOX → ncell m = c → In m u → Inside c u → ∃ s, Pos c u (vec s) ∧ (nctl m ≠ 64 → ∀ (i : Fin 6), s i = (bit (nctl m) ↑i == 1))
  have t := (F.tree b hb).resolve_left (e ▸ h.1.not_ge)
  --> t : (if nrule b = 0 then leaf b (narg b 0) else if nrule b = 1 then fork b (narg b 0) (b - narg b 1) (b - narg b 2) else mirror b (narg b 0) (b - narg b 1)) = 1
  replace ih {a u} (k : child b a = 1) := @ih a (flag.1 k).1 u ((flag.1 k).1.trans hb) ((flag.1 k).2.trans e)
  --> ih : ∀ {a : ℕ} {u : Pt}, child b a = 1 → In a u → Inside c u → ∃ s, Pos c u (vec s) ∧ (nctl a ≠ 64 → ∀ (i : Fin 6), s i = (bit (nctl a) ↑i == 1))
  split_ifs at t
  --> h✝ : nrule b = 0;  t : leaf b (narg b 0) = 1
  · obtain ⟨cov, cell, ctl, up⟩ := flag.1 t
    --> cov : covers (narg b 0) b (narg b 1) = 1;  cell : rcell (narg b 0) = ncell b
    --> ctl : nctl b = 64 ∨ nctl b = rctl (narg b 0);  up : ∀ k < 14, UP (rbox (narg b 0)) k ≤ UP (ncell b) k
    rw [e] at cell up; subst cell
    --> e : ncell b = rcell (narg b 0);  h : Inside (rcell (narg b 0)) u
    --> ih : ∀ {a : ℕ} {u : Pt}, child b a = 1 → In a u → Inside (rcell (narg b 0)) u → ∃ s, Pos (rcell (narg b 0)) u (vec s) ∧ …
    --> up : ∀ k < 14, UP (rbox (narg b 0)) k ≤ UP (rcell (narg b 0)) k
    --> ⊢ ∃ s, Pos (rcell (narg b 0)) u (vec s) ∧ (nctl b ≠ 64 → ∀ (i : Fin 6), s i = (bit (nctl b) ↑i == 1))
    refine ⟨fun i => bit (rctl (narg b 0)) i == 1, (congrArg _ (funext fun i => ?_)).mp (h.bulk ((Nat.cast_nonneg _).trans_lt
      ((bounds _).run cov m fun k hk p => h.generic k hk (p.trans_le (up k hk)))) (covers_spec cov m).1),
      fun n => by simp [ctl.resolve_left n]⟩
    --> i : Fin 6  ⊢ ↑(bit (rctl (narg b 0)) ↑i) = vec (fun i => bit (rctl (narg b 0)) ↑i == 1) i
    rcases Nat.mod_two_eq_zero_or_one (rctl (narg b 0) / P2 i) with e | e <;> simp [vec, bit, e]
  --> h✝¹ : ¬nrule b = 0;  h✝ : nrule b = 1;  t : fork b (narg b 0) (b - narg b 1) (b - narg b 2) = 1
  · generalize narg b 0 = k at t
    --> k : ℕ;  t : fork b k (b - narg b 1) (b - narg b 2) = 1
    obtain ⟨a, t, l⟩ : ∃ a, half b a k = 1 ∧ LO a k / 4096 ≤ u k ∧ u k ≤ UP a k / 4096 := by
      obtain ⟨hk, h1, h2, l⟩ := flag.1 t
      --> hk : k < 14;  h1 : half b (b - narg b 1) k = 1;  h2 : half b (b - narg b 2) k = 1
      --> l : LO (b - narg b 1) k ≤ LO b k ∧ LO (b - narg b 2) k ≤ UP (b - narg b 1) k ∧ UP b k ≤ UP (b - narg b 2) k
      have := m k hk
      --> this : ↑(LO b k) / 4096 ≤ u k ∧ u k ≤ ↑(UP b k) / 4096
      rify at l
      --> l : ↑(LO (b - narg b 1) k) ≤ ↑(LO b k) ∧ ↑(LO (b - narg b 2) k) ≤ ↑(UP (b - narg b 1) k) ∧ ↑(UP b k) ≤ ↑(UP (b - narg b 2) k)
      rcases le_total (u k) (UP (b - narg b 1) k / 4096) with c | c
      --> e : ncell b = c✝;  h : Inside c✝ u
      --> ih : ∀ {a : ℕ} {u : Pt}, child b a = 1 → In a u → Inside c✝ u → ∃ s, Pos c✝ u (vec s) ∧ …
      --> c : u k ≤ ↑(UP (b - narg b 1) k) / 4096
      exacts [⟨_, h1, by linarith, c⟩, ⟨_, h2, by linarith, by linarith⟩]
    obtain ⟨t, ctl, box⟩ := flag.1 t
    --> t : child b a = 1;  ctl : nctl b = 64 ∨ nctl a = nctl b ∨ nctl a + nctl b = 63
    --> box : ∀ n < 14, n = k ∨ LO a n ≤ LO b n ∧ UP b n ≤ UP a n
    obtain ⟨s, p, q⟩ := ih t (fun n hn => (box n hn).elim (· ▸ l) fun k => by grw [k.1, ← k.2]; exact m n hn) h
    --> s : Ctrl;  p : Pos c u (vec s);  q : nctl a ≠ 64 → ∀ (i : Fin 6), s i = (bit (nctl a) ↑i == 1)
    rcases ctl with e | e | e
    --> e : nctl b = 64
    iterate 2 exact ⟨s, p, by simp +contextual [← e, q]⟩
    --> e : nctl a + nctl b = 63
    refine ⟨(!s ·), (congrArg _ (funext fun i => ?_)).mp ((h.pos_iff (.inl rfl) id (fun _ h => ⟨h.over, rfl⟩) (.inr rfl) 1).2 p), fun _ i => ?_⟩
    --> i : Fin 6  ⊢ -1 * vec s (1 i) + 1 = vec (fun x => !s x) i
    · cases e : s i <;> simp [vec, e]
    --> x✝ : nctl b ≠ 64;  i : Fin 6  ⊢ (fun x => !s x) i = (bit (nctl b) ↑i == 1)
    have : ∀ v < 64, ∀ i : Fin 6, (bit (63 - v) i == 1) = !(bit v i == 1) := by decide
    simp only [Nat.eq_sub_of_add_eq' e, q (by omega), this (nctl a) (by omega)]
  --> h✝¹ : ¬nrule b = 0;  h✝ : ¬nrule b = 1;  t : mirror b (narg b 0) (b - narg b 1) = 1
  · generalize narg b 0 = g at t
    --> g : ℕ;  t : mirror b g (b - narg b 1) = 1
    obtain ⟨hg, t, s, im, ctl⟩ := flag.1 t
    --> hg : g < 8;  t : child b (b - narg b 1) = 1;  s : sym (ncell b) g = 1
    --> im : image g b (b - narg b 1) = 1
    --> ctl : nctl b = 64 ∨ nctl (b - narg b 1) < 64 ∧ ∀ i < 6, bit (nctl b) i = bit (nctl (b - narg b 1)) (swap (gi g) (gi g + 1) i)
    have s : Mirror c g := ⟨h.1, hg, e ▸ s⟩
    obtain ⟨v, p, q⟩ := ih t (m.refl hg im) (s.inside h)
    --> v : Ctrl;  p : Pos c (refl g u) (vec v)
    --> q : nctl (b - narg b 1) ≠ 64 → ∀ (i : Fin 6), v i = (bit (nctl (b - narg b 1)) ↑i == 1)
    refine ⟨fun i => v (perm g i), (h.pos_iff (perm_sym g hg) (refl g) (fun _ h => ⟨⟨h.refl hg s.spec.1, s.X_eq h.flat⟩, s.jet_eq h.flat⟩)
      (.inl rfl) 0).1 ((congrArg _ (funext fun i => by simp [vec, perm])).mp p), fun n i => ?_⟩
    --> n : nctl b ≠ 64;  i : Fin 6  ⊢ (fun i => v ((perm g) i)) i = (bit (nctl b) ↑i == 1)
    obtain ⟨a, b⟩ := ctl.resolve_left n
    --> hb : b✝ < NBOX;  e : ncell b✝ = c;  m : In b✝ u;  ih : ∀ {a : ℕ} {u : Pt}, child b✝ a = 1 → …
    --> h✝¹ : ¬nrule b✝ = 0;  h✝ : ¬nrule b✝ = 1;  t✝ : mirror b✝ g (b✝ - narg b✝ 1) = 1
    --> t : child b✝ (b✝ - narg b✝ 1) = 1;  s✝ : sym (ncell b✝) g = 1;  im : image g b✝ (b✝ - narg b✝ 1) = 1
    --> ctl : nctl b✝ = 64 ∨ nctl (b✝ - narg b✝ 1) < 64 ∧ ∀ i < 6, bit (nctl b✝) i = bit (nctl (b✝ - narg b✝ 1)) (swap (gi g) (gi g + 1) i)
    --> q : nctl (b✝ - narg b✝ 1) ≠ 64 → ∀ (i : Fin 6), v i = (bit (nctl (b✝ - narg b✝ 1)) ↑i == 1)
    --> n : nctl b✝ ≠ 64;  a : nctl (b✝ - narg b✝ 1) < 64
    --> b : ∀ i < 6, bit (nctl b✝) i = bit (nctl (b✝ - narg b✝ 1)) (swap (gi g) (gi g + 1) i)
    --> ⊢ (fun i => v ((perm g) i)) i = (bit (nctl b✝) ↑i == 1)
    simp only [q a.ne, b i i.2, perm_val g hg]

theorem Inside.pick (h : Inside c u) : Pick sg fun s => Pos c u (vec s) := by
  have t (v) (hv : v < 64) := have r := F.roots c h.1 v hv; tree _ r.1 r.2.1 (h.2.mono r.2.2.2) h
  --> t : ∀ v < 64, ∃ s, Pos c u (vec s) ∧ (nctl (root c v) ≠ 64 → ∀ (i : Fin 6), s i = (bit (nctl (root c v)) ↑i == 1))
  refine F.par.1.imp (fun e => ⟨e, fun s => ?_⟩) fun e => ⟨e, (t 0 (by simp)).imp fun _ => And.left⟩
  --> e : sg = 1;  s : Ctrl  ⊢ (fun s => Pos c u (vec s)) s
  obtain ⟨v, hv, b⟩ : ∃ v < 64, ∀ i : Fin 6, (bit v i == 1) = s i := by revert s; /-> ⊢ ∀ (s : Ctrl), ∃ v < 64, ∀ (i : Fin 6), (bit v ↑i == 1) = s i -/ decide +kernel
  --> ⊢ Pos c u (vec s)
  obtain ⟨_, p, q⟩ := t v hv
  --> p : Pos c u (vec w✝)
  --> q : nctl (root c v) ≠ 64 → ∀ (i : Fin 6), w✝ i = (bit (nctl (root c v)) ↑i == 1)
  rw [(F.roots c h.1 v hv).2.2.1.resolve_left (by norm_num [e])] at q
  --> q : v ≠ 64 → ∀ (i : Fin 6), w✝ i = (bit v ↑i == 1)
  rwa [← funext fun i => (q hv.ne i).trans (b i)]

end Numerics
end

end

section -- Six.Facet


/-! The sign of the derivative of `Ψ` across a facet. -/

noncomputable section
namespace Numerics
open Finset Six Function
set_option maxHeartbeats 200000
variable {c i j r w : ℕ} {u : Pt} {z : E}

def Chamber (u : Pt) : Prop := ∀ g < 8, 0 ≤ height g (Y u)

lemma Dom.far (h : Dom u) (s : Chamber u) (j : Fin 6) (e : i = 3 ∧ 3 ≤ j.1 ∨ i = 7 ∧ 4 ≤ j.1 ∨ i = 5 ∧ j.1 = 5) :
    X u 1 ≤ X u 0 ∧ 2 * u (i / 2) ≤ X u 0 + X u 1 - 2 * X u j := by
  have a (k) (hk : k < 13) : 0 ≤ Y u k ∧ (4 ≤ k → Y u k ≤ dn (Y u) k) := by
    refine ⟨mul_nonneg (h.nonneg k (by omega)) (h.D_nonneg k), fun _ => ?_⟩
    --> x✝ : 4 ≤ k  ⊢ Y u k ≤ dn (Y u) k
    rw [dn_Y h.last]
    --> ⊢ Y u k ≤ D u k
    exact mul_le_of_le_one_left (h.D_nonneg k) (by simpa [show hi (fam k) = 4096 by grind [hi, fam]] using h.le k (by omega))
  rw [show u (i / 2) = Y u (i / 2) by simp [Y, D, denu, show dc (i / 2) = 0 by grind [dc]]]
  --> ⊢ X u 1 ≤ X u 0 ∧ 2 * Y u (i / 2) ≤ X u 0 + X u 1 - 2 * X u j
  unfold X; unfold Chamber at s
  --> s : ∀ g < 8, 0 ≤ height g (Y u)
  --> ⊢ scores (Y u) 1 ≤ scores (Y u) 0 ∧ 2 * Y u (i / 2) ≤ scores (Y u) 0 + scores (Y u) 1 - 2 * scores (Y u) j
  generalize Y u = y at a s
  --> y : Pt;  a : ∀ k < 13, 0 ≤ y k ∧ (4 ≤ k → y k ≤ dn y k);  s : ∀ g < 8, 0 ≤ height g y
  --> ⊢ scores y 1 ≤ scores y 0 ∧ 2 * y (i / 2) ≤ scores y 0 + scores y 1 - 2 * scores y j
  simp only [Nat.forall_lt_succ_right] at a s
  --> s : ((((((((∀ m < 0, 0 ≤ height m y) ∧ 0 ≤ height 0 y) ∧ 0 ≤ height 1 y) ∧ 0 ≤ height 2 y) ∧ 0 ≤ height 3 y) ∧ 0 ≤ height 4 y) ∧ 0 ≤ height 5 y) ∧ 0 ≤ height 6 y) ∧ 0 ≤ height 7 y
  simp [dn_eq, dc, height, ga, gb] at a s
  --> a : (((((((((((0 ≤ y 0 ∧ 0 ≤ y 1) ∧ 0 ≤ y 2) ∧ 0 ≤ y 3) ∧ 0 ≤ y 4 ∧ y 4 ≤ y 0) ∧ 0 ≤ y 5 ∧ y 5 ≤ y 0) ∧ 0 ≤ y 6 ∧ y 6 ≤ y 0) ∧ 0 ≤ y 7 ∧ y 7 ≤ y 0) ∧ 0 ≤ y 8 ∧ y 8 ≤ y 1) ∧ 0 ≤ y 9 ∧ y 9 ≤ y 1) ∧ 0 ≤ y 10 ∧ y 10 ≤ y 1) ∧ 0 ≤ y 11 ∧ y 11 ≤ y 1) ∧ 0 ≤ y 12 ∧ y 12 ≤ y 1
  --> s : ((((((y 5 ≤ y 4 ∧ y 6 ≤ y 5) ∧ y 7 ≤ y 4) ∧ y 7 ≤ y 0 - y 5) ∧ y 9 ≤ y 8) ∧ y 10 ≤ y 9) ∧ y 11 ≤ y 10) ∧ y 12 ≤ y 8
  obtain ⟨j, hj⟩ := j
  --> j : ℕ;  hj : j < 6;  e : i = 3 ∧ 3 ≤ ↑⟨j, hj⟩ ∨ i = 7 ∧ 4 ≤ ↑⟨j, hj⟩ ∨ i = 5 ∧ ↑⟨j, hj⟩ = 5
  --> ⊢ scores y 1 ≤ scores y 0 ∧ 2 * y (i / 2) ≤ scores y 0 + scores y 1 - 2 * scores y ⟨j, hj⟩
  simp only [scores, dot, sum_range_succ] at e ⊢
  --> e : i = 3 ∧ 3 ≤ j ∨ i = 7 ∧ 4 ≤ j ∨ i = 5 ∧ j = 5  ⊢ (long)
  rcases e with ⟨rfl, e⟩ | ⟨rfl, e⟩ | ⟨rfl, e⟩ <;> interval_cases j <;> norm_num [Z] <;> constructor <;> linarith

lemma tilt_sum : ∑ j, tilt z j = 0 := by
  have := grad_sum z
  --> this : ∑ k, grad z k = 1
  rw [Fin.sum_univ_six] at this ⊢
  --> this : grad z 0 + grad z 1 + grad z 2 + grad z 3 + grad z 4 + grad z 5 = 1
  --> ⊢ tilt z 0 + tilt z 1 + tilt z 2 + tilt z 3 + tilt z 4 + tilt z 5 = 0
  simp [tilt, sum_range_succ, rho]; linarith

lemma tilt_wall {f : Pt} (hw : w = 1 ∨ w = 3 ∨ w = 4) (e : ∀ j, z j = f j) (h : f w = f (w + 1)) :
    ∑ j, tilt z j * (one j w - one j (w + 1)) = ∑ n ∈ range 5, (if w = 1 ∧ 2 ≤ n then -1 / 3 else 0) * gauss 1 (ridge n z) := by
  have := grad_tie z ⟨w, by omega⟩ ⟨w + 1, by omega⟩ (by rwa [e, e])
  --> this : grad z ⟨w, ⋯⟩ = grad z ⟨w + 1, ⋯⟩
  rcases hw with rfl | rfl | rfl <;> simp at h this <;>
    simp [tilt, Fin.sum_univ_six, sum_range_succ, rho, kap, ridge_eq, e, h, this] <;> ring_nf

variable [Fact Facts]

lemma XM_pos : (0 : ℝ) < XM / 4096 := by have := F.par.2.2.2.2.2.1; /-> this : 4096 ≤ XM -/ positivity

lemma tilt_far (j : Fin 6) (hj : 3 ≤ j.1) (h : z 1 ≤ z 0 ∧ 2 * (XM / 4096) ≤ z 0 + z 1 - 2 * z j) : sg * tilt z j ≤ tiny := by
  have : tilt z j = 2 / 3 * gauss 1 (z 0 + z 1 - 2 * z j) - grad z j := by
    fin_cases j <;> simp [tilt, sum_range_succ, rho, kap, ridge_eq] at hj ⊢ <;> ring
  rcases F.par.1 with e | e <;> norm_num [tiny, e, this]
  --> e : sg = 1  ⊢ 2 / 3 * gauss 1 (z 0 + z 1 - 2 * z j) ≤ 2 / 3 * gauss 1 (2 * (↑XM / 4096)) + grad z j
  · linarith [tail_anti h.2, grad_nonneg z j]
  --> e : sg = -1  ⊢ grad z j ≤ Real.exp (-(↑XM / 4096) ^ 2 / 2) + 2 / 3 * gauss 1 (z 0 + z 1 - 2 * z j)
  · linarith [tail_nonneg (x := z 0 + z 1 - 2 * z j) (by linarith [XM_pos]), grad_le z j XM_pos (by linarith)]

lemma facet_pos (hu : In (rbox r) u) (s : Chamber u) (f : facet c i r (rbox r) w = 1) (far : i % 2 = 1 → u (i / 2) = UP c (i / 2) / 4096)
    (wall : w ≤ 4 → dot (Z w) (Y u) = dot (Z (w + 1)) (Y u)) : 0 < sg * dot (μ u) (ra r) := by
  obtain ⟨-, cov, J, L, kind, c2, c3, last, rl, -, reg, -, alt⟩ := flag.1 f
  --> cov : covers r (rbox r) 0 = 1;  J : rJ r = 1;  L : rlist r 0 = 0;  kind : rkind r = 1;  c2 : rc2 r = 0
  --> c3 : rc3 r = 0;  last : ra r 13 = 0;  rl : ∀ k < 14, Numerics.rl r k = 0
  --> reg : 0 < UP (rbox r) 0 ∧ ∀ k < 14, dc k ≠ 3 ∨ 0 < UP (rbox r) 1 ∨ UP (rbox r) k = 0 ∧ ra r k = 0
  --> alt : ((w = 1 ∨ w = 3 ∨ w = 4) ∧ 0 < reps r ∧ (∀ j < 6, ZR r j = ZR r w * (one j w - one j (w + 1))) ∧ ∀ n < 5, 3 * rc r n = if w = 1 ∧ 2 ≤ n then -ZR r w else 0) ∨ (∀ n < 5, rc r n = 0) ∧ (∀ j < 6, ZR r j = 0 ∨ UP c (i / 2) = XM ∧ (i = 3 ∧ 3 ≤ j ∨ i = 7 ∧ 4 ≤ j ∨ i = 5 ∧ j = 5) ∧ sg * ZR r j < 0) ∧ 0 < ↑(reps r) + sg * tiny * ∑ j ∈ range 6, ZR r j
  have hb := (F.slots r (covers_spec cov hu).1).1
  --> hb : rbox r < NBOX
  have p : reps r ≤ dot (gradY u) (ra r) + ∑ i ∈ range 5, rc r i * gauss 1 (dot (RG i) (Y u)) := by
    refine hu.dense isClosed_Ici (((hu.dom hb).gradY_cont _).fun_add (continuous_finset_sum _ fun _ _ =>
      continuous_const.mul (gauss_cont.comp' Y_cont)).continuousAt) fun u hu g => ?_
    --> hu✝ : In (rbox r) u✝;  s : Chamber u✝;  far : i % 2 = 1 → u✝ (i / 2) = ↑(UP c (i / 2)) / 4096
    --> wall : w ≤ 4 → dot (Z w) (Y u✝) = dot (Z (w + 1)) (Y u✝);  g : Generic (rbox r) u
    --> ⊢ dot (gradY u) (ra r) + ∑ i ∈ range 5, ((fun x => rc r i) * fun x => gauss 1 (dot (RG i) (Y x))) u ∈ Set.Ici ↑(reps r)
    have ok : Ok u (ra r) := ⟨last, fun k hk e => by
      --> k : ℕ;  hk : k < 14;  e : D u k = 0  ⊢ ra r k = u k * dn (ra r) k
      have := g.D_zero (hu.dom hb) reg.1 e
      --> this : dc k = 3 ∧ UP (rbox r) 1 = 0
      obtain ⟨a, b⟩ := ((reg.2 k hk).neg_resolve_left this.1).resolve_left (by omega)
      --> a : UP (rbox r) k = 0;  b : ra r k = 0
      simp [b, le_antisymm (by simpa [a] using (hu k hk).2) ((hu.dom hb).nonneg k hk)]⟩
    simpa [oper, J, L, kind, c2, c3, (hu.dom hb).gradY_eq, ok.dY.dot,
      show dot (Numerics.rl r) (Y u) = 0 from sum_zero fun k hk => by simp [rl k hk]] using ((bounds _).run cov hu g).le
  have e (j) : scores (ra r) j = ZR r j + dot (Z 0) (ra r) := by simp [scores, ZR, dot, sub_mul]
  rw [dot_μ, ← mul_assoc, mul_self_eq_one_iff.2 F.par.1]
  --> ⊢ 0 < 1 * (dot (gradY u) (ra r) + ∑ j, tilt (X u) j * scores (ra r) j)
  simp only [e, mul_add, sum_add_distrib, ← sum_mul, tilt_sum]
  --> ⊢ 0 < 1 * dot (gradY u) (ra r) + (1 * ∑ x, tilt (X u) x * ZR r ↑x + 1 * (0 * dot (Z 0) (ra r)))
  rcases alt with ⟨hw, a, b, c⟩ | ⟨a, b, c⟩
  --> f : facet c✝ i r (rbox r) w = 1;  far : i % 2 = 1 → u (i / 2) = ↑(UP c✝ (i / 2)) / 4096
  --> hw : w = 1 ∨ w = 3 ∨ w = 4;  a : 0 < reps r;  b : ∀ j < 6, ZR r j = ZR r w * (one j w - one j (w + 1))
  --> c : ∀ n < 5, 3 * rc r n = if w = 1 ∧ 2 ≤ n then -ZR r w else 0
  · rify at a
    --> a : 0 < ↑(reps r)
    suffices ∑ j, tilt (X u) j * ZR r j = ∑ i ∈ range 5, rc r i * gauss 1 (dot (RG i) (Y u)) by linarith
    rw [sum_congr rfl fun j _ => by rw [b j j.2, mul_left_comm], ← mul_sum,
      tilt_wall (z := X u) (f := fun j => dot (Z j) (Y u)) hw (fun _ => rfl) (wall (by omega)), mul_sum]
    --> ⊢ ∑ i ∈ range 5, ZR r w * ((if w = 1 ∧ 2 ≤ i then -1 / 3 else 0) * gauss 1 (ridge i (X u))) = …
    refine sum_eq fun n hn => ?_
    --> n : ℕ;  hn : n < 5
    --> ⊢ ZR r w * ((if w = 1 ∧ 2 ≤ n then -1 / 3 else 0) * gauss 1 (ridge n (X u))) = rc r n * gauss 1 (dot (RG n) (Y u))
    have := c n hn
    --> this : 3 * rc r n = if w = 1 ∧ 2 ≤ n then -ZR r w else 0
    rw [dot_RG, ← mul_assoc]
    --> ⊢ (ZR r w * if w = 1 ∧ 2 ≤ n then -1 / 3 else 0) * gauss 1 (ridge n (X u)) = rc r n * gauss 1 (ridge n (scores (Y u)))
    exact congrArg (· * _) (by split_ifs at this ⊢ <;> linarith)
  --> f : facet c✝ i r (rbox r) w = 1;  far : i % 2 = 1 → u (i / 2) = ↑(UP c✝ (i / 2)) / 4096
  --> a : ∀ n < 5, rc r n = 0
  --> b : ∀ j < 6, ZR r j = 0 ∨ UP c✝ (i / 2) = XM ∧ (i = 3 ∧ 3 ≤ j ∨ i = 7 ∧ 4 ≤ j ∨ i = 5 ∧ j = 5) ∧ sg * ZR r j < 0
  --> c : 0 < ↑(reps r) + sg * tiny * ∑ j ∈ range 6, ZR r j
  rw [sum_zero fun n hn => by simp [a n hn]] at p
  --> p : ↑(reps r) ≤ dot (gradY u) (ra r) + 0
  rw [mul_sum, sum_range] at c
  --> c : 0 < ↑(reps r) + ∑ i, sg * tiny * ZR r ↑i
  suffices ∑ j : Fin 6, sg * tiny * ZR r j ≤ ∑ j, tilt (X u) j * ZR r j by linarith
  refine sum_le_sum fun j _ => ?_
  --> j : Fin 6;  x✝ : j ∈ univ  ⊢ sg * tiny * ZR r ↑j ≤ tilt (X u) j * ZR r ↑j
  rcases b j j.2 with e | ⟨e, a, b⟩
  --> e : ZR r ↑j = 0
  · simp [e]
  --> e : UP c✝ (i / 2) = XM;  a : i = 3 ∧ 3 ≤ ↑j ∨ i = 7 ∧ 4 ≤ ↑j ∨ i = 5 ∧ ↑j = 5;  b : sg * ZR r ↑j < 0
  have := (hu.dom hb).far s j a
  --> this : X u 1 ≤ X u 0 ∧ 2 * u (i / 2) ≤ X u 0 + X u 1 - 2 * X u j
  rw [far (by omega), e] at this
  --> this : X u 1 ≤ X u 0 ∧ 2 * (↑XM / 4096) ≤ X u 0 + X u 1 - 2 * X u j
  have := tilt_far j (by omega) this
  --> this : sg * tilt (X u) j ≤ tiny
  rcases F.par.1 with e | e <;> rw [e] at this b ⊢ <;> nlinarith only [this, b]

def Mem (c : ℕ) (u : Pt) : Prop := c < 21 ∧ ∃ v, In c v ∧ Agree (Y u) (Y v)

lemma Chamber.congr {v} (h : Chamber u) (e : Agree (Y u) (Y v)) : Chamber v := fun g hg => by
  --> ⊢ 0 ≤ height g (Y v)
  rw [← ell_sym (c := 0) hg, ← e.dot, ell_sym hg]; /-> ⊢ 0 ≤ height g (Y u) -/ exact h g hg

lemma Mem.wall (h : Mem c u) (hi : i < 36) (l : listed c i = 1) (act : dot (ell c i) (Y u) = 0) (hw : fwall c i ≤ 4) :
    dot (Z (fwall c i)) (Y u) = dot (Z (fwall c i + 1)) (Y u) := by
  obtain ⟨hc, v, h, e⟩ := h
  --> hc : c < 21;  v : Pt;  h : In c v;  e : Agree (Y u) (Y v)
  rw [← sub_eq_zero, e.dot, e.dot, (h.flat.tan hc).wall (((F.facet c hc i hi).neg_resolve_left l).2.1.resolve_left hw.not_gt), ← e.dot, act]

theorem Mem.cross (h : Mem c u) (d : Dom u) (s : Chamber u) (hi : i < 36) (l : listed c i = 1) (act : dot (ell c i) (Y u) = 0) :
    Mem (fcell c i) u ∧ if i < 28 then 0 < dot (μ u) (jump c i) else dot (μ u) (jump c i) = 0 := by
  have ⟨hc, v, hv, e⟩ := h
  --> hc : c < 21;  v : Pt;  hv : In c v;  e : Agree (Y u) (Y v)
  obtain ⟨lt, -, f⟩ := (F.facet c hc i hi).neg_resolve_left l
  --> lt : fcell c i < 21
  --> f : if i < 28 then facet c i (frun c i) (rbox (frun c i)) (fwall c i) = 1 else fcell c i = c ∧ sym c (i - 28) = 1 ∧ LO c (ga (i - 28)) < UP c (ga (i - 28)) ∧ LO c (gb (i - 28)) < UP c (gb (i - 28))
  have wall := h.wall hi l act
  --> wall : fwall c i ≤ 4 → dot (Z (fwall c i)) (Y u) = dot (Z (fwall c i + 1)) (Y u)
  rw [e.dot] at act
  --> act : dot (ell c i) (Y v) = 0
  split_ifs at f ⊢ with n
  swap
  --> n : ¬i < 28
  --> f : fcell c i = c ∧ sym c (i - 28) = 1 ∧ LO c (ga (i - 28)) < UP c (ga (i - 28)) ∧ LO c (gb (i - 28)) < UP c (gb (i - 28))
  --> ⊢ Mem (fcell c i) u ∧ dot (μ u) (jump c i) = 0
  · obtain ⟨g, rfl⟩ := Nat.exists_eq_add_of_le (not_lt.1 n)
    --> g : ℕ;  hi : 28 + g < 36;  l : listed c (28 + g) = 1;  act : dot (ell c (28 + g)) (Y v) = 0
    --> lt : fcell c (28 + g) < 21
    --> wall : fwall c (28 + g) ≤ 4 → dot (Z (fwall c (28 + g))) (Y u) = dot (Z (fwall c (28 + g) + 1)) (Y u)
    --> n : ¬28 + g < 28
    --> f : fcell c (28 + g) = c ∧ sym c (28 + g - 28) = 1 ∧ LO c (ga (28 + g - 28)) < UP c (ga (28 + g - 28)) ∧ LO c (gb (28 + g - 28)) < UP c (gb (28 + g - 28))
    --> ⊢ Mem (fcell c (28 + g)) u ∧ dot (μ u) (jump c (28 + g)) = 0
    rw [Nat.add_sub_cancel_left] at f
    --> f : fcell c (28 + g) = c ∧ sym c g = 1 ∧ LO c (ga g) < UP c (ga g) ∧ LO c (gb g) < UP c (gb g)
    rw [f.1, (d.congr e).2.2]
    --> ⊢ Mem c u ∧ dot (μ v) (jump c (28 + g)) = 0
    exact ⟨h, Mirror.wall ⟨hc, by omega, f.2.1⟩ hv f.2.2.1 f.2.2.2 ((ell_sym (by omega)).symm.trans act)⟩
  --> n : i < 28;  f : facet c i (frun c i) (rbox (frun c i)) (fwall c i) = 1
  --> ⊢ Mem (fcell c i) u ∧ 0 < dot (μ u) (jump c i)
  obtain ⟨k, o⟩ := i.even_or_odd'
  --> k : ℕ;  o : i = 2 * k ∨ i = 2 * k + 1
  have hk : k < 14 := by omega
  have dv := hv.dom (cell_lt hc)
  --> dv : Dom v
  let w := update v k ((if i = 2 * k then LO c k else UP c k) / 4096)
  have e : Agree (Y u) (Y w) := fun n hn => (e n hn).trans <| (dv.slide fun n _ z => by
    --> hn : n✝ < 14;  n : ℕ;  x✝ : n < 14;  z : D v n ≠ 0  ⊢ w n = v n
    rcases o with rfl | rfl <;> simp [ell_Y dv.last hk] at act <;> simp [w, update_apply] <;> rintro rfl <;>
      linarith [act.resolve_right z]).2 n hn
  obtain ⟨a, -, b, -⟩ := (flag.1 f).2.2.2.2.2.2.2.2.2
  --> a : ∀ k < 14, LO (fcell c i) k ≤ LO (rbox (frun c i)) k ∧ UP (rbox (frun c i)) k ≤ UP (fcell c i) k
  --> b : ∀ k < 14, (LO (rbox (frun c i)) k ≤ if i = 2 * k + 1 then UP c k else LO c k) ∧ (if i = 2 * k then LO c k else UP c k) ≤ UP (rbox (frun c i)) k
  have hw : In (rbox (frun c i)) w := fun n hn => by
    --> n : ℕ;  hn : n < 14
    --> ⊢ ↑(LO (rbox (frun c i)) n) / 4096 ≤ w n ∧ w n ≤ ↑(UP (rbox (frun c i)) n) / 4096
    grw [(b n hn).1, ← (b n hn).2]
    --> ⊢ ↑(if i = 2 * n + 1 then UP c n else LO c n) / 4096 ≤ w n ∧ w n ≤ ↑(if i = 2 * n then LO c n else UP c n) / 4096
    obtain rfl | e := eq_or_ne n k
    --> o : i = 2 * n ∨ i = 2 * n + 1;  hk : n < 14
    · rcases o with rfl | rfl <;> simp [w]
    --> e : n ≠ k
    · simpa [w, e, show i ≠ 2 * n ∧ i ≠ 2 * n + 1 by omega] using hv n hn
  refine ⟨⟨lt, w, hw.mono a, e⟩, ?_⟩
  --> ⊢ 0 < dot (μ u) (jump c i)
  rw [show jump c i = sg • ra (frun c i) from funext fun _ => if_pos n, dot_smul, (d.congr e).2.2]
  --> ⊢ 0 < sg * dot (μ w) (ra (frun c i))
  exact facet_pos hw (s.congr e) f (fun _ => by simp [w, show i / 2 = k ∧ i ≠ 2 * k by omega]) (by simpa only [e.dot] using wall)

end Numerics
end

end

section -- Six.Main


/-! The minimum of `Ψ` is not on the boundary of a cell, so it is positive. -/

noncomputable section
namespace Numerics
open Finset Six
set_option maxHeartbeats 200000
variable [Fact Facts] {c i j m n t : ℕ} {a : ℝ} {u w : Pt}

lemma exists_least : ∃ c < 21, ∃ u, In c u ∧ Least u ∧ Chamber u := by
  let K (c : ℕ) : Set Pt := .pi .univ fun k => if k < 14 then .Icc (LO c k / 4096) (UP c k / 4096) else {0}
  have cpt (c) : IsCompact (K c) := isCompact_univ_pi fun k => by split_ifs; /-> c k : ℕ;  h✝ : k < 14  ⊢ IsCompact (Set.Icc (↑(LO c k) / 4096) (↑(UP c k) / 4096)) -/ exacts [isCompact_Icc, isCompact_singleton]
  have mem {c u} (h : u ∈ K c) : In c u := fun k hk => by simpa [hk] using h k trivial
  have ex {c u} (hc : c < 21) (h : In c u) : ∃ v ∈ K c, Agree (Y u) (Y v) ∧ Ψ u = Ψ v :=
    have e := Agree.Y (u := u) (v := fun k => if k < 14 then u k else 0) fun k hk => (if_pos hk).symm
    ⟨_, fun k _ => by dsimp only; split_ifs with hk; exacts [h k hk, rfl], e, ((h.dom (cell_lt hc)).congr e).2.1⟩
  obtain ⟨v, hv, -⟩ := @ex 0 (LO 0 · / 4096) (by simp) fun k hk => ⟨le_rfl, by dsimp only; /-> k : ℕ;  hk : k < 14  ⊢ ↑(LO 0 k) / 4096 ≤ ↑(UP 0 k) / 4096 -/ grw [((F.box.2 0 (cell_lt (by simp))).2 k hk).1]⟩
  --> v : Pt;  hv : v ∈ K 0
  obtain ⟨v, hv, a⟩ := ((Set.finite_Iio 21).isCompact_biUnion fun c _ => cpt c).exists_isMinOn
    ⟨v, Set.mem_biUnion (by simp) hv⟩ Ψ_cont.continuousOn
  --> hv✝ : v✝ ∈ K 0;  hv : v ∈ ⋃ i ∈ Set.Iio 21, K i;  a : IsMinOn Ψ (⋃ i ∈ Set.Iio 21, K i) v
  obtain ⟨c, hc, hv⟩ := Set.mem_iUnion₂.1 hv
  --> c : ℕ;  hc : c ∈ Set.Iio 21;  hv : v ∈ K c
  obtain ⟨u, ⟨hu, le : Ψ u ≤ Ψ v⟩, b⟩ := ((cpt c).inter_right (isClosed_le Ψ_cont continuous_const)).exists_isMinOn
    ⟨v, hv, le_refl (Ψ v)⟩ (Y_cont (w := Nat.cast)).continuousOn
  --> u : Pt;  b : IsMinOn (fun u => dot Nat.cast (Y u)) (K c ∩ {b | Ψ b ≤ Ψ v}) u;  hu : u ∈ K c
  --> le : Ψ u ≤ Ψ v
  replace hu := mem hu
  --> hu : In c u
  refine ⟨c, hc, u, hu, fun c hc w h => ?_, fun g hg => ?_⟩
  --> hc✝ : c✝ ∈ Set.Iio 21;  hv : v ∈ K c✝
  --> b : IsMinOn (fun u => dot Nat.cast (Y u)) (K c✝ ∩ {b | Ψ b ≤ Ψ v}) u;  hu : In c✝ u;  hc : c < 21
  --> w : Pt;  h : In c w  ⊢ Ψ u ≤ Ψ w
  · obtain ⟨w, h, -, e⟩ := ex hc h
    --> h✝ : In c w✝;  h : w ∈ K c;  e : Ψ w✝ = Ψ w  ⊢ Ψ u ≤ Ψ w✝
    exact e ▸ le.trans (a (Set.mem_biUnion hc h))
  --> g : ℕ;  hg : g < 8  ⊢ 0 ≤ height g (Y u)
  obtain ⟨-, g1, g2, -⟩ := gen_spec g hg
  --> g1 : ga g < gb g;  g2 : gb g < 14
  rcases F.sym c hc g hg with s | ⟨-, s⟩
  --> s : sym c g = 1 ∧ image g c c = 1 ∧ ∀ n < 14, ∑ k ∈ range 14, (Z (gi g) k - Z (gi g + 1) k - ell c (28 + g) k) * PJ c 3 k n = 0
  · obtain ⟨w, h, y, e⟩ := ex hc (hu.refl hg s.2.1)
    --> w : Pt;  h : w ∈ K c;  y : Agree (Y (refl g u)) (Y w);  e : Ψ (refl g u) = Ψ w
    rw [← Mirror.Ψ_eq ⟨hc, hg, s.1⟩ hu.flat, e] at le
    --> le : Ψ w ≤ Ψ v
    have : dot _ (Y u) ≤ dot _ (Y w) := b ⟨h, le⟩
    --> this : dot Nat.cast (Y u) ≤ dot Nat.cast (Y w)
    rw [← y.dot, Y_refl hg, dot_add, dot_smul, dot_jump hg, le_add_iff_nonneg_right] at this
    --> this : 0 ≤ height g (Y u) * (↑(gb g) + (if g = 3 then 1 else -1) * ↑(ga g))
    rify at g1
    --> g1 : ↑(ga g) < ↑(gb g)
    exact nonneg_of_mul_nonneg_left this (by split_ifs <;> linarith [(ga g).cast_nonneg (α := ℝ)])
  --> s : if g = 3 then UP c 5 + UP c 7 ≤ 4096 else UP c (gb g) ≤ LO c (ga g)
  have a := (hu _ g2).2; have b := hu _ (g1.trans g2)
  --> a : u (gb g) ≤ ↑(UP c (gb g)) / 4096
  --> b : ↑(LO c (ga g)) / 4096 ≤ u (ga g) ∧ u (ga g) ≤ ↑(UP c (ga g)) / 4096
  refine height_Y hg ▸ mul_nonneg ?_ ((hu.dom (cell_lt hc)).D_nonneg _)
  --> ⊢ 0 ≤ (if g = 3 then 1 - u (ga g) else u (ga g)) - u (gb g)
  split_ifs at s ⊢ with e <;> rify at s
  --> e : g = 3;  s : ↑(UP c 5) + ↑(UP c 7) ≤ 4096  ⊢ 0 ≤ 1 - u (ga g) - u (gb g)
  · simp only [e, gen_three] at a b ⊢; /-> a : u 7 ≤ ↑(UP c 7) / 4096;  b : ↑(LO c 5) / 4096 ≤ u 5 ∧ u 5 ≤ ↑(UP c 5) / 4096  ⊢ 0 ≤ 1 - u 5 - u 7 -/ linarith
  --> e : ¬g = 3;  s : ↑(UP c (gb g)) ≤ ↑(LO c (ga g))  ⊢ 0 ≤ u (ga g) - u (gb g)
  · linarith

lemma Tan.mult (h : Tan c w) (hc : c < 21) (hi : i < 28) : dot (ell c i) w = ∑ j ∈ range 36, mult c i j * dot (ell c j) w := by
  simpa only [dot, sub_mul, sum_sub_distrib, sub_eq_zero, sum_mul, mul_sum, mul_assoc, sum_comm (t := range 36)]
    using h.vanish (F.mult c hc i hi).2.1

lemma In.active (h : In c u) (s : Chamber u) (hc : c < 21) (hi : i < 28) (act : dot (ell c i) (Y u) = 0) (hj : j < 36)
    (e : mult c i j ≠ 0) : 0 < mult c i j ∧ listed c j = 1 ∧ dot (ell c j) (Y u) = 0 := by
  have m := (F.mult c hc i hi).1
  --> m : ∀ j < 36, mult c i j = 0 ∨ 0 < mult c i j ∧ listed c j = 1
  rw [(h.flat.tan hc).mult hc hi, sum_eq_zero_iff_of_nonneg fun j hj => ?_] at act
  --> act : ∀ i_1 ∈ range 36, mult c i i_1 * dot (ell c i_1) (Y u) = 0
  · exact and_assoc.1 ⟨(m j hj).resolve_left e, by simpa [e, hj] using act j⟩
  --> act : ∑ j ∈ range 36, mult c i j * dot (ell c j) (Y u) = 0;  hj✝ : j✝ < 36;  e : mult c i j✝ ≠ 0
  --> hj : j ∈ range 36  ⊢ 0 ≤ mult c i j * dot (ell c j) (Y u)
  rw [mem_range] at hj
  --> hj : j < 36
  refine mul_nonneg ((m j hj).elim Eq.ge (·.1.le)) ((lt_or_ge j 28).elim (h.ell_nonneg hc) fun n => ?_)
  --> n : 28 ≤ j  ⊢ 0 ≤ dot (ell c j) (Y u)
  obtain ⟨g, rfl⟩ := Nat.exists_eq_add_of_le n
  --> e : mult c i j ≠ 0;  g : ℕ;  hj : 28 + g < 36;  n : 28 ≤ 28 + g  ⊢ 0 ≤ dot (ell c (28 + g)) (Y u)
  exact (s g (by omega)).trans (ell_sym (by omega)).ge

def rise (u : Pt) (m c n : ℕ) : ℝ := dot (μ u) (SW m c n) / Am c

lemma related_spec (h : related m c i n t a = 1) (hc : c < 21) (hd : fcell c i < 21) :
    n < 12 ∧ t < 12 ∧ ∃ l > 0, a * rise u m c n = rise u m (fcell c i) t + l * dot (μ u) (jump c i) := by
  obtain ⟨hn, ht, p, e⟩ := flag.1 h
  --> hn : n < 12;  ht : t < 12;  p : 0 < mix m c i n t a (pivot c i) / jump c i (pivot c i)
  --> e : ∀ k < 14, mix m c i n t a k * jump c i (pivot c i) = mix m c i n t a (pivot c i) * jump c i k
  have z : jump c i (pivot c i) ≠ 0 := fun e => by simp [e] at p
  have e := Agree.dot (v := (a * Am (fcell c i)) • SW m c n - Am c • SW m (fcell c i) t) (w := (_ / _ : ℝ) • jump c i)
    (fun k hk => (eq_div_of_mul_eq z (e k hk)).trans (mul_div_right_comm ..)) (μ u)
  --> e : dot (μ u) ((a * Am (fcell c i)) • SW m c n - Am c • SW m (fcell c i) t) = dot (μ u) ((mix m c i n t a (pivot c i) / jump c i (pivot c i)) • jump c i)
  generalize (_ / _ : ℝ) = l at p e
  --> l : ℝ;  p : 0 < l
  --> e : dot (μ u) ((a * Am (fcell c i)) • SW m c n - Am c • SW m (fcell c i) t) = dot (μ u) (l • jump c i)
  have := (F.inv c hc).1; have := (F.inv _ hd).1
  --> this✝ : 0 < Am c;  this : 0 < Am (fcell c i)
  refine ⟨hn, ht, l / Am c / Am (fcell c i), by positivity, ?_⟩
  --> ⊢ a * rise u m c n = rise u m (fcell c i) t + l / Am c / Am (fcell c i) * dot (μ u) (jump c i)
  simp only [dot_sub, dot_smul] at e
  --> e : a * Am (fcell c i) * dot (μ u) (SW m c n) - Am c * dot (μ u) (SW m (fcell c i) t) = l * dot (μ u) (jump c i)
  unfold rise; field_simp; /-> ⊢ a * dot (μ u) (SW m c n) * Am (fcell c i) = Am c * dot (μ u) (SW m (fcell c i) t) + l * dot (μ u) (jump c i) -/ linarith

structure Mode (u : Pt) (m : ℕ) : Prop where
  dom : Dom u
  least : Least u
  chamber : Chamber u
  lt : m < 12
  near : ∀ k < 4, m / 3 < k → u k ≠ XM / 4096
  far : 3 ≤ m → u (m / 3) = XM / 4096
  gap : m / 3 = 1 → dot (Z (m % 3)) (Y u) ≠ dot (Z (m % 3 + 1)) (Y u)

lemma exists_mode (d : Dom u) (l : Least u) (s : Chamber u) : ∃ m, Mode u m ∧ (m < 3 → m = 0) := by
  have f := (d.far (i := 3) s 3 (by simp)).2
  --> f : 2 * u (3 / 2) ≤ X u 0 + X u 1 - 2 * X u 3
  obtain ⟨m, hm, h⟩ : ∃ m < 12, (m < 3 → m = 0) ∧ (∀ k < 4, m / 3 < k → u k ≠ XM / 4096) ∧ (3 ≤ m → u (m / 3) = XM / 4096) ∧
      (m / 3 = 1 → dot (Z (m % 3)) (Y u) ≠ dot (Z (m % 3 + 1)) (Y u)) := by
    have := XM_pos
    --> this : 0 < ↑XM / 4096
    simp only [Nat.exists_lt_succ_right, Nat.forall_lt_succ_right]
    simp [X, scores] at f ⊢; grind
  exact ⟨m, ⟨d, l, s, hm, h.2.1, h.2.2.1, h.2.2.2⟩, h.1⟩

namespace Mode
variable (M : Mode u m)
include M

lemma allowed (h : Mem c u) (hi : i < 36) (l : listed c i = 1) (act : dot (ell c i) (Y u) = 0) : barred m c i ≠ 1 := fun bar => by
  --> ⊢ False
  have ⟨hc, v, hv, e⟩ := h
  --> hc : c < 21;  v : Pt;  hv : In c v;  e : Agree (Y u) (Y v)
  have hm := M.lt
  --> hm : m < 12
  have d (k) (a : 0 < k) (b : k < 4) : D u k = 1 := by interval_cases k <;> simp [D, denu, dc]
  rcases flag.1 bar with ⟨a, b, c, e⟩ | ⟨a, b | ⟨rfl, b⟩⟩ | ⟨a, b⟩
  --> h : Mem c✝ u;  l : listed c✝ i = 1;  act : dot (ell c✝ i) (Y u) = 0;  bar : barred m c✝ i = 1
  --> hc : c✝ < 21;  hv : In c✝ v;  a : i % 2 = 1;  b : m / 3 < i / 2;  c : i < 8;  e : UP c✝ (i / 2) = XM
  · rw [← i.div_add_mod 2, a, (ell_Y M.dom.last (by omega)).2, d _ (by omega) (by omega), e] at act
    --> act : (↑XM / 4096 - u (i / 2)) * 1 = 0
    exact M.near _ (by omega) b (by linarith)
  --> a : 3 ≤ m;  b : UP c (m / 3) < XM
  · rify at b; /-> b : ↑(UP c (m / 3)) < ↑XM -/ linarith [M.far a, hv (m / 3) (by omega), (M.dom.same e).slow (k := m / 3) (by omega)]
  --> a : 3 ≤ m;  b : LO c (m / 3) < XM;  hi : 2 * (m / 3) < 36;  l : listed c (2 * (m / 3)) = 1
  --> act : dot (ell c (2 * (m / 3))) (Y u) = 0;  bar : barred m c (2 * (m / 3)) = 1
  · rw [(ell_Y M.dom.last (by omega)).1, d _ (by omega) (by omega), M.far a] at act
    --> act : (↑XM / 4096 - ↑(LO c (m / 3)) / 4096) * 1 = 0
    rify at b; /-> b : ↑(LO c (m / 3)) < ↑XM -/ linarith
  --> a : m / 3 = 1;  b : fwall c i = m % 3
  · exact M.gap a (b ▸ h.wall hi l act (by omega))

lemma rise_nonneg (h : Mem c u) (hn : n < 12) : 0 ≤ rise u m c n := by
  obtain ⟨⟨d, t⟩, ⟨k, ht⟩, min⟩ := Set.exists_min_image {p : ℕ × ℕ | Mem p.1 u ∧ p.2 < 12} (fun p => toLex (rise u m p.1 p.2, p.2))
    ((Set.finite_Iic (21, 12)).subset fun p h => Prod.le_def.2 ⟨h.1.1.le, h.2.le⟩) ⟨(c, n), h, hn⟩
  --> d t : ℕ
  --> min : ∀ b ∈ {p | Mem p.1 u ∧ p.2 < 12}, toLex (rise u m (d, t).1 (d, t).2, (d, t).2) ≤ toLex (rise u m b.1 b.2, b.2)
  --> k : Mem (d, t).1 u;  ht : (d, t).2 < 12
  replace min {c n} (h : Mem c u) (hn : n < 12) := Prod.Lex.toLex_le_toLex'.1 (min (c, n) ⟨h, hn⟩)
  --> min : ∀ {c n : ℕ}, Mem c u → n < 12 → ….1 ≤ (rise u m (c, n).1 (c, n).2, (c, n).2).1 ∧ ((rise u m (d, t).1 (d, t).2, (d, t).2).1 = (rise u m (c, n).1 (c, n).2, (c, n).2).1 → (rise u m (d, t).1 (d, t).2, (d, t).2).2 ≤ (rise u m (c, n).1 (c, n).2, (c, n).2).2)
  dsimp only at k ht min
  --> k : Mem d u;  ht : t < 12
  --> min : ∀ {c n : ℕ}, Mem c u → n < 12 → rise u m d t ≤ rise u m c n ∧ (rise u m d t = rise u m c n → t ≤ n)
  have ⟨hc, v, hv, e⟩ := k
  --> hc : d < 21;  v : Pt;  hv : In d v;  e : Agree (Y u) (Y v)
  have l (f) : dot f (lin d (sv m t ·)) = dot f (SW m d t) / Am d := by simp [dot, lin, SW, sum_range (n := 6), sum_div (range 14), mul_div_assoc]
  refine le_trans ?_ (min h hn).1
  --> ⊢ 0 ≤ rise u m d t
  rw [rise, ← l, (M.dom.congr e).2.2]
  --> ⊢ 0 ≤ dot (μ v) (lin d fun x => sv m t ↑x)
  refine Least.descent (fun c hc w h => (M.dom.congr e).2.1 ▸ M.least c hc w h) hv hc _ fun i hi act => ?_
  --> i : ℕ;  hi : i < 28;  act : dot (ell d i) (Y v) = 0  ⊢ 0 ≤ dot (ell d i) (lin d fun x => sv m t ↑x)
  rw [(lin_tan hc _).1.mult hc hi]
  --> ⊢ 0 ≤ ∑ j ∈ range 36, mult d i j * dot (ell d j) (lin d fun x => sv m t ↑x)
  refine sum_nonneg fun j hj => ?_
  --> j : ℕ;  hj : j ∈ range 36  ⊢ 0 ≤ mult d i j * dot (ell d j) (lin d fun x => sv m t ↑x)
  rw [mem_range] at hj
  --> hj : j < 36
  by_cases z : mult d i j = 0
  --> z : mult d i j = 0
  · simp [z]
  --> z : ¬mult d i j = 0
  obtain ⟨p, li, act⟩ := hv.active (M.chamber.congr e) hc hi act hj z
  --> p : 0 < mult d i j;  li : listed d j = 1;  act : dot (ell d j) (Y v) = 0
  rw [← e.dot] at act
  --> act : dot (ell d j) (Y u) = 0
  refine mul_nonneg p.le (l _ ▸ div_nonneg ((((F.moves m M.lt d hc j hj t ht).neg_resolve_left li).resolve_left
    (M.allowed k hj li act)).resolve_right fun ⟨a, r⟩ => ?_) (F.inv d hc).1.le)
  --> x✝ : (j < 28 ∨ snext m d j t < t) ∧ related m d j t (snext m d j t) 1 = 1
  --> a : j < 28 ∨ snext m d j t < t;  r : related m d j t (snext m d j t) 1 = 1  ⊢ False
  obtain ⟨k, s⟩ := k.cross M.dom M.chamber hj li act
  --> k : Mem (fcell d j) u;  s : if j < 28 then 0 < dot (μ u) (jump d j) else dot (μ u) (jump d j) = 0
  obtain ⟨-, lt, l, p, e⟩ := related_spec (u := u) r hc k.1
  --> lt : snext m d j t < 12;  l : ℝ;  p : l > 0
  --> e : 1 * rise u m d t = rise u m (fcell d j) (snext m d j t) + l * dot (μ u) (jump d j)
  split_ifs at s with c
  --> h : Mem c✝ u;  c : j < 28;  s : 0 < dot (μ u) (jump d j)
  · linarith [(min k lt).1, mul_pos p s]
  --> h : Mem c✝ u;  c : ¬j < 28;  s : dot (μ u) (jump d j) = 0
  · have := (min k lt).2 (by simpa [s] using e); /-> this : t ≤ snext m d j t -/ omega

lemma unrefuted (h : Mem c u) (hi : i < 28) (l : listed c i = 1) (act : dot (ell c i) (Y u) = 0) : refuted m c i ≠ 1 := fun r => by
  --> ⊢ False
  obtain ⟨k, s⟩ := h.cross M.dom M.chamber (by omega) l act
  --> k : Mem (fcell c i) u;  s : if i < 28 then 0 < dot (μ u) (jump c i) else dot (μ u) (jump c i) = 0
  obtain ⟨a, b, l, p, e⟩ := related_spec (u := u) r h.1 k.1
  --> a : snext m c i 12 < 12;  b : snext m c i 13 < 12;  l : ℝ;  p : l > 0
  --> e : -1 * rise u m c (snext m c i 12) = rise u m (fcell c i) (snext m c i 13) + l * dot (μ u) (jump c i)
  rw [if_pos hi] at s
  --> s : 0 < dot (μ u) (jump c i)
  linarith [M.rise_nonneg h a, M.rise_nonneg k b, mul_pos p s]

end Mode

theorem Least.inside (l : Least u) (h : In c u) (hc : c < 21) (s : Chamber u) : Inside c u := by
  obtain ⟨m, M, e⟩ := exists_mode (h.dom (cell_lt hc)) l s
  --> m : ℕ;  M : Mode u m;  e : m < 3 → m = 0
  have mem : Mem c u := ⟨hc, u, h, fun _ _ => rfl⟩
  obtain rfl := e <| by_contra fun n => by
    --> n : ¬m < 3  ⊢ False
    have hk : m / 3 < 14 := by have := M.lt; /-> this : m < 12 -/ omega
    have a := (h _ hk).2
    --> a : u (m / 3) ≤ ↑(UP c (m / 3)) / 4096
    rw [M.far (by omega)] at a
    --> a : ↑XM / 4096 ≤ ↑(UP c (m / 3)) / 4096
    have e : UP c (m / 3) = XM := le_antisymm (((F.box.2 c (cell_lt hc)).2 _ hk).2.trans (by have := M.lt; grind [hi, fam])) (by rify; /-> ⊢ ↑XM ≤ ↑(UP c (m / 3)) -/ linarith)
    obtain ⟨l, r⟩ := ((F.far m M.lt c hc).resolve_left n).resolve_left e.not_lt
    --> l : listed c (2 * (m / 3) + 1) = 1;  r : refuted m c (2 * (m / 3) + 1) = 1
    exact M.unrefuted mem (by have := M.lt; omega) l (by simp [ell_Y M.dom.last hk, e, M.far (by omega)]) r
  --> M : Mode u 0;  e : 0 < 3 → 0 = 0
  refine ⟨hc, h, fun k hk e => ?_⟩
  --> k : ℕ;  hk : k < 14;  e : LO c k ≠ UP c k  ⊢ ↑(LO c k) / 4096 < u k ∧ u k < ↑(UP c k) / 4096
  have this (i) (hi : i / 2 = k) : dot (ell c i) (Y u) ≠ 0 := fun act => by
    --> i : ℕ;  hi : i / 2 = k;  act : dot (ell c i) (Y u) = 0  ⊢ False
    obtain ⟨j, hj, e⟩ := exists_ne_zero_of_sum_ne_zero ((F.mult c hc i (by omega)).2.2.resolve_left (hi ▸ e))
    --> j : ℕ;  hj : j ∈ range 28;  e : mult c i j ≠ 0
    rw [mem_range] at hj
    --> hj : j < 28
    obtain ⟨-, l, act⟩ := h.active s hc (by omega) act (by omega) e
    --> l : listed c j = 1;  act : dot (ell c j) (Y u) = 0
    exact M.unrefuted mem hj l act (((F.near c hc j hj).neg_resolve_left l).resolve_left (M.allowed mem (by omega) l act))
  exact ⟨(h k hk).1.lt_of_ne fun e => this (2 * k) (by omega) (by simp [ell_Y M.dom.last hk, e]),
    (h k hk).2.lt_of_ne fun e => this (2 * k + 1) (by omega) (by simp [ell_Y M.dom.last hk, e])⟩

theorem bound : 0 ≤ sg * (claim - value) := by
  obtain ⟨c, hc, u, h, l, s⟩ := exists_least
  --> c : ℕ;  hc : c < 21;  u : Pt;  h : In c u;  l : Least u;  s : Chamber u
  obtain ⟨a, b⟩ := F.origin
  --> a : ∀ k < 14, x0 NAUX k = one 13 k ∧ ↑(LO 0 k) / 4096 = one 13 k
  --> b : 0 ≤ sg * (claim - 2 * (corner 0 NAUX + 7 / 3 * gauss 0 0))
  have h := l.inside h hc s
  --> h : Inside c u
  have p := (h.viscosity l h.pick).trans_le <| l 0 (by simp) (x0 NAUX) fun k hk => by
    --> k : ℕ;  hk : k < 14  ⊢ ↑(LO 0 k) / 4096 ≤ x0 NAUX k ∧ x0 NAUX k ≤ ↑(UP 0 k) / 4096
    rw [(a k hk).1, ← (a k hk).2]
    --> ⊢ ↑(LO 0 k) / 4096 ≤ ↑(LO 0 k) / 4096 ∧ ↑(LO 0 k) / 4096 ≤ ↑(UP 0 k) / 4096
    exact ⟨le_rfl, by grw [((F.box.2 0 (cell_lt (by simp))).2 k hk).1]⟩
  --> p : 0 < Ψ (x0 NAUX)
  have e : X (x0 NAUX) = 0 := funext fun i => by
    --> i : Fin 6  ⊢ X (x0 NAUX) i = 0 i
    rw [X, scores, dot, sum_eq fun k hk => by rw [Y, (a k hk).1]]
    --> ⊢ ∑ i_1 ∈ range 14, Z (↑i) i_1 * (one 13 i_1 * D (x0 NAUX) i_1) = 0 i
    fin_cases i <;> simp [Z]
  rw [Ψ, ← corner_eq fun _ _ => rfl, e, show bg 0 = 7 / 3 * gauss 0 0 by simp [bg, ridge, ramp, kap, sum_range_succ]; ring] at p
  --> p : 0 < sg * (corner 0 NAUX + (7 / 3 * gauss 0 0 - Φ 0))
  rw [value_eq]; /-> ⊢ 0 ≤ sg * (claim - 2 * Φ 0) -/ linarith

end Numerics
end

end

theorem main : Facts → Lower (1.48684247865) := fun h => by
  --> ⊢ Lower 1.48684247865
  simpa [Lower, Numerics.sg, Numerics.claim] using @Numerics.bound ⟨h⟩
```

## Numerical facts for the upper bound

The proof assumes some finite numerical facts, as the proposition `Facts`, with their definitions in the namespace `Numerics`. They were checked in ball arithmetic by a generated program, which isn't shown.

## Proof for the upper bound

What is the same as in the lower bound's proof, or nearly so, is left out.

```lean
-- Left out here: 455 repetitive declarations (par, smooth, na, …, bound).

theorem main : Facts → Upper (1.48685010165) := fun h => by
  --> ⊢ Upper 1.48685010165
  simpa [Upper, Numerics.sg, Numerics.claim] using @Numerics.bound ⟨h⟩
```
